# The equilibrium of LiBH₃ along a dilation: bounds proved in Lean

## Problem

I want rigorous lower and upper bounds on the t between 0.4 and 2.2 that minimises E(t), where E(t) is the ground-state energy of LiBH₃ (11 electrons). The nuclei are at t times the positions that the Lean file below lists in bohr. The Hamiltonian is the nonrelativistic Coulomb one, with point nuclei clamped at each geometry, and the energy includes their repulsion.

## Result

The exact value is between 0.463535 and 2.2000000000000000000000000000000000000000000000000000000000001. The bounds differ by 79% of the upper one.

## The claim in Lean 4

```lean
import Mathlib

open MeasureTheory

abbrev Space := EuclideanSpace ℝ (Fin 3)

/-- `N` quantum particles: their masses, their potential energy, and a condition on their wave function. -/
structure Particles (N : ℕ) where
  mass : Fin N → ℝ
  potential : (Fin N → Space) → ℝ
  Allowed : ((Fin N → Space) → ℝ) → Prop

def Particles.IsState {N : ℕ} (S : Particles N) (ψ : (Fin N → Space) → ℝ) : Prop :=
  ContDiff ℝ (⊤ : ℕ∞) ψ ∧ HasCompactSupport ψ ∧ S.Allowed ψ ∧ ∫ x, ψ x ^ 2 = 1

noncomputable def kinetic {N : ℕ} (mass : Fin N → ℝ) (ψ : (Fin N → Space) → ℝ)
    (x : Fin N → Space) : ℝ :=
  ∑ i, ∑ k, fderiv ℝ ψ x (Pi.single i (EuclideanSpace.single k 1)) ^ 2 / (2 * mass i)

noncomputable def Particles.energy {N : ℕ} (S : Particles N) (ψ : (Fin N → Space) → ℝ) : ℝ :=
  ∫ x, (kinetic S.mass ψ x + S.potential x * ψ x ^ 2)

noncomputable def Particles.groundEnergy {N : ℕ} (S : Particles N) : ℝ :=
  sInf (S.energy '' {ψ | S.IsState ψ})

/-- The Pauli principle for electrons, of which the first `up` have spin up and the rest spin down. -/
def Pauli {N : ℕ} (up : ℕ) (ψ : (Fin N → Space) → ℝ) : Prop :=
  ∀ i j : Fin N, i ≠ j → (i.val < up ↔ j.val < up) → ∀ x, ψ (x ∘ Equiv.swap i j) = -ψ x

/-- The Coulomb energy of electrons at `x`, among nuclei given as (charge, position). -/
noncomputable def coulomb {N : ℕ} (nuclei : List (ℝ × Space)) (x : Fin N → Space) : ℝ :=
  ∑ i, ((∑ j ∈ Finset.Iio i, 1 / ‖x i - x j‖) - (nuclei.map fun n => n.1 / ‖x i - n.2‖).sum)

/-- The Coulomb repulsion of the nuclei, with each pair counted once. -/
noncomputable def nuclearRepulsion : List (ℝ × Space) → ℝ
  | [] => 0
  | n :: rest => (rest.map fun m => n.1 * m.1 / ‖n.2 - m.2‖).sum + nuclearRepulsion rest

/-- `N` electrons, `up` of them with spin up, among fixed nuclei. -/
noncomputable def molecule (N up : ℕ) (nuclei : List (ℝ × Space)) : Particles N where
  mass _ := 1
  potential x := coulomb nuclei x + nuclearRepulsion nuclei
  Allowed := Pauli up

/-- The same particles, with a further condition on their wave function. -/
def Particles.restrict {N : ℕ} (S : Particles N) (P : ((Fin N → Space) → ℝ) → Prop) : Particles N :=
  { S with Allowed := fun ψ => S.Allowed ψ ∧ P ψ }

/-- The same particles, with `V` added to their potential energy. -/
def Particles.perturb {N : ℕ} (S : Particles N) (V : (Fin N → Space) → ℝ) : Particles N :=
  { S with potential := fun x => S.potential x + V x }

/-- The energy levels, by the min-max principle. They are counted from 0, with multiplicity. -/
noncomputable def Particles.level {N : ℕ} (S : Particles N) (k : ℕ) : ℝ :=
  sInf {E | ∃ ψ : Fin (k + 1) → (Fin N → Space) → ℝ, ∀ c : Fin (k + 1) → ℝ, ∑ a, c a ^ 2 = 1 →
    S.IsState (∑ a, c a • ψ a) ∧ S.energy (∑ a, c a • ψ a) ≤ E}

noncomputable def mean {N : ℕ} (f ψ : (Fin N → Space) → ℝ) : ℝ :=
  ∫ x, f x * ψ x ^ 2

/-- The value of `A` in the ground state, or its least value if there are several: the lower limit of
`A ψ` as the energy of `ψ` tends to the lowest. -/
noncomputable def Particles.groundValue {N : ℕ} (S : Particles N) (A : ((Fin N → Space) → ℝ) → ℝ) : ℝ :=
  sSup {a | ∃ ε > 0, ∀ ψ, S.IsState ψ → S.energy ψ ≤ S.groundEnergy + ε → a ≤ A ψ}

/-- The nuclei, with their positions multiplied by `t`. -/
noncomputable def dilated (t : ℝ) (nuclei : List (ℝ × Space)) : List (ℝ × Space) :=
  nuclei.map fun n => (n.1, t • n.2)

/-- The point of `D` where `f` is lowest, or the least such point if there are several: the lower limit
of `t` as `f t` tends to its infimum. -/
noncomputable def minimiser (f : ℝ → ℝ) (D : Set ℝ) : ℝ :=
  sSup {a | ∃ ε > 0, ∀ t ∈ D, f t ≤ sInf (f '' D) + ε → a ≤ t}

noncomputable def nuclei : List (ℝ × Space) :=
  [(5, !₂[0, 0, 1.83]), (3, !₂[0, 0, -2.907]), (1, !₂[2.042, 0, 2.796]),
   (1, !₂[-2.042, 0, 2.796]), (1, !₂[0, 0, -6.022])]

noncomputable def curve (t : ℝ) : ℝ :=
  (molecule 11 6 (dilated t nuclei)).groundEnergy

noncomputable def quantity : ℝ :=
  minimiser curve (Set.Icc 0.4 2.2)

def Claim (bound : ℝ) : Prop :=
  bound ≤ quantity
```

## Numerical facts

These assertions were checked in ball arithmetic. The proof assumes them, as the proposition `Facts` about exact real numbers, with their definitions in the namespace `Numerics`. A body of `...` stands for an array in the certificate.

```python
bits = 128
def dlf(p: Nat, q: Nat) -> Real:
    return real(1) if p == q else 0
def NNf(s: Real, d: Real) -> Real:
    return exp(-d / s) / (pi * s * sqrt(pi * s))
def CCf(s: Real, d: Real) -> Real:
    return erf(sqrt(d / s)) / sqrt(d) if s < 1234567891234 * d else 2 / sqrt(pi * s) * boys(0, d / s)
def pos(s: Real) -> Real:
    return max(s, 0.000000000001)
def nqd() -> Nat: ...
def q0d() -> Real: ...
def qc(j: Nat) -> Real: ...
def qsd(j: Nat) -> Real: ...
nq = nqd()
@table(nq)
def qs(j: Nat) -> Real:
    return pos(qsd(j))
def qterm(j: Nat, u: Real, d: Real) -> Real:
    r = qs(j) / u
    return qc(j) * (r * sqrt(r) * exp(-d / u))
def qff(s: Real, d: Real) -> Real:
    return q0d() + sum(qterm(j, s + qs(j), d) for j in range(nq))
def psz(i: Nat) -> Nat: ...
def lab(j: Nat) -> Nat: ...
def ncc(j: Nat) -> Real: ...
def nsd(j: Nat) -> Real: ...
def C0n(a: Nat) -> Real: ...
def epn(a: Nat) -> Real: ...
def wc(j: Nat) -> Real: ...
def wsd(j: Nat) -> Real: ...
def ppar(i: Nat) -> Real: ...
JN = psz(0)
Nc1 = psz(1)
nw = psz(2)
Nc2 = psz(3)
E1n = ppar(0)
@table(JN)
def ns(j: Nat) -> Real:
    return pos(nsd(j))
@table(nw)
def ws(j: Nat) -> Real:
    return pos(wsd(j))
def Zf(a: Nat) -> Real:
    return real(5) if a == 0 else real(3) if a == 1 else 1
def Rf(a: Nat, k: Nat) -> Real:
    return (2.042 if a == 2 else -2.042 if a == 3 else 0) if k == 0 else real(0) if k == 1 else (1.83 if a == 0 else -2.907 if a == 1 else 2.796 if a < 4 else -6.022)
def vnf(t: Real) -> Real:
    return sum(Zf(b) * Zf(a) / sqrt((t * Rf(b, 0) - t * Rf(a, 0))**2 + (t * Rf(b, 1) - t * Rf(a, 1))**2 + (t * Rf(b, 2) - t * Rf(a, 2))**2) for a in range(5) for b in range(a))
@table(Nc1 + 1)
def dn(i: Nat) -> Real:
    return exp(ppar(1) + i * ppar(2))
@table(Nc2 + 1)
def de(i: Nat) -> Real:
    return ppar(3) * (exp(i * ppar(4)) - 1)
assert all(lab(j) < 5 and 0 <= ncc(j) for j in range(JN)) and all(0 <= Zf(a) and (Zf(a) * sqrt(dn(0)) <= epn(a) and (Zf(a) / sqrt(dn(Nc1)) <= C0n(a) and all(Zf(a) / sqrt(dn(i)) <= C0n(a) + sum((ncc(j) * exp(-dn(i + 1) / ns(j)) if lab(j) == a else 0) for j in range(JN)) + epn(a) / dn(i + 1) for i in range(Nc1)))) for a in range(5))
def GW(d: Real) -> Real:
    return sum(wc(j) * exp(-d / ws(j)) for j in range(nw))
def LOq(a: Real, h: Real) -> Real:
    return sum(qc(j) * exp(-a / qs(j)) for j in range(nq)) - h * abs(sum(qc(j) / qs(j) * exp(-a / qs(j)) for j in range(nq))) - h**2 * sum(abs(qc(j)) / qs(j)**2 * exp(-a / qs(j)) for j in range(nq))
def Pe(i: Nat) -> Real:
    return 1 / sqrt(de(i + 1)) - GW(de(i)) + E1n
assert all(0 < wc(j) for j in range(nw))
assert 0 < E1n - GW(de(Nc2)) and 1 <= (E1n - GW(de(Nc2))) * (q0d() - sum(abs(qc(j)) * exp(-de(Nc2) / qs(j)) for j in range(nq)))
assert all(0 < Pe(i) and 1 <= Pe(i) * (q0d() + LOq(de(i), de(i + 1) - de(i))) for i in range(Nc2))
def upbf(s: Real, a: Real, b: Real) -> Real:
    return exp(-(a**2 - (a - b)**2 / 4) / s) if (a - b)**2 < s else exp(-max(0, min(a * b, min(a**2, b**2))) / s)
def dnbf(s: Real, a: Real, b: Real) -> Real:
    u = -a**2 / s
    v = -b**2 / s
    m = min((u + v) / 2, min(u, v) + 9 / 10)
    return exp(m) * (1 + u - m)
def flo(k: Nat, x: Real) -> Nat:
    return 0 if k == 0 else flo(k - 1, x) if x < real(2**(k - 1)) else 2**(k - 1) + flo(k - 1, x - real(2**(k - 1)))
def mirs(e: Nat, k: Nat) -> Real:
    return -real(1) if (k == 0 and e % 2 == 1) or (k == 1 and 2 <= e) else real(1)
def mirl(e: Nat, a: Nat) -> Nat:
    return (3 if a == 2 else 2 if a == 3 else a) if e % 2 == 1 else a
def usz(i: Nat) -> Nat: ...
def uo(K: Nat, i: Nat) -> Nat: ...
def ugp(p: Nat) -> Nat: ...
def upa(x: Nat) -> Nat: ...
def upB(x: Nat) -> Nat: ...
def upx(a: Nat, b: Nat) -> Nat: ...
def ugr(i: Nat, k: Nat) -> Real: ...
def uC0(p: Nat, a: Nat) -> Real: ...
def uc(K: Nat) -> Real: ...
def UUd() -> Real: ...
un = usz(0)
uM = usz(1)
uK = usz(2)
uNP = usz(3)
UU = UUd()
@table(un, 5)
def uG(i: Nat, k: Nat) -> Real:
    return pos(ugr(i, 3)) if k == 3 else ugr(i, k)
@table(un, un)
def uOv(a: Nat, b: Nat) -> Real:
    return (uG(a, 4) * uG(b, 4) * NNf(uG(a, 3) + uG(b, 3), ((uG(a, 0) - uG(b, 0)) ** 2 + (uG(a, 1) - uG(b, 1)) ** 2 + (uG(a, 2) - uG(b, 2)) ** 2)))
@table(uM, uM)
def uS(p: Nat, q: Nat) -> Real:
    return sum(uC0(p, a) * sum(uC0(q, b) * uOv(a, b) for b in range(un)) for a in range(un))
@table(uM, uM)
def uU(p: Nat, a: Nat) -> Real:
    return dlf(p, a) - sum(sum(uU(q, b) * uS(b, p) for b in range(uM)) / sum(uU(q, c) * sum(uU(q, b) * uS(c, b) for b in range(uM)) for c in range(uM)) * uU(q, a) for q in range(p))
@table(uM)
def uN(p: Nat) -> Real:
    return sum(uU(p, c) * sum(uU(p, b) * uS(c, b) for b in range(uM)) for c in range(uM))
assert all(0 < uN(p) for p in range(uM))
@table(uM, un)
def uC(p: Nat, a: Nat) -> Real:
    return sum(uU(p, q) / sqrt(uN(p)) * uC0(q, a) for q in range(uM))
@table(un, un, 5)
def uP(a: Nat, b: Nat, k: Nat) -> Real:
    return (uG(a, 3) * uG(b, 3) / (uG(a, 3) + uG(b, 3)) if k == 3 else ((uG(b, 3) * uG(a, k) + uG(a, 3) * uG(b, k)) / (uG(a, 3) + uG(b, 3)) if k < 3 else uG(a, 4) * uG(b, 4) * NNf(uG(a, 3) + uG(b, 3), ((uG(a, 0) - uG(b, 0)) ** 2 + (uG(a, 1) - uG(b, 1)) ** 2 + (uG(a, 2) - uG(b, 2)) ** 2))))
@table(uNP, 5)
def uQ(x: Nat, k: Nat) -> Real:
    return uP(upa(x), upB(x), k)
assert all(all(upa(upx(a, b)) == min(a, b) and upB(upx(a, b)) == max(a, b) for b in range(un)) for a in range(un))
@table(uNP, uNP)
def uE0(x: Nat, y: Nat) -> Real:
    return (uQ(x, 4) * uQ(y, 4) * CCf(uQ(x, 3) + uQ(y, 3), ((uQ(x, 0) - uQ(y, 0)) ** 2 + (uQ(x, 1) - uQ(y, 1)) ** 2 + (uQ(x, 2) - uQ(y, 2)) ** 2))) if x <= y else 0
def uE1(x: Nat, y: Nat) -> Real:
    return uE0(min(x, y), max(x, y))
@table(uNP, uM, un)
def uT1(x: Nat, s: Nat, c: Nat) -> Real:
    return sum(uC(s, d) * uE1(x, upx(c, d)) for d in range(un))
@table(uNP, uM, uM)
def uT2(x: Nat, r: Nat, s: Nat) -> Real:
    return sum(uC(r, c) * uT1(x, s, c) for c in range(un))
@table(uM, uM, uM, un)
def uT3(r: Nat, s: Nat, q: Nat, a: Nat) -> Real:
    return sum(uC(q, b) * uT2(upx(a, b), r, s) for b in range(un))
@table(un, un)
def uKi(a: Nat, b: Nat) -> Real:
    return (uG(a, 4) * uG(b, 4) * NNf(uG(a, 3) + uG(b, 3), ((uG(a, 0) - uG(b, 0)) ** 2 + (uG(a, 1) - uG(b, 1)) ** 2 + (uG(a, 2) - uG(b, 2)) ** 2)) * (3 / (uG(a, 3) + uG(b, 3)) - 2 * ((uG(a, 0) - uG(b, 0)) ** 2 + (uG(a, 1) - uG(b, 1)) ** 2 + (uG(a, 2) - uG(b, 2)) ** 2) / (uG(a, 3) + uG(b, 3)) ** 2))
@table(un, un)
def uVn(a: Nat, b: Nat) -> Real:
    return sum(Zf(c) * (uP(a, b, 4) * CCf(uP(a, b, 3), (uP(a, b, 0) - Rf(c, 0))**2 + (uP(a, b, 1) - Rf(c, 1))**2 + (uP(a, b, 2) - Rf(c, 2))**2)) for c in range(5))
@table(uM, uM)
def uH(p: Nat, q: Nat) -> Real:
    return (sum(uC(p, a) * sum(uC(q, b) * uKi(a, b) for b in range(un)) for a in range(un)) - sum(uC(p, a) * sum(uC(q, b) * uVn(a, b) for b in range(un)) for a in range(un))) / 10 + dlf(p, q) * (vnf(real(1)) - UU) / 110
@table(uM, uM, uM, uM)
def uW(p: Nat, q: Nat, r: Nat, s: Nat) -> Real:
    return sum(uC(p, a) * uT3(r, s, q, a) for a in range(un)) / 2 + dlf(r, s) * uH(p, q)
assert all(all(uo(K, i) < uM and ugp(uo(K, i)) == i % 6 for i in range(11)) for K in range(uK))
def uB(K: Nat, L: Nat) -> Real:
    return sum((real(0) if j == i else (uW(uo(K, i), uo(L, i), uo(K, j), uo(L, j)) - (uW(uo(K, i), uo(L, j), uo(K, j), uo(L, i)) if i // 6 == j // 6 else 0)) if sum((0 if l == i or (l == j or uo(K, l) == uo(L, l)) else 1) for l in range(11)) == 0 else 0) for i in range(11) for j in range(11))
assert sum(uc(K) * sum(uc(L) * uB(K, L) for L in range(uK)) for K in range(uK)) < 0
def sz_A(i: Nat) -> Nat: ...
def cm_A(a: Nat) -> Nat: ...
def par_A(i: Nat) -> Real: ...
def gr_A(i: Nat, k: Nat) -> Real: ...
def od_A(a: Nat, k: Nat) -> Real: ...
def cs_A(s: Nat) -> Real: ...
n_A = sz_A(0)
L_A = sz_A(1)
F0_A = sz_A(2)
M_A = sz_A(3)
S_A = sz_A(4)
J0_A = sz_A(5)
nm_A = sz_A(6)
tt_A = sz_A(7) / 100000
JT_A = JN - J0_A
J_A = JN
F_A = F0_A + JT_A
kap_A = par_A(0)
al_A = par_A(1)
th_A = par_A(2)
z0_A = par_A(3)
ek_A = 1 - 8 * sum(epn(a) for a in range(5))
def vls_A(i: Nat) -> Real:
    return wsd(cm_A(i)) if i < S_A else nsd(i - S_A)
def vlc_A(i: Nat) -> Real:
    return real(1) if i < S_A else ncc(i - S_A)
def vlz_A(i: Nat, k: Nat) -> Real:
    return od_A(i, k) if i < S_A else tt_A * Rf(lab(i - S_A), k)
def vd_A(i: Nat, k: Nat) -> Real:
    return vls_A(i) if k == 3 else vlc_A(i) / NNf(pos(vls_A(i)), 0) if k == 4 else vlz_A(i, k)
def gd_A(i: Nat, k: Nat) -> Real:
    return gr_A(i, k) if i < L_A + F0_A else vd_A(S_A + (J0_A + (i - (L_A + F0_A))), k)
@table(L_A + F_A, 5)
def G_A(i: Nat, k: Nat) -> Real:
    return pos(gd_A(i, 3)) if k == 3 else gd_A(i, k)
@table(S_A + J_A, 5)
def VL_A(i: Nat, k: Nat) -> Real:
    return pos(vd_A(i, 3)) if k == 3 else vd_A(i, k)
@table(S_A, S_A)
def W_A(a: Nat, b: Nat) -> Real:
    return exp(-((((VL_A(a, 0) - VL_A(b, 0)) ** 2 + (VL_A(a, 1) - VL_A(b, 1)) ** 2 + (VL_A(a, 2) - VL_A(b, 2)) ** 2))) / ws(cm_A(a))) / wc(cm_A(a)) if cm_A(a) == cm_A(b) else 0
def sG_A(e: Nat, i: Nat) -> Nat: ...
def sV_A(e: Nat, v: Nat) -> Nat: ...
def sP_A(e: Nat, a: Nat) -> Nat: ...
assert all(sG_A(e, i) < L_A + F0_A for e in range(4) for i in range(L_A + F0_A))
assert all((gr_A(sG_A(e, i), k) <= mirs(e, k) * gr_A(i, k) and mirs(e, k) * gr_A(i, k) <= gr_A(sG_A(e, i), k)) for e in range(4) for i in range(L_A + F0_A) for k in range(5))
assert all(i < L_A + F0_A or (L_A + F0_A <= sG_A(e, i) and (S_A + (J0_A + (i - (L_A + F0_A))) < S_A + J_A and S_A + (J0_A + (sG_A(e, i) - (L_A + F0_A))) == sV_A(e, S_A + (J0_A + (i - (L_A + F0_A)))))) for e in range(4) for i in range(L_A + F_A))
assert all(sV_A(e, i) < S_A and cm_A(sV_A(e, i)) == cm_A(i) for e in range(4) for i in range(S_A))
assert all((od_A(sV_A(e, i), k) <= mirs(e, k) * od_A(i, k) and mirs(e, k) * od_A(i, k) <= od_A(sV_A(e, i), k)) for e in range(4) for i in range(S_A) for k in range(3))
assert all(i < S_A or (S_A <= sV_A(e, i) and (lab(sV_A(e, i) - S_A) == mirl(e, lab(i - S_A)) and ((nsd(sV_A(e, i) - S_A) <= nsd(i - S_A) and nsd(i - S_A) <= nsd(sV_A(e, i) - S_A)) and (ncc(sV_A(e, i) - S_A) <= ncc(i - S_A) and ncc(i - S_A) <= ncc(sV_A(e, i) - S_A))))) for e in range(4) for i in range(S_A + J_A))
def C_A(p: Nat, i: Nat) -> Real: ...
def Ad_A(s: Nat, p: Nat, q: Nat) -> Real: ...
def Pd_A(m: Nat, p: Nat, q: Nat) -> Real: ...
def xd_A(m: Nat, k: Nat, l: Nat) -> Real: ...
def xe_A(m: Nat, k: Nat) -> Real: ...
def Gd_A(k: Nat, l: Nat) -> Real: ...
def O_A(l: Nat, p: Nat) -> Real: ...
def La_A(x: Nat, p: Nat) -> Real: ...
def cf_A(x: Nat, i: Nat) -> Real: ...
def hp_A(p: Nat, q: Nat) -> Real: ...
def hh_A(p: Nat, q: Nat) -> Real: ...
def sgd_A(m: Nat) -> Nat: ...
assert 0 < n_A and (n_A <= L_A and (0 < M_A and (0 < ek_A and (0 <= kap_A and (0 < al_A and th_A < 1)))))
@table(nm_A)
def sg_A(m: Nat) -> Real:
    return 1 if sgd_A(m) == 0 else -1
@table(S_A, M_A, M_A)
def A_A(s: Nat, p: Nat, q: Nat) -> Real:
    return Ad_A(s, p, q) - Ad_A(s, q, p)
@table(nm_A, M_A, M_A)
def Ph_A(m: Nat, p: Nat, q: Nat) -> Real:
    return Pd_A(m, p, q) + sg_A(m) * Pd_A(m, q, p)
@table(nm_A, n_A, n_A)
def x1_A(m: Nat, k: Nat, l: Nat) -> Real:
    return xd_A(m, k, l) + sg_A(m) * xd_A(m, l, k)
@table(nm_A, L_A)
def x2_A(m: Nat, k: Nat) -> Real:
    return xe_A(m, k) + sg_A(m) * xe_A(m, k)
def xi_A(m: Nat, k: Nat, l: Nat) -> Real:
    return x1_A(m, k, l) if k < n_A and l < n_A else (x2_A(m, k) if k == l else 0)
@table(L_A, L_A)
def Gm_A(k: Nat, l: Nat) -> Real:
    return Gd_A(max(k, l), min(k, l))
assert psd(L_A, lambda k, l: Gm_A(k, l))
@table(L_A, L_A)
def Ov_A(a: Nat, b: Nat) -> Real:
    return (G_A(a, 4) * G_A(b, 4) * NNf(G_A(a, 3) + G_A(b, 3), ((G_A(a, 0) - G_A(b, 0)) ** 2 + (G_A(a, 1) - G_A(b, 1)) ** 2 + (G_A(a, 2) - G_A(b, 2)) ** 2)))
@table(n_A, n_A)
def Tg_A(a: Nat, b: Nat) -> Real:
    return (G_A(a, 4) * G_A(b, 4) * NNf(G_A(a, 3) + G_A(b, 3), ((G_A(a, 0) - G_A(b, 0)) ** 2 + (G_A(a, 1) - G_A(b, 1)) ** 2 + (G_A(a, 2) - G_A(b, 2)) ** 2)) * (3 / (G_A(a, 3) + G_A(b, 3)) - 2 * ((G_A(a, 0) - G_A(b, 0)) ** 2 + (G_A(a, 1) - G_A(b, 1)) ** 2 + (G_A(a, 2) - G_A(b, 2)) ** 2) / (G_A(a, 3) + G_A(b, 3)) ** 2))
@table(M_A, L_A)
def IP_A(p: Nat, i: Nat) -> Real:
    return sum(C_A(p, a) * Ov_A(a, i) for a in range(n_A))
@table(M_A, M_A)
def SS_A(p: Nat, q: Nat) -> Real:
    return sum(C_A(p, a) * sum(C_A(q, b) * Ov_A(a, b) for b in range(n_A)) for a in range(n_A))
assert psd(M_A, lambda p, q: dlf(p, q) - SS_A(p, q))
assert psd(nm_A, lambda a, b: dlf(a, b) - sum(Ph_A(a, p, q) * Ph_A(b, p, q) for p in range(M_A) for q in range(M_A)))
@table(nm_A, L_A, L_A)
def GX_A(m: Nat, k: Nat, b: Nat) -> Real:
    return (sum(xi_A(m, l, b) * Gm_A(k, l) for l in range(n_A)) if b < n_A else xi_A(m, b, b) * Gm_A(k, b))
@table(L_A, L_A)
def Rh_A(a: Nat, b: Nat) -> Real:
    return sum((sum(xi_A(m, k, a) * GX_A(m, k, b) for k in range(n_A)) if a < n_A else xi_A(m, a, a) * GX_A(m, a, b)) for m in range(nm_A))
@table(L_A + M_A, L_A)
def E2_A(x: Nat, l: Nat) -> Real:
    return dlf(l, x) / 2 if x < L_A else O_A(l, x - L_A)
@table(L_A + M_A, L_A)
def ER_A(y: Nat, a: Nat) -> Real:
    return sum(E2_A(y, b) * Rh_A(a, b) for b in range(L_A))
@table(L_A + M_A, L_A)
def Bm_A(x: Nat, l: Nat) -> Real:
    return 45 * ER_A(x, l) + dlf(x, l) / 10000
@table(L_A + M_A, L_A)
def BG_A(y: Nat, a: Nat) -> Real:
    return sum(Bm_A(y, b) * Gm_A(a, b) for b in range(L_A))
@table(L_A + M_A, L_A + M_A)
def MR_A(x: Nat, y: Nat) -> Real:
    return 2 * (Bm_A((x - (0)), (y - (0))) if 0 <= x and (x < 0 + (L_A + M_A) and (0 <= y and y < 0 + (L_A))) else 0) - th_A / (1 - th_A) * sum(Bm_A(x, a) * BG_A(y, a) for a in range(L_A)) + (hp_A((x - (L_A)), (y - (L_A))) - hh_A((x - (L_A)), (y - (L_A))) if L_A <= x and (x < L_A + (M_A) and (L_A <= y and y < L_A + (M_A))) else 0) - 90 * sum(E2_A(x, a) * ER_A(y, a) for a in range(L_A))
assert psd(L_A + M_A, lambda x, y: MR_A(x, y))
@table(L_A + F_A + (S_A + J_A) * n_A, 5)
def CH_A(b: Nat, k: Nat) -> Real:
    return G_A(b, k) if b < L_A + F_A else (VL_A((b - (L_A + F_A)) // n_A, 3) * G_A((b - (L_A + F_A)) % n_A, 3) / (VL_A((b - (L_A + F_A)) // n_A, 3) + G_A((b - (L_A + F_A)) % n_A, 3)) if k == 3 else ((G_A((b - (L_A + F_A)) % n_A, 3) * VL_A((b - (L_A + F_A)) // n_A, k) + VL_A((b - (L_A + F_A)) // n_A, 3) * G_A((b - (L_A + F_A)) % n_A, k)) / (VL_A((b - (L_A + F_A)) // n_A, 3) + G_A((b - (L_A + F_A)) % n_A, 3)) if k < 3 else VL_A((b - (L_A + F_A)) // n_A, 4) * G_A((b - (L_A + F_A)) % n_A, 4) * NNf(VL_A((b - (L_A + F_A)) // n_A, 3) + G_A((b - (L_A + F_A)) % n_A, 3), ((VL_A((b - (L_A + F_A)) // n_A, 0) - G_A((b - (L_A + F_A)) % n_A, 0)) ** 2 + (VL_A((b - (L_A + F_A)) // n_A, 1) - G_A((b - (L_A + F_A)) % n_A, 1)) ** 2 + (VL_A((b - (L_A + F_A)) // n_A, 2) - G_A((b - (L_A + F_A)) % n_A, 2)) ** 2))))
@table(M_A, S_A * n_A)
def ka_A(q: Nat, b: Nat) -> Real:
    return -1 / 2 * sum(A_A(b // n_A, p, q) * C_A(p, b % n_A) for p in range(M_A))
NB_A = L_A + F_A + S_A * n_A + n_A
NV_A = L_A + F_A + n_A + M_A
def co_A(i: Nat, j: Nat) -> Real:
    return (CH_A(i, 4) * CH_A(j, 4) * CCf(CH_A(i, 3) + CH_A(j, 3), ((CH_A(i, 0) - CH_A(j, 0)) ** 2 + (CH_A(i, 1) - CH_A(j, 1)) ** 2 + (CH_A(i, 2) - CH_A(j, 2)) ** 2)))
def oc_A(i: Nat, j: Nat) -> Real:
    return (CH_A(i, 4) * G_A(j, 4) * NNf(CH_A(i, 3) + G_A(j, 3), ((CH_A(i, 0) - G_A(j, 0)) ** 2 + (CH_A(i, 1) - G_A(j, 1)) ** 2 + (CH_A(i, 2) - G_A(j, 2)) ** 2)))
def ynx_A(a: Nat) -> Nat:
    return 1 if a < L_A + F_A + S_A * n_A else J_A
def ypj_A(e: Nat, a: Nat, j: Nat) -> Nat:
    return 0 if a < L_A + F_A + S_A * n_A else sV_A(e, S_A + j) - S_A
def ypc_A(e: Nat, a: Nat, j: Nat) -> Nat:
    return sP_A(e, a) + ypj_A(e, a, j) * n_A
assert all(ynx_A(sP_A(e, a)) == ynx_A(a) for e in range(4) for a in range(NB_A))
assert all(ypj_A(e, a, j) < ynx_A(a) and ypj_A(e, a, ypj_A(e, a, j)) == j for e in range(4) for a in range(NB_A) for j in range(ynx_A(a)))
assert all((a + j * n_A < L_A + F_A and (ypc_A(e, a, j) < L_A + F_A and ypc_A(e, a, j) == sG_A(e, a + j * n_A))) or (L_A + F_A <= a + j * n_A and (L_A + F_A <= ypc_A(e, a, j) and ((a + j * n_A - (L_A + F_A)) // n_A < S_A + J_A and ((a + j * n_A - (L_A + F_A)) % n_A < L_A + F_A and ((ypc_A(e, a, j) - (L_A + F_A)) // n_A == sV_A(e, (a + j * n_A - (L_A + F_A)) // n_A) and (ypc_A(e, a, j) - (L_A + F_A)) % n_A == sG_A(e, (a + j * n_A - (L_A + F_A)) % n_A)))))) for e in range(4) for a in range(NB_A) for j in range(ynx_A(a)))
def yky_A(e: Nat, a: Nat, b: Nat) -> Nat:
    return (min(sP_A(e, a), sP_A(e, b)) * NB_A + max(sP_A(e, a), sP_A(e, b))) * 4 + e
def ybe_A(a: Nat, b: Nat) -> Nat:
    return min(min(yky_A(0, a, b), yky_A(1, a, b)), min(yky_A(2, a, b), yky_A(3, a, b))) % 4
def yGG_A(a: Nat, b: Nat) -> Real:
    return (sum((sum(co_A(a + u * n_A, b + v * n_A) for v in range(1 if b < L_A + F_A + S_A * n_A else J_A))) for u in range(1 if a < L_A + F_A + S_A * n_A else J_A)))
@table(NB_A, NB_A)
def G0_A(a: Nat, b: Nat) -> Real:
    return yGG_A(a, b) if a <= b and ybe_A(a, b) == 0 else 0
def yG4_A(a: Nat, b: Nat) -> Real:
    return G0_A(a, b) if a <= b and ybe_A(a, b) == 0 else yGG_A(a, b)
def yG5_A(a: Nat, b: Nat) -> Real:
    return yG4_A(min(a, b), max(a, b))
def yG6_A(e: Nat, a: Nat, b: Nat) -> Real:
    return yG5_A(sP_A(e, a), sP_A(e, b))
@table(NB_A, NB_A)
def G1_A(a: Nat, b: Nat) -> Real:
    return yG6_A(ybe_A(a, b), a, b) if a < NB_A and b < NB_A else yGG_A(a, b)
@table(NB_A, NV_A)
def G2_A(a: Nat, y: Nat) -> Real:
    return (G1_A(a, y) if y < L_A + F_A else (G1_A(a, y + S_A * n_A) - sum(cs_A(s) * G1_A(a, y + s * n_A) for s in range(S_A)) if y < L_A + F_A + n_A else sum(ka_A(y - (L_A + F_A + n_A), w) * G1_A(a, L_A + F_A + w) for w in range(S_A * n_A))))
@table(NV_A, NV_A)
def G3_A(y: Nat, x: Nat) -> Real:
    return 1 / (2 * pi) * (G2_A(x, y) if x < L_A + F_A else (G2_A(x + S_A * n_A, y) - sum(cs_A(s) * G2_A(x + s * n_A, y) for s in range(S_A)) if x < L_A + F_A + n_A else sum(ka_A(x - (L_A + F_A + n_A), w) * G2_A(L_A + F_A + w, y) for w in range(S_A * n_A))))
@table(NB_A, n_A)
def S0_A(a: Nat, j: Nat) -> Real:
    return (sum(oc_A(a + u * n_A, j) for u in range(1 if a < L_A + F_A + S_A * n_A else J_A)))
@table(NV_A, n_A)
def Sg_A(x: Nat, j: Nat) -> Real:
    return (S0_A(x, j) if x < L_A + F_A else (S0_A(x + S_A * n_A, j) - sum(cs_A(s) * S0_A(x + s * n_A, j) for s in range(S_A)) if x < L_A + F_A + n_A else sum(ka_A(x - (L_A + F_A + n_A), w) * S0_A(L_A + F_A + w, j) for w in range(S_A * n_A))))
@table(NV_A, n_A)
def SL_A(x: Nat, i: Nat) -> Real:
    return sum(La_A(x, p) * IP_A(p, i) for p in range(M_A))
@table(NV_A, n_A)
def df_A(x: Nat, i: Nat) -> Real:
    return sum(La_A(x, p) * C_A(p, i) for p in range(M_A)) - kap_A / ek_A * cf_A(x, i)
@table(NV_A, NV_A)
def RW_A(x: Nat, y: Nat) -> Real:
    return G3_A(y, x) + sum(df_A(x, i) * G3_A(y, i) - cf_A(x, i) * Sg_A(y, i) for i in range(n_A))
@table(NV_A, n_A)
def RJ_A(x: Nat, y: Nat) -> Real:
    return Sg_A(x, y) + sum(df_A(x, i) * Sg_A(i, y) - cf_A(x, i) * Tg_A(i, y) for i in range(n_A))
@table(NV_A, NV_A)
def MM_A(x: Nat, y: Nat) -> Real:
    return (ek_A * Tg_A((x - (L_A + F_A)), (y - (L_A + F_A))) + kap_A * Sg_A((x - (L_A + F_A)), (y - (L_A + F_A))) - Sg_A(L_A + F_A + (x - (L_A + F_A)), (y - (L_A + F_A))) if L_A + F_A <= x and (x < L_A + F_A + (n_A) and (L_A + F_A <= y and y < L_A + F_A + (n_A))) else 0) - 2 * (Sg_A(L_A + F_A + n_A + (x - (L_A + F_A + n_A)), (y - (L_A + F_A))) if L_A + F_A + n_A <= x and (x < L_A + F_A + n_A + (M_A) and (L_A + F_A <= y and y < L_A + F_A + (n_A))) else 0) - 2 * (Sg_A((x - (0)), (y - (L_A + F_A))) if 0 <= x and (x < 0 + (L_A) and (L_A + F_A <= y and y < L_A + F_A + (n_A))) else 0) + 2 * (O_A((x - (0)), (y - (L_A + F_A + n_A))) if 0 <= x and (x < 0 + (L_A) and (L_A + F_A + n_A <= y and y < L_A + F_A + n_A + (M_A))) else 0) + th_A * (Gm_A((x - (0)), (y - (0))) if 0 <= x and (x < 0 + (L_A) and (0 <= y and y < 0 + (L_A))) else 0) + (dlf((x - (L_A)), (y - (L_A))) * G_A(L_A + (x - (L_A)), 4) if L_A <= x and (x < L_A + (F_A) and (L_A <= y and y < L_A + (F_A))) else 0) - (hp_A((x - (L_A + F_A + n_A)), (y - (L_A + F_A + n_A))) if L_A + F_A + n_A <= x and (x < L_A + F_A + n_A + (M_A) and (L_A + F_A + n_A <= y and y < L_A + F_A + n_A + (M_A))) else 0) + 2 * (La_A((x - (0)), (y - (L_A + F_A + n_A))) if 0 <= x and (x < 0 + (L_A + F_A + n_A + M_A) and (L_A + F_A + n_A <= y and y < L_A + F_A + n_A + (M_A))) else 0) - 2 * (SL_A((x - (0)), (y - (L_A + F_A))) if 0 <= x and (x < 0 + (L_A + F_A + n_A + M_A) and (L_A + F_A <= y and y < L_A + F_A + (n_A))) else 0) - 1 / al_A * (RW_A(x, y) + sum(df_A(y, i) * RW_A(x, i) - cf_A(y, i) * RJ_A(x, i) for i in range(n_A)))
assert psd(L_A + F_A + n_A + M_A, lambda x, y: MM_A(x, y))
def Yd_A(p: Nat, q: Nat, a: Nat) -> Real: ...
def Z0d_A(x: Nat, y: Nat) -> Real: ...
def Z1d_A(x: Nat, y: Nat) -> Real: ...
def ZX_A(p: Nat, q: Nat) -> Real: ...
def zz_A(p: Nat, q: Nat) -> Real: ...
def scl_A(i: Nat) -> Real: ...
def ny_A(p: Nat, q: Nat) -> Nat: ...
def Yi_A(p: Nat, q: Nat, a: Nat) -> Nat: ...
def nym_A() -> Nat: ...
@table(M_A, M_A, nym_A())
def Yv_A(p: Nat, q: Nat, a: Nat) -> Real:
    return Yd_A(p, q, a) * scl_A(0)
def Z0_A(p: Nat, q: Nat, r: Nat, s: Nat) -> Real:
    return Z0d_A(max(p * M_A + q, r * M_A + s), min(p * M_A + q, r * M_A + s)) * scl_A(1)
def Z1_A(p: Nat, q: Nat, r: Nat, s: Nat) -> Real:
    return Z1d_A(max(p * M_A + q, r * M_A + s), min(p * M_A + q, r * M_A + s)) * scl_A(2)
assert psd(M_A, lambda p, q: ZX_A(p, q))
assert psd(M_A * M_A, lambda x, y: Z0_A(x // M_A, x % M_A, y // M_A, y % M_A))
assert psd(M_A * M_A, lambda x, y: Z1_A(x // M_A, x % M_A, y // M_A, y % M_A))
@table(L_A, L_A, 5)
def PP_A(i: Nat, k: Nat, c: Nat) -> Real:
    return (G_A(i, 3) * G_A(k, 3) / (G_A(i, 3) + G_A(k, 3)) if c == 3 else ((G_A(k, 3) * G_A(i, c) + G_A(i, 3) * G_A(k, c)) / (G_A(i, 3) + G_A(k, 3)) if c < 3 else G_A(i, 4) * G_A(k, 4) * NNf(G_A(i, 3) + G_A(k, 3), ((G_A(i, 0) - G_A(k, 0)) ** 2 + (G_A(i, 1) - G_A(k, 1)) ** 2 + (G_A(i, 2) - G_A(k, 2)) ** 2))))
def qd_A(i: Nat, k: Nat, j: Nat, l: Nat) -> Real:
    return (PP_A(i, k, 4) * PP_A(j, l, 4) * qff(PP_A(i, k, 3) + PP_A(j, l, 3), ((PP_A(i, k, 0) - PP_A(j, l, 0)) ** 2 + (PP_A(i, k, 1) - PP_A(j, l, 1)) ** 2 + (PP_A(i, k, 2) - PP_A(j, l, 2)) ** 2)))
@table(n_A, n_A, n_A, n_A)
def Q0_A(i: Nat, k: Nat, j: Nat, l: Nat) -> Real:
    return qd_A(i, k, j, l) if k <= i and (l <= j and j <= i) else 0
def Q1_A(i: Nat, k: Nat, j: Nat, l: Nat) -> Real:
    return Q0_A(i, k, j, l) if j <= i else Q0_A(j, l, i, k)
def Q2_A(i: Nat, k: Nat, j: Nat, l: Nat) -> Real:
    return Q1_A(max(i, k), min(i, k), max(j, l), min(j, l))
@table(L_A, n_A, n_A)
def Q3_A(k: Nat, i: Nat, j: Nat) -> Real:
    return qd_A(i, k, j, k) if i <= j else 0
def Q4_A(k: Nat, i: Nat, j: Nat) -> Real:
    return Q3_A(k, min(i, j), max(i, j))
@table(L_A, L_A)
def Q5_A(i: Nat, k: Nat) -> Real:
    return qd_A(i, k, i, k)
def qi_A(i: Nat, k: Nat, j: Nat, l: Nat) -> Real:
    return (Q5_A(i, k) if k == l else Q4_A(i, k, l)) if i == j else (Q4_A(k, i, j) if k == l else Q2_A(i, k, j, l))
def T0_A(m: Nat, i: Nat, j: Nat) -> Real:
    return sum((sum(xi_A(m, k, l) * qi_A(i, k, j, l) for l in range(n_A)) if k < n_A else xi_A(m, k, k) * qi_A(i, k, j, k)) for k in range(L_A))
@table(n_A, n_A, nm_A)
def T1_A(i: Nat, j: Nat, m: Nat) -> Real:
    return T0_A(m, i, j)
@table(L_A, nm_A)
def T2_A(i: Nat, m: Nat) -> Real:
    return T0_A(m, i, i)
def TM_A(m: Nat, i: Nat, j: Nat) -> Real:
    return T2_A(i, m) if i == j else T1_A(i, j, m)
@table(n_A, n_A, n_A, M_A)
def U1_A(i: Nat, k: Nat, j: Nat, d: Nat) -> Real:
    return sum(C_A(d, l) * qi_A(i, k, j, l) for l in range(n_A)) if i <= k else 0
@table(n_A, n_A, M_A, M_A)
def U2_A(i: Nat, k: Nat, b: Nat, d: Nat) -> Real:
    return sum(C_A(b, j) * U1_A(i, k, j, d) for j in range(n_A)) if i <= k else 0
@table(M_A, M_A, n_A, M_A)
def U3_A(b: Nat, d: Nat, i: Nat, c: Nat) -> Real:
    return sum(C_A(c, k) * U2_A(min(i, k), max(i, k), b, d) for k in range(n_A))
def QO_A(a: Nat, c: Nat, b: Nat, d: Nat) -> Real:
    return sum(C_A(a, i) * U3_A(b, d, i, c) for i in range(n_A))
@table(nm_A, M_A, n_A)
def TC_A(m: Nat, q: Nat, a: Nat) -> Real:
    return sum(C_A(q, b) * TM_A(m, a, b) for b in range(n_A))
@table(M_A * M_A + nm_A, M_A * M_A + nm_A)
def QB_A(x: Nat, y: Nat) -> Real:
    return (QO_A(x // M_A, y // M_A, x % M_A, y % M_A) if y < M_A * M_A else sum(C_A(x // M_A, a) * TC_A(y - M_A * M_A, x % M_A, a) for a in range(n_A))) if x < M_A * M_A else (sum(C_A(y // M_A, a) * TC_A(x - M_A * M_A, y % M_A, a) for a in range(n_A)) if y < M_A * M_A else sum((sum(xi_A(x - M_A * M_A, k, l) * TM_A(y - M_A * M_A, k, l) for l in range(n_A)) if k < n_A else xi_A(x - M_A * M_A, k, k) * TM_A(y - M_A * M_A, k, k)) for k in range(L_A)))
@table(M_A, M_A, M_A * M_A + nm_A)
def YQ_A(r: Nat, s: Nat, x: Nat) -> Real:
    return sum(Yv_A(r, s, a) * QB_A(x, Yi_A(r, s, a) % (M_A * M_A)) for a in range(ny_A(r, s))) + sum(Ph_A(m, r, s) * QB_A(x, M_A * M_A + m) for m in range(nm_A))
def YY_A(p: Nat, q: Nat, r: Nat, s: Nat) -> Real:
    return sum(Yv_A(p, q, a) * YQ_A(r, s, Yi_A(p, q, a) % (M_A * M_A)) for a in range(ny_A(p, q))) + sum(Ph_A(m, p, q) * YQ_A(r, s, M_A * M_A + m) for m in range(nm_A))
@table(nm_A, M_A, L_A)
def XO_A(m: Nat, s: Nat, k: Nat) -> Real:
    return (sum(xi_A(m, k, l) * O_A(l, s) for l in range(n_A)) if k < n_A else xi_A(m, k, k) * O_A(k, s))
@table(M_A, M_A, nm_A)
def Bp_A(r: Nat, s: Nat, m: Nat) -> Real:
    return sum(O_A(k, r) * XO_A(m, s, k) for k in range(L_A))
def Y_A(p: Nat, q: Nat, r: Nat, s: Nat) -> Real:
    w = r * M_A + s
    return sum(Yv_A(p, q, a) if Yi_A(p, q, a) % (M_A * M_A) == w else 0 for a in range(ny_A(p, q))) + sum(Ph_A(m, p, q) * Bp_A(r, s, m) for m in range(nm_A))
@table(L_A, M_A)
def SO_A(l: Nat, p: Nat) -> Real:
    return IP_A(p, l) + sum(O_A(l, q) * SS_A(p, q) for q in range(M_A))
@table(L_A, L_A)
def Sw_A(k: Nat, l: Nat) -> Real:
    return (Ov_A(k, l) + sum(O_A(l, p) * IP_A(p, k) for p in range(M_A)) + sum(O_A(k, p) * SO_A(l, p) for p in range(M_A))) / 4
@table(nm_A, L_A, L_A)
def XW_A(a: Nat, k: Nat, l: Nat) -> Real:
    return (sum(xi_A(a, k, j) * Sw_A(j, l) for j in range(n_A)) if k < n_A else xi_A(a, k, k) * Sw_A(k, l))
@table(nm_A, nm_A)
def DI_A(a: Nat, b: Nat) -> Real:
    return sum(XW_A(a, k, l) * GX_A(b, k, l) for k in range(L_A) for l in range(L_A))
@table(M_A, M_A, nm_A)
def DP_A(r: Nat, s: Nat, a: Nat) -> Real:
    return sum(Ph_A(b, r, s) * DI_A(a, b) for b in range(nm_A))
def KK_A(p: Nat, q: Nat, r: Nat, s: Nat) -> Real:
    return Y_A(p, q, r, s) - YY_A(p, q, r, s) / 2 - sum(Ph_A(a, p, q) * DP_A(r, s, a) for a in range(nm_A))
@table(M_A, M_A, S_A)
def AW_A(r: Nat, s: Nat, a: Nat) -> Real:
    return sum(A_A(b, r, s) * W_A(a, b) for b in range(S_A))
@table(M_A, M_A, M_A, M_A)
def Zt_A(p: Nat, q: Nat, r: Nat, s: Nat) -> Real:
    return Z0_A(p, q, r, s) + zz_A(p, q) * zz_A(r, s) + sum(A_A(a, p, q) * AW_A(r, s, a) for a in range(S_A)) / 2
@table(M_A, M_A, M_A, M_A)
def ZP_A(a: Nat, b: Nat, c: Nat, d: Nat) -> Real:
    return KK_A(a, b, c, d) - Zt_A(c, a, b, d) + Z1_A(c, a, b, d) / 2 + Z1_A(d, a, b, c) + ZX_A(a, c) * dlf(b, d)
assert psd(M_A * M_A, lambda x, y: ZP_A(x // M_A, x % M_A, y // M_A, y % M_A) + ZP_A(x % M_A, x // M_A, y % M_A, y // M_A))
@table(M_A, M_A)
def Z2_A(q: Nat, s: Nat) -> Real:
    return hh_A(q, s) - 2 * z0_A * zz_A(q, s) - 10 * ZX_A(q, s) - sum(SS_A(p, r) * (Zt_A(p, q, r, s) + 3 / 2 * Z1_A(p, q, r, s)) for p in range(M_A) for r in range(M_A))
assert psd(M_A, lambda q, s: Z2_A(q, s))
def bxN_A(e: Nat, k: Nat) -> Nat: ...
def bxI_A(e: Nat) -> Nat: ...
def bxS_A(e: Nat, m: Nat, j: Nat) -> Nat: ...
def bxR_A(e: Nat, m: Nat, j: Nat) -> Nat: ...
def bxx_A(e: Nat, k: Nat, i: Nat) -> Real: ...
assert J0_A <= JN and sz_A(8) <= F0_A + (S_A + J0_A)
def bxQ_A(e: Nat) -> Nat:
    return sz_A(8) if e == 0 else 0
def bxP_A(e: Nat) -> Nat:
    return F0_A + (S_A + J0_A) - sz_A(8) if e == 0 else F_A
def bxK_A(e: Nat) -> Real:
    return kap_A if e == 0 else ek_A - al_A
def bxG_A(e: Nat, j: Nat, k: Nat) -> Real:
    return G_A(L_A + j, k if k < 4 else 4) if e == 1 or j < F0_A else VL_A(j - F0_A, k if k < 4 else 4)
def bxc_A(e: Nat, j: Nat) -> Real:
    return G_A(L_A + j, 3) if e == 1 else -real(1) if j < F0_A else -cs_A(j - F0_A) if j - F0_A < S_A else 1
def bxw_A(e: Nat, k: Nat, j: Nat) -> Real:
    return 131072 * (-real(1) if j < bxQ_A(e) else 1) * bxc_A(e, j) * bxG_A(e, j, 4) * NNf(bxG_A(e, j, 3), 0) if k == 0 else 131072
def bxt_A(e: Nat, k: Nat, i: Nat, j: Nat) -> Nat:
    s = bxG_A(e, j, 3)
    u = bxG_A(e, j, k)
    a = bxx_A(e, k, i) - u
    b = bxx_A(e, k, i - 1) - u
    c = bxx_A(e, k, i + 1 if i < bxN_A(e, k) else i) - u
    return (0 if i == 0 or i == bxN_A(e, k) else flo(26, bxw_A(e, k, j) * min(dnbf(s, a, b), dnbf(s, a, c)) - 0.001)) if j < bxQ_A(e) else flo(26, bxw_A(e, k, j) * max(upbf(s, a, b), upbf(s, a, c)) + 1.001)
@table(2, 3, sz_A(9), F_A + S_A + J_A)
def bxT_A(e: Nat, k: Nat, i: Nat, j: Nat) -> Nat:
    return bxt_A(e, k, i, j) if i <= bxN_A(e, k) and j < bxQ_A(e) + bxP_A(e) else 0
assert all(0 < bxN_A(e, k) and all(0 <= bxw_A(e, k, j) and (bxx_A(e, k, 0) <= bxG_A(e, j, k) and (bxG_A(e, j, k) <= bxx_A(e, k, bxN_A(e, k)) and ((bxQ_A(e) <= j or (bxT_A(e, k, 0, j) == 0 and (bxT_A(e, k, bxN_A(e, k), j) == 0 and all( bxT_A(e, k, i, j) <= bxw_A(e, k, j) * dnbf(bxG_A(e, j, 3), bxx_A(e, k, i) - bxG_A(e, j, k), bxx_A(e, k, i + 1) - bxG_A(e, j, k)) and bxT_A(e, k, i + 1, j) <= bxw_A(e, k, j) * dnbf(bxG_A(e, j, 3), bxx_A(e, k, i + 1) - bxG_A(e, j, k), bxx_A(e, k, i) - bxG_A(e, j, k)) for i in range(bxN_A(e, k)))))) and (j < bxQ_A(e) or all( bxw_A(e, k, j) * upbf(bxG_A(e, j, 3), bxx_A(e, k, i) - bxG_A(e, j, k), bxx_A(e, k, i + 1) - bxG_A(e, j, k)) <= bxT_A(e, k, i, j) and bxw_A(e, k, j) * upbf(bxG_A(e, j, 3), bxx_A(e, k, i + 1) - bxG_A(e, j, k), bxx_A(e, k, i) - bxG_A(e, j, k)) <= bxT_A(e, k, i + 1, j) for i in range(bxN_A(e, k))))))) for j in range(bxQ_A(e) + bxP_A(e))) for e in range(2) for k in range(3))
assert all(bxI_A(e) <= real(131072)**3 * bxK_A(e) for e in range(2))
assert all(bxS_A(e, m, j) < bxQ_A(e) and (bxS_A(e, m, bxS_A(e, m, j)) == j and all(bxT_A(e, k, i, j) == bxT_A(e, k, bxN_A(e, k) - i if k == m else i, bxS_A(e, m, j)) for k in range(3) for i in range(bxN_A(e, k) + 1))) for e in range(2) for m in range(2) for j in range(bxQ_A(e)))
assert all(bxR_A(e, m, j) < bxP_A(e) and (bxR_A(e, m, bxR_A(e, m, j)) == j and all(bxT_A(e, k, i, bxQ_A(e) + j) == bxT_A(e, k, bxN_A(e, k) - i if k == m else i, bxQ_A(e) + bxR_A(e, m, j)) for k in range(3) for i in range(bxN_A(e, k) + 1))) for e in range(2) for m in range(2) for j in range(bxP_A(e)))
bxA_A = bxN_A(0, 0) // 2 + 1
bxB_A = bxN_A(0, 1) // 2 + 1
bxW_A = F_A + S_A + J_A
@table(2 * bxA_A * bxB_A * bxW_A)
def bxX_A(i: Nat) -> Nat:
    return bxT_A(i // (bxA_A * bxB_A * bxW_A), 0, i // (bxB_A * bxW_A) % bxA_A, i % bxW_A) * bxT_A(i // (bxA_A * bxB_A * bxW_A), 1, i // bxW_A % bxB_A, i % bxW_A)
@table(2 * sz_A(9) * bxW_A)
def bxZ_A(i: Nat) -> Nat:
    return bxT_A(i // (sz_A(9) * bxW_A), 2, i // bxW_A % sz_A(9), i % bxW_A)
def bxU_A(e: Nat, a: Nat, b: Nat) -> Nat:
    return ((e * bxA_A + a) * bxB_A + b) * bxW_A
def bxV_A(e: Nat, d: Nat) -> Nat:
    return (e * sz_A(9) + d) * bxW_A
def bxD_A(a: Nat, b: Nat, m: Nat) -> Nat:
    return sum(bxX_A(a + j) * bxZ_A(b + j) for j in range(m))
assert all(bxX_A(bxU_A(e, a, b) + j) == bxT_A(e, 0, a, j) * bxT_A(e, 1, b, j) for e in range(2) for a in range(bxN_A(e, 0) // 2 + 1) for b in range(bxN_A(e, 1) // 2 + 1) for j in range(bxQ_A(e) + bxP_A(e)))
assert all(bxZ_A(bxV_A(e, d) + j) == bxT_A(e, 2, d, j) for e in range(2) for d in range(bxN_A(e, 2) + 1) for j in range(bxQ_A(e) + bxP_A(e)))
assert all(bxD_A(bxU_A(e, a, b) + bxQ_A(e), bxV_A(e, d) + bxQ_A(e), bxP_A(e)) <= bxI_A(e) + bxD_A(bxU_A(e, a, b), bxV_A(e, d), bxQ_A(e)) for e in range(2) for a in range(bxN_A(e, 0) // 2 + 1) for b in range(bxN_A(e, 1) // 2 + 1) for d in range(bxN_A(e, 2) + 1))
EL_A = vnf(tt_A) - 11 * (sum(C0n(a) for a in range(5)) + kap_A + sum(wc(j) for j in range(nw)) / 2) - 55 * E1n - sum(cs_A(a) * sum(cs_A(b) * W_A(a, b) for b in range(S_A)) for a in range(S_A)) / 2 - z0_A**2
assert all(cm_A(a) < nw for a in range(S_A))
assert all(0 < G_A(L_A + k, 4) for k in range(F_A))
def sz_B(i: Nat) -> Nat: ...
def cm_B(a: Nat) -> Nat: ...
def par_B(i: Nat) -> Real: ...
def gr_B(i: Nat, k: Nat) -> Real: ...
def od_B(a: Nat, k: Nat) -> Real: ...
def cs_B(s: Nat) -> Real: ...
n_B = sz_B(0)
L_B = sz_B(1)
F0_B = sz_B(2)
M_B = sz_B(3)
S_B = sz_B(4)
J0_B = sz_B(5)
nm_B = sz_B(6)
tt_B = sz_B(7) / 100000
JT_B = JN - J0_B
J_B = JN
F_B = F0_B + JT_B
kap_B = par_B(0)
al_B = par_B(1)
th_B = par_B(2)
z0_B = par_B(3)
ek_B = 1 - 8 * sum(epn(a) for a in range(5))
def vls_B(i: Nat) -> Real:
    return wsd(cm_B(i)) if i < S_B else nsd(i - S_B)
def vlc_B(i: Nat) -> Real:
    return real(1) if i < S_B else ncc(i - S_B)
def vlz_B(i: Nat, k: Nat) -> Real:
    return od_B(i, k) if i < S_B else tt_B * Rf(lab(i - S_B), k)
def vd_B(i: Nat, k: Nat) -> Real:
    return vls_B(i) if k == 3 else vlc_B(i) / NNf(pos(vls_B(i)), 0) if k == 4 else vlz_B(i, k)
def gd_B(i: Nat, k: Nat) -> Real:
    return gr_B(i, k) if i < L_B + F0_B else vd_B(S_B + (J0_B + (i - (L_B + F0_B))), k)
@table(L_B + F_B, 5)
def G_B(i: Nat, k: Nat) -> Real:
    return pos(gd_B(i, 3)) if k == 3 else gd_B(i, k)
@table(S_B + J_B, 5)
def VL_B(i: Nat, k: Nat) -> Real:
    return pos(vd_B(i, 3)) if k == 3 else vd_B(i, k)
@table(S_B, S_B)
def W_B(a: Nat, b: Nat) -> Real:
    return exp(-((((VL_B(a, 0) - VL_B(b, 0)) ** 2 + (VL_B(a, 1) - VL_B(b, 1)) ** 2 + (VL_B(a, 2) - VL_B(b, 2)) ** 2))) / ws(cm_B(a))) / wc(cm_B(a)) if cm_B(a) == cm_B(b) else 0
def sG_B(e: Nat, i: Nat) -> Nat: ...
def sV_B(e: Nat, v: Nat) -> Nat: ...
def sP_B(e: Nat, a: Nat) -> Nat: ...
assert all(sG_B(e, i) < L_B + F0_B for e in range(4) for i in range(L_B + F0_B))
assert all((gr_B(sG_B(e, i), k) <= mirs(e, k) * gr_B(i, k) and mirs(e, k) * gr_B(i, k) <= gr_B(sG_B(e, i), k)) for e in range(4) for i in range(L_B + F0_B) for k in range(5))
assert all(i < L_B + F0_B or (L_B + F0_B <= sG_B(e, i) and (S_B + (J0_B + (i - (L_B + F0_B))) < S_B + J_B and S_B + (J0_B + (sG_B(e, i) - (L_B + F0_B))) == sV_B(e, S_B + (J0_B + (i - (L_B + F0_B)))))) for e in range(4) for i in range(L_B + F_B))
assert all(sV_B(e, i) < S_B and cm_B(sV_B(e, i)) == cm_B(i) for e in range(4) for i in range(S_B))
assert all((od_B(sV_B(e, i), k) <= mirs(e, k) * od_B(i, k) and mirs(e, k) * od_B(i, k) <= od_B(sV_B(e, i), k)) for e in range(4) for i in range(S_B) for k in range(3))
assert all(i < S_B or (S_B <= sV_B(e, i) and (lab(sV_B(e, i) - S_B) == mirl(e, lab(i - S_B)) and ((nsd(sV_B(e, i) - S_B) <= nsd(i - S_B) and nsd(i - S_B) <= nsd(sV_B(e, i) - S_B)) and (ncc(sV_B(e, i) - S_B) <= ncc(i - S_B) and ncc(i - S_B) <= ncc(sV_B(e, i) - S_B))))) for e in range(4) for i in range(S_B + J_B))
def C_B(p: Nat, i: Nat) -> Real: ...
def Ad_B(s: Nat, p: Nat, q: Nat) -> Real: ...
def Pd_B(m: Nat, p: Nat, q: Nat) -> Real: ...
def xd_B(m: Nat, k: Nat, l: Nat) -> Real: ...
def xe_B(m: Nat, k: Nat) -> Real: ...
def Gd_B(k: Nat, l: Nat) -> Real: ...
def O_B(l: Nat, p: Nat) -> Real: ...
def La_B(x: Nat, p: Nat) -> Real: ...
def cf_B(x: Nat, i: Nat) -> Real: ...
def hp_B(p: Nat, q: Nat) -> Real: ...
def hh_B(p: Nat, q: Nat) -> Real: ...
def sgd_B(m: Nat) -> Nat: ...
assert 0 < n_B and (n_B <= L_B and (0 < M_B and (0 < ek_B and (0 <= kap_B and (0 < al_B and th_B < 1)))))
@table(nm_B)
def sg_B(m: Nat) -> Real:
    return 1 if sgd_B(m) == 0 else -1
@table(S_B, M_B, M_B)
def A_B(s: Nat, p: Nat, q: Nat) -> Real:
    return Ad_B(s, p, q) - Ad_B(s, q, p)
@table(nm_B, M_B, M_B)
def Ph_B(m: Nat, p: Nat, q: Nat) -> Real:
    return Pd_B(m, p, q) + sg_B(m) * Pd_B(m, q, p)
@table(nm_B, n_B, n_B)
def x1_B(m: Nat, k: Nat, l: Nat) -> Real:
    return xd_B(m, k, l) + sg_B(m) * xd_B(m, l, k)
@table(nm_B, L_B)
def x2_B(m: Nat, k: Nat) -> Real:
    return xe_B(m, k) + sg_B(m) * xe_B(m, k)
def xi_B(m: Nat, k: Nat, l: Nat) -> Real:
    return x1_B(m, k, l) if k < n_B and l < n_B else (x2_B(m, k) if k == l else 0)
@table(L_B, L_B)
def Gm_B(k: Nat, l: Nat) -> Real:
    return Gd_B(max(k, l), min(k, l))
assert psd(L_B, lambda k, l: Gm_B(k, l))
@table(L_B, L_B)
def Ov_B(a: Nat, b: Nat) -> Real:
    return (G_B(a, 4) * G_B(b, 4) * NNf(G_B(a, 3) + G_B(b, 3), ((G_B(a, 0) - G_B(b, 0)) ** 2 + (G_B(a, 1) - G_B(b, 1)) ** 2 + (G_B(a, 2) - G_B(b, 2)) ** 2)))
@table(n_B, n_B)
def Tg_B(a: Nat, b: Nat) -> Real:
    return (G_B(a, 4) * G_B(b, 4) * NNf(G_B(a, 3) + G_B(b, 3), ((G_B(a, 0) - G_B(b, 0)) ** 2 + (G_B(a, 1) - G_B(b, 1)) ** 2 + (G_B(a, 2) - G_B(b, 2)) ** 2)) * (3 / (G_B(a, 3) + G_B(b, 3)) - 2 * ((G_B(a, 0) - G_B(b, 0)) ** 2 + (G_B(a, 1) - G_B(b, 1)) ** 2 + (G_B(a, 2) - G_B(b, 2)) ** 2) / (G_B(a, 3) + G_B(b, 3)) ** 2))
@table(M_B, L_B)
def IP_B(p: Nat, i: Nat) -> Real:
    return sum(C_B(p, a) * Ov_B(a, i) for a in range(n_B))
@table(M_B, M_B)
def SS_B(p: Nat, q: Nat) -> Real:
    return sum(C_B(p, a) * sum(C_B(q, b) * Ov_B(a, b) for b in range(n_B)) for a in range(n_B))
assert psd(M_B, lambda p, q: dlf(p, q) - SS_B(p, q))
assert psd(nm_B, lambda a, b: dlf(a, b) - sum(Ph_B(a, p, q) * Ph_B(b, p, q) for p in range(M_B) for q in range(M_B)))
@table(nm_B, L_B, L_B)
def GX_B(m: Nat, k: Nat, b: Nat) -> Real:
    return (sum(xi_B(m, l, b) * Gm_B(k, l) for l in range(n_B)) if b < n_B else xi_B(m, b, b) * Gm_B(k, b))
@table(L_B, L_B)
def Rh_B(a: Nat, b: Nat) -> Real:
    return sum((sum(xi_B(m, k, a) * GX_B(m, k, b) for k in range(n_B)) if a < n_B else xi_B(m, a, a) * GX_B(m, a, b)) for m in range(nm_B))
@table(L_B + M_B, L_B)
def E2_B(x: Nat, l: Nat) -> Real:
    return dlf(l, x) / 2 if x < L_B else O_B(l, x - L_B)
@table(L_B + M_B, L_B)
def ER_B(y: Nat, a: Nat) -> Real:
    return sum(E2_B(y, b) * Rh_B(a, b) for b in range(L_B))
@table(L_B + M_B, L_B)
def Bm_B(x: Nat, l: Nat) -> Real:
    return 45 * ER_B(x, l) + dlf(x, l) / 10000
@table(L_B + M_B, L_B)
def BG_B(y: Nat, a: Nat) -> Real:
    return sum(Bm_B(y, b) * Gm_B(a, b) for b in range(L_B))
@table(L_B + M_B, L_B + M_B)
def MR_B(x: Nat, y: Nat) -> Real:
    return 2 * (Bm_B((x - (0)), (y - (0))) if 0 <= x and (x < 0 + (L_B + M_B) and (0 <= y and y < 0 + (L_B))) else 0) - th_B / (1 - th_B) * sum(Bm_B(x, a) * BG_B(y, a) for a in range(L_B)) + (hp_B((x - (L_B)), (y - (L_B))) - hh_B((x - (L_B)), (y - (L_B))) if L_B <= x and (x < L_B + (M_B) and (L_B <= y and y < L_B + (M_B))) else 0) - 90 * sum(E2_B(x, a) * ER_B(y, a) for a in range(L_B))
assert psd(L_B + M_B, lambda x, y: MR_B(x, y))
@table(L_B + F_B + (S_B + J_B) * n_B, 5)
def CH_B(b: Nat, k: Nat) -> Real:
    return G_B(b, k) if b < L_B + F_B else (VL_B((b - (L_B + F_B)) // n_B, 3) * G_B((b - (L_B + F_B)) % n_B, 3) / (VL_B((b - (L_B + F_B)) // n_B, 3) + G_B((b - (L_B + F_B)) % n_B, 3)) if k == 3 else ((G_B((b - (L_B + F_B)) % n_B, 3) * VL_B((b - (L_B + F_B)) // n_B, k) + VL_B((b - (L_B + F_B)) // n_B, 3) * G_B((b - (L_B + F_B)) % n_B, k)) / (VL_B((b - (L_B + F_B)) // n_B, 3) + G_B((b - (L_B + F_B)) % n_B, 3)) if k < 3 else VL_B((b - (L_B + F_B)) // n_B, 4) * G_B((b - (L_B + F_B)) % n_B, 4) * NNf(VL_B((b - (L_B + F_B)) // n_B, 3) + G_B((b - (L_B + F_B)) % n_B, 3), ((VL_B((b - (L_B + F_B)) // n_B, 0) - G_B((b - (L_B + F_B)) % n_B, 0)) ** 2 + (VL_B((b - (L_B + F_B)) // n_B, 1) - G_B((b - (L_B + F_B)) % n_B, 1)) ** 2 + (VL_B((b - (L_B + F_B)) // n_B, 2) - G_B((b - (L_B + F_B)) % n_B, 2)) ** 2))))
@table(M_B, S_B * n_B)
def ka_B(q: Nat, b: Nat) -> Real:
    return -1 / 2 * sum(A_B(b // n_B, p, q) * C_B(p, b % n_B) for p in range(M_B))
NB_B = L_B + F_B + S_B * n_B + n_B
NV_B = L_B + F_B + n_B + M_B
def co_B(i: Nat, j: Nat) -> Real:
    return (CH_B(i, 4) * CH_B(j, 4) * CCf(CH_B(i, 3) + CH_B(j, 3), ((CH_B(i, 0) - CH_B(j, 0)) ** 2 + (CH_B(i, 1) - CH_B(j, 1)) ** 2 + (CH_B(i, 2) - CH_B(j, 2)) ** 2)))
def oc_B(i: Nat, j: Nat) -> Real:
    return (CH_B(i, 4) * G_B(j, 4) * NNf(CH_B(i, 3) + G_B(j, 3), ((CH_B(i, 0) - G_B(j, 0)) ** 2 + (CH_B(i, 1) - G_B(j, 1)) ** 2 + (CH_B(i, 2) - G_B(j, 2)) ** 2)))
def ynx_B(a: Nat) -> Nat:
    return 1 if a < L_B + F_B + S_B * n_B else J_B
def ypj_B(e: Nat, a: Nat, j: Nat) -> Nat:
    return 0 if a < L_B + F_B + S_B * n_B else sV_B(e, S_B + j) - S_B
def ypc_B(e: Nat, a: Nat, j: Nat) -> Nat:
    return sP_B(e, a) + ypj_B(e, a, j) * n_B
assert all(ynx_B(sP_B(e, a)) == ynx_B(a) for e in range(4) for a in range(NB_B))
assert all(ypj_B(e, a, j) < ynx_B(a) and ypj_B(e, a, ypj_B(e, a, j)) == j for e in range(4) for a in range(NB_B) for j in range(ynx_B(a)))
assert all((a + j * n_B < L_B + F_B and (ypc_B(e, a, j) < L_B + F_B and ypc_B(e, a, j) == sG_B(e, a + j * n_B))) or (L_B + F_B <= a + j * n_B and (L_B + F_B <= ypc_B(e, a, j) and ((a + j * n_B - (L_B + F_B)) // n_B < S_B + J_B and ((a + j * n_B - (L_B + F_B)) % n_B < L_B + F_B and ((ypc_B(e, a, j) - (L_B + F_B)) // n_B == sV_B(e, (a + j * n_B - (L_B + F_B)) // n_B) and (ypc_B(e, a, j) - (L_B + F_B)) % n_B == sG_B(e, (a + j * n_B - (L_B + F_B)) % n_B)))))) for e in range(4) for a in range(NB_B) for j in range(ynx_B(a)))
def yky_B(e: Nat, a: Nat, b: Nat) -> Nat:
    return (min(sP_B(e, a), sP_B(e, b)) * NB_B + max(sP_B(e, a), sP_B(e, b))) * 4 + e
def ybe_B(a: Nat, b: Nat) -> Nat:
    return min(min(yky_B(0, a, b), yky_B(1, a, b)), min(yky_B(2, a, b), yky_B(3, a, b))) % 4
def yGG_B(a: Nat, b: Nat) -> Real:
    return (sum((sum(co_B(a + u * n_B, b + v * n_B) for v in range(1 if b < L_B + F_B + S_B * n_B else J_B))) for u in range(1 if a < L_B + F_B + S_B * n_B else J_B)))
@table(NB_B, NB_B)
def G0_B(a: Nat, b: Nat) -> Real:
    return yGG_B(a, b) if a <= b and ybe_B(a, b) == 0 else 0
def yG4_B(a: Nat, b: Nat) -> Real:
    return G0_B(a, b) if a <= b and ybe_B(a, b) == 0 else yGG_B(a, b)
def yG5_B(a: Nat, b: Nat) -> Real:
    return yG4_B(min(a, b), max(a, b))
def yG6_B(e: Nat, a: Nat, b: Nat) -> Real:
    return yG5_B(sP_B(e, a), sP_B(e, b))
@table(NB_B, NB_B)
def G1_B(a: Nat, b: Nat) -> Real:
    return yG6_B(ybe_B(a, b), a, b) if a < NB_B and b < NB_B else yGG_B(a, b)
@table(NB_B, NV_B)
def G2_B(a: Nat, y: Nat) -> Real:
    return (G1_B(a, y) if y < L_B + F_B else (G1_B(a, y + S_B * n_B) - sum(cs_B(s) * G1_B(a, y + s * n_B) for s in range(S_B)) if y < L_B + F_B + n_B else sum(ka_B(y - (L_B + F_B + n_B), w) * G1_B(a, L_B + F_B + w) for w in range(S_B * n_B))))
@table(NV_B, NV_B)
def G3_B(y: Nat, x: Nat) -> Real:
    return 1 / (2 * pi) * (G2_B(x, y) if x < L_B + F_B else (G2_B(x + S_B * n_B, y) - sum(cs_B(s) * G2_B(x + s * n_B, y) for s in range(S_B)) if x < L_B + F_B + n_B else sum(ka_B(x - (L_B + F_B + n_B), w) * G2_B(L_B + F_B + w, y) for w in range(S_B * n_B))))
@table(NB_B, n_B)
def S0_B(a: Nat, j: Nat) -> Real:
    return (sum(oc_B(a + u * n_B, j) for u in range(1 if a < L_B + F_B + S_B * n_B else J_B)))
@table(NV_B, n_B)
def Sg_B(x: Nat, j: Nat) -> Real:
    return (S0_B(x, j) if x < L_B + F_B else (S0_B(x + S_B * n_B, j) - sum(cs_B(s) * S0_B(x + s * n_B, j) for s in range(S_B)) if x < L_B + F_B + n_B else sum(ka_B(x - (L_B + F_B + n_B), w) * S0_B(L_B + F_B + w, j) for w in range(S_B * n_B))))
@table(NV_B, n_B)
def SL_B(x: Nat, i: Nat) -> Real:
    return sum(La_B(x, p) * IP_B(p, i) for p in range(M_B))
@table(NV_B, n_B)
def df_B(x: Nat, i: Nat) -> Real:
    return sum(La_B(x, p) * C_B(p, i) for p in range(M_B)) - kap_B / ek_B * cf_B(x, i)
@table(NV_B, NV_B)
def RW_B(x: Nat, y: Nat) -> Real:
    return G3_B(y, x) + sum(df_B(x, i) * G3_B(y, i) - cf_B(x, i) * Sg_B(y, i) for i in range(n_B))
@table(NV_B, n_B)
def RJ_B(x: Nat, y: Nat) -> Real:
    return Sg_B(x, y) + sum(df_B(x, i) * Sg_B(i, y) - cf_B(x, i) * Tg_B(i, y) for i in range(n_B))
@table(NV_B, NV_B)
def MM_B(x: Nat, y: Nat) -> Real:
    return (ek_B * Tg_B((x - (L_B + F_B)), (y - (L_B + F_B))) + kap_B * Sg_B((x - (L_B + F_B)), (y - (L_B + F_B))) - Sg_B(L_B + F_B + (x - (L_B + F_B)), (y - (L_B + F_B))) if L_B + F_B <= x and (x < L_B + F_B + (n_B) and (L_B + F_B <= y and y < L_B + F_B + (n_B))) else 0) - 2 * (Sg_B(L_B + F_B + n_B + (x - (L_B + F_B + n_B)), (y - (L_B + F_B))) if L_B + F_B + n_B <= x and (x < L_B + F_B + n_B + (M_B) and (L_B + F_B <= y and y < L_B + F_B + (n_B))) else 0) - 2 * (Sg_B((x - (0)), (y - (L_B + F_B))) if 0 <= x and (x < 0 + (L_B) and (L_B + F_B <= y and y < L_B + F_B + (n_B))) else 0) + 2 * (O_B((x - (0)), (y - (L_B + F_B + n_B))) if 0 <= x and (x < 0 + (L_B) and (L_B + F_B + n_B <= y and y < L_B + F_B + n_B + (M_B))) else 0) + th_B * (Gm_B((x - (0)), (y - (0))) if 0 <= x and (x < 0 + (L_B) and (0 <= y and y < 0 + (L_B))) else 0) + (dlf((x - (L_B)), (y - (L_B))) * G_B(L_B + (x - (L_B)), 4) if L_B <= x and (x < L_B + (F_B) and (L_B <= y and y < L_B + (F_B))) else 0) - (hp_B((x - (L_B + F_B + n_B)), (y - (L_B + F_B + n_B))) if L_B + F_B + n_B <= x and (x < L_B + F_B + n_B + (M_B) and (L_B + F_B + n_B <= y and y < L_B + F_B + n_B + (M_B))) else 0) + 2 * (La_B((x - (0)), (y - (L_B + F_B + n_B))) if 0 <= x and (x < 0 + (L_B + F_B + n_B + M_B) and (L_B + F_B + n_B <= y and y < L_B + F_B + n_B + (M_B))) else 0) - 2 * (SL_B((x - (0)), (y - (L_B + F_B))) if 0 <= x and (x < 0 + (L_B + F_B + n_B + M_B) and (L_B + F_B <= y and y < L_B + F_B + (n_B))) else 0) - 1 / al_B * (RW_B(x, y) + sum(df_B(y, i) * RW_B(x, i) - cf_B(y, i) * RJ_B(x, i) for i in range(n_B)))
assert psd(L_B + F_B + n_B + M_B, lambda x, y: MM_B(x, y))
def Yd_B(p: Nat, q: Nat, a: Nat) -> Real: ...
def Z0d_B(x: Nat, y: Nat) -> Real: ...
def Z1d_B(x: Nat, y: Nat) -> Real: ...
def ZX_B(p: Nat, q: Nat) -> Real: ...
def zz_B(p: Nat, q: Nat) -> Real: ...
def scl_B(i: Nat) -> Real: ...
def ny_B(p: Nat, q: Nat) -> Nat: ...
def Yi_B(p: Nat, q: Nat, a: Nat) -> Nat: ...
def nym_B() -> Nat: ...
@table(M_B, M_B, nym_B())
def Yv_B(p: Nat, q: Nat, a: Nat) -> Real:
    return Yd_B(p, q, a) * scl_B(0)
def Z0_B(p: Nat, q: Nat, r: Nat, s: Nat) -> Real:
    return Z0d_B(max(p * M_B + q, r * M_B + s), min(p * M_B + q, r * M_B + s)) * scl_B(1)
def Z1_B(p: Nat, q: Nat, r: Nat, s: Nat) -> Real:
    return Z1d_B(max(p * M_B + q, r * M_B + s), min(p * M_B + q, r * M_B + s)) * scl_B(2)
assert psd(M_B, lambda p, q: ZX_B(p, q))
assert psd(M_B * M_B, lambda x, y: Z0_B(x // M_B, x % M_B, y // M_B, y % M_B))
assert psd(M_B * M_B, lambda x, y: Z1_B(x // M_B, x % M_B, y // M_B, y % M_B))
@table(L_B, L_B, 5)
def PP_B(i: Nat, k: Nat, c: Nat) -> Real:
    return (G_B(i, 3) * G_B(k, 3) / (G_B(i, 3) + G_B(k, 3)) if c == 3 else ((G_B(k, 3) * G_B(i, c) + G_B(i, 3) * G_B(k, c)) / (G_B(i, 3) + G_B(k, 3)) if c < 3 else G_B(i, 4) * G_B(k, 4) * NNf(G_B(i, 3) + G_B(k, 3), ((G_B(i, 0) - G_B(k, 0)) ** 2 + (G_B(i, 1) - G_B(k, 1)) ** 2 + (G_B(i, 2) - G_B(k, 2)) ** 2))))
def qd_B(i: Nat, k: Nat, j: Nat, l: Nat) -> Real:
    return (PP_B(i, k, 4) * PP_B(j, l, 4) * qff(PP_B(i, k, 3) + PP_B(j, l, 3), ((PP_B(i, k, 0) - PP_B(j, l, 0)) ** 2 + (PP_B(i, k, 1) - PP_B(j, l, 1)) ** 2 + (PP_B(i, k, 2) - PP_B(j, l, 2)) ** 2)))
@table(n_B, n_B, n_B, n_B)
def Q0_B(i: Nat, k: Nat, j: Nat, l: Nat) -> Real:
    return qd_B(i, k, j, l) if k <= i and (l <= j and j <= i) else 0
def Q1_B(i: Nat, k: Nat, j: Nat, l: Nat) -> Real:
    return Q0_B(i, k, j, l) if j <= i else Q0_B(j, l, i, k)
def Q2_B(i: Nat, k: Nat, j: Nat, l: Nat) -> Real:
    return Q1_B(max(i, k), min(i, k), max(j, l), min(j, l))
@table(L_B, n_B, n_B)
def Q3_B(k: Nat, i: Nat, j: Nat) -> Real:
    return qd_B(i, k, j, k) if i <= j else 0
def Q4_B(k: Nat, i: Nat, j: Nat) -> Real:
    return Q3_B(k, min(i, j), max(i, j))
@table(L_B, L_B)
def Q5_B(i: Nat, k: Nat) -> Real:
    return qd_B(i, k, i, k)
def qi_B(i: Nat, k: Nat, j: Nat, l: Nat) -> Real:
    return (Q5_B(i, k) if k == l else Q4_B(i, k, l)) if i == j else (Q4_B(k, i, j) if k == l else Q2_B(i, k, j, l))
def T0_B(m: Nat, i: Nat, j: Nat) -> Real:
    return sum((sum(xi_B(m, k, l) * qi_B(i, k, j, l) for l in range(n_B)) if k < n_B else xi_B(m, k, k) * qi_B(i, k, j, k)) for k in range(L_B))
@table(n_B, n_B, nm_B)
def T1_B(i: Nat, j: Nat, m: Nat) -> Real:
    return T0_B(m, i, j)
@table(L_B, nm_B)
def T2_B(i: Nat, m: Nat) -> Real:
    return T0_B(m, i, i)
def TM_B(m: Nat, i: Nat, j: Nat) -> Real:
    return T2_B(i, m) if i == j else T1_B(i, j, m)
@table(n_B, n_B, n_B, M_B)
def U1_B(i: Nat, k: Nat, j: Nat, d: Nat) -> Real:
    return sum(C_B(d, l) * qi_B(i, k, j, l) for l in range(n_B)) if i <= k else 0
@table(n_B, n_B, M_B, M_B)
def U2_B(i: Nat, k: Nat, b: Nat, d: Nat) -> Real:
    return sum(C_B(b, j) * U1_B(i, k, j, d) for j in range(n_B)) if i <= k else 0
@table(M_B, M_B, n_B, M_B)
def U3_B(b: Nat, d: Nat, i: Nat, c: Nat) -> Real:
    return sum(C_B(c, k) * U2_B(min(i, k), max(i, k), b, d) for k in range(n_B))
def QO_B(a: Nat, c: Nat, b: Nat, d: Nat) -> Real:
    return sum(C_B(a, i) * U3_B(b, d, i, c) for i in range(n_B))
@table(nm_B, M_B, n_B)
def TC_B(m: Nat, q: Nat, a: Nat) -> Real:
    return sum(C_B(q, b) * TM_B(m, a, b) for b in range(n_B))
@table(M_B * M_B + nm_B, M_B * M_B + nm_B)
def QB_B(x: Nat, y: Nat) -> Real:
    return (QO_B(x // M_B, y // M_B, x % M_B, y % M_B) if y < M_B * M_B else sum(C_B(x // M_B, a) * TC_B(y - M_B * M_B, x % M_B, a) for a in range(n_B))) if x < M_B * M_B else (sum(C_B(y // M_B, a) * TC_B(x - M_B * M_B, y % M_B, a) for a in range(n_B)) if y < M_B * M_B else sum((sum(xi_B(x - M_B * M_B, k, l) * TM_B(y - M_B * M_B, k, l) for l in range(n_B)) if k < n_B else xi_B(x - M_B * M_B, k, k) * TM_B(y - M_B * M_B, k, k)) for k in range(L_B)))
@table(M_B, M_B, M_B * M_B + nm_B)
def YQ_B(r: Nat, s: Nat, x: Nat) -> Real:
    return sum(Yv_B(r, s, a) * QB_B(x, Yi_B(r, s, a) % (M_B * M_B)) for a in range(ny_B(r, s))) + sum(Ph_B(m, r, s) * QB_B(x, M_B * M_B + m) for m in range(nm_B))
def YY_B(p: Nat, q: Nat, r: Nat, s: Nat) -> Real:
    return sum(Yv_B(p, q, a) * YQ_B(r, s, Yi_B(p, q, a) % (M_B * M_B)) for a in range(ny_B(p, q))) + sum(Ph_B(m, p, q) * YQ_B(r, s, M_B * M_B + m) for m in range(nm_B))
@table(nm_B, M_B, L_B)
def XO_B(m: Nat, s: Nat, k: Nat) -> Real:
    return (sum(xi_B(m, k, l) * O_B(l, s) for l in range(n_B)) if k < n_B else xi_B(m, k, k) * O_B(k, s))
@table(M_B, M_B, nm_B)
def Bp_B(r: Nat, s: Nat, m: Nat) -> Real:
    return sum(O_B(k, r) * XO_B(m, s, k) for k in range(L_B))
def Y_B(p: Nat, q: Nat, r: Nat, s: Nat) -> Real:
    w = r * M_B + s
    return sum(Yv_B(p, q, a) if Yi_B(p, q, a) % (M_B * M_B) == w else 0 for a in range(ny_B(p, q))) + sum(Ph_B(m, p, q) * Bp_B(r, s, m) for m in range(nm_B))
@table(L_B, M_B)
def SO_B(l: Nat, p: Nat) -> Real:
    return IP_B(p, l) + sum(O_B(l, q) * SS_B(p, q) for q in range(M_B))
@table(L_B, L_B)
def Sw_B(k: Nat, l: Nat) -> Real:
    return (Ov_B(k, l) + sum(O_B(l, p) * IP_B(p, k) for p in range(M_B)) + sum(O_B(k, p) * SO_B(l, p) for p in range(M_B))) / 4
@table(nm_B, L_B, L_B)
def XW_B(a: Nat, k: Nat, l: Nat) -> Real:
    return (sum(xi_B(a, k, j) * Sw_B(j, l) for j in range(n_B)) if k < n_B else xi_B(a, k, k) * Sw_B(k, l))
@table(nm_B, nm_B)
def DI_B(a: Nat, b: Nat) -> Real:
    return sum(XW_B(a, k, l) * GX_B(b, k, l) for k in range(L_B) for l in range(L_B))
@table(M_B, M_B, nm_B)
def DP_B(r: Nat, s: Nat, a: Nat) -> Real:
    return sum(Ph_B(b, r, s) * DI_B(a, b) for b in range(nm_B))
def KK_B(p: Nat, q: Nat, r: Nat, s: Nat) -> Real:
    return Y_B(p, q, r, s) - YY_B(p, q, r, s) / 2 - sum(Ph_B(a, p, q) * DP_B(r, s, a) for a in range(nm_B))
@table(M_B, M_B, S_B)
def AW_B(r: Nat, s: Nat, a: Nat) -> Real:
    return sum(A_B(b, r, s) * W_B(a, b) for b in range(S_B))
@table(M_B, M_B, M_B, M_B)
def Zt_B(p: Nat, q: Nat, r: Nat, s: Nat) -> Real:
    return Z0_B(p, q, r, s) + zz_B(p, q) * zz_B(r, s) + sum(A_B(a, p, q) * AW_B(r, s, a) for a in range(S_B)) / 2
@table(M_B, M_B, M_B, M_B)
def ZP_B(a: Nat, b: Nat, c: Nat, d: Nat) -> Real:
    return KK_B(a, b, c, d) - Zt_B(c, a, b, d) + Z1_B(c, a, b, d) / 2 + Z1_B(d, a, b, c) + ZX_B(a, c) * dlf(b, d)
assert psd(M_B * M_B, lambda x, y: ZP_B(x // M_B, x % M_B, y // M_B, y % M_B) + ZP_B(x % M_B, x // M_B, y % M_B, y // M_B))
@table(M_B, M_B)
def Z2_B(q: Nat, s: Nat) -> Real:
    return hh_B(q, s) - 2 * z0_B * zz_B(q, s) - 10 * ZX_B(q, s) - sum(SS_B(p, r) * (Zt_B(p, q, r, s) + 3 / 2 * Z1_B(p, q, r, s)) for p in range(M_B) for r in range(M_B))
assert psd(M_B, lambda q, s: Z2_B(q, s))
def bxN_B(e: Nat, k: Nat) -> Nat: ...
def bxI_B(e: Nat) -> Nat: ...
def bxS_B(e: Nat, m: Nat, j: Nat) -> Nat: ...
def bxR_B(e: Nat, m: Nat, j: Nat) -> Nat: ...
def bxx_B(e: Nat, k: Nat, i: Nat) -> Real: ...
assert J0_B <= JN and sz_B(8) <= F0_B + (S_B + J0_B)
def bxQ_B(e: Nat) -> Nat:
    return sz_B(8) if e == 0 else 0
def bxP_B(e: Nat) -> Nat:
    return F0_B + (S_B + J0_B) - sz_B(8) if e == 0 else F_B
def bxK_B(e: Nat) -> Real:
    return kap_B if e == 0 else ek_B - al_B
def bxG_B(e: Nat, j: Nat, k: Nat) -> Real:
    return G_B(L_B + j, k if k < 4 else 4) if e == 1 or j < F0_B else VL_B(j - F0_B, k if k < 4 else 4)
def bxc_B(e: Nat, j: Nat) -> Real:
    return G_B(L_B + j, 3) if e == 1 else -real(1) if j < F0_B else -cs_B(j - F0_B) if j - F0_B < S_B else 1
def bxw_B(e: Nat, k: Nat, j: Nat) -> Real:
    return 131072 * (-real(1) if j < bxQ_B(e) else 1) * bxc_B(e, j) * bxG_B(e, j, 4) * NNf(bxG_B(e, j, 3), 0) if k == 0 else 131072
def bxt_B(e: Nat, k: Nat, i: Nat, j: Nat) -> Nat:
    s = bxG_B(e, j, 3)
    u = bxG_B(e, j, k)
    a = bxx_B(e, k, i) - u
    b = bxx_B(e, k, i - 1) - u
    c = bxx_B(e, k, i + 1 if i < bxN_B(e, k) else i) - u
    return (0 if i == 0 or i == bxN_B(e, k) else flo(26, bxw_B(e, k, j) * min(dnbf(s, a, b), dnbf(s, a, c)) - 0.001)) if j < bxQ_B(e) else flo(26, bxw_B(e, k, j) * max(upbf(s, a, b), upbf(s, a, c)) + 1.001)
@table(2, 3, sz_B(9), F_B + S_B + J_B)
def bxT_B(e: Nat, k: Nat, i: Nat, j: Nat) -> Nat:
    return bxt_B(e, k, i, j) if i <= bxN_B(e, k) and j < bxQ_B(e) + bxP_B(e) else 0
assert all(0 < bxN_B(e, k) and all(0 <= bxw_B(e, k, j) and (bxx_B(e, k, 0) <= bxG_B(e, j, k) and (bxG_B(e, j, k) <= bxx_B(e, k, bxN_B(e, k)) and ((bxQ_B(e) <= j or (bxT_B(e, k, 0, j) == 0 and (bxT_B(e, k, bxN_B(e, k), j) == 0 and all( bxT_B(e, k, i, j) <= bxw_B(e, k, j) * dnbf(bxG_B(e, j, 3), bxx_B(e, k, i) - bxG_B(e, j, k), bxx_B(e, k, i + 1) - bxG_B(e, j, k)) and bxT_B(e, k, i + 1, j) <= bxw_B(e, k, j) * dnbf(bxG_B(e, j, 3), bxx_B(e, k, i + 1) - bxG_B(e, j, k), bxx_B(e, k, i) - bxG_B(e, j, k)) for i in range(bxN_B(e, k)))))) and (j < bxQ_B(e) or all( bxw_B(e, k, j) * upbf(bxG_B(e, j, 3), bxx_B(e, k, i) - bxG_B(e, j, k), bxx_B(e, k, i + 1) - bxG_B(e, j, k)) <= bxT_B(e, k, i, j) and bxw_B(e, k, j) * upbf(bxG_B(e, j, 3), bxx_B(e, k, i + 1) - bxG_B(e, j, k), bxx_B(e, k, i) - bxG_B(e, j, k)) <= bxT_B(e, k, i + 1, j) for i in range(bxN_B(e, k))))))) for j in range(bxQ_B(e) + bxP_B(e))) for e in range(2) for k in range(3))
assert all(bxI_B(e) <= real(131072)**3 * bxK_B(e) for e in range(2))
assert all(bxS_B(e, m, j) < bxQ_B(e) and (bxS_B(e, m, bxS_B(e, m, j)) == j and all(bxT_B(e, k, i, j) == bxT_B(e, k, bxN_B(e, k) - i if k == m else i, bxS_B(e, m, j)) for k in range(3) for i in range(bxN_B(e, k) + 1))) for e in range(2) for m in range(2) for j in range(bxQ_B(e)))
assert all(bxR_B(e, m, j) < bxP_B(e) and (bxR_B(e, m, bxR_B(e, m, j)) == j and all(bxT_B(e, k, i, bxQ_B(e) + j) == bxT_B(e, k, bxN_B(e, k) - i if k == m else i, bxQ_B(e) + bxR_B(e, m, j)) for k in range(3) for i in range(bxN_B(e, k) + 1))) for e in range(2) for m in range(2) for j in range(bxP_B(e)))
bxA_B = bxN_B(0, 0) // 2 + 1
bxB_B = bxN_B(0, 1) // 2 + 1
bxW_B = F_B + S_B + J_B
@table(2 * bxA_B * bxB_B * bxW_B)
def bxX_B(i: Nat) -> Nat:
    return bxT_B(i // (bxA_B * bxB_B * bxW_B), 0, i // (bxB_B * bxW_B) % bxA_B, i % bxW_B) * bxT_B(i // (bxA_B * bxB_B * bxW_B), 1, i // bxW_B % bxB_B, i % bxW_B)
@table(2 * sz_B(9) * bxW_B)
def bxZ_B(i: Nat) -> Nat:
    return bxT_B(i // (sz_B(9) * bxW_B), 2, i // bxW_B % sz_B(9), i % bxW_B)
def bxU_B(e: Nat, a: Nat, b: Nat) -> Nat:
    return ((e * bxA_B + a) * bxB_B + b) * bxW_B
def bxV_B(e: Nat, d: Nat) -> Nat:
    return (e * sz_B(9) + d) * bxW_B
def bxD_B(a: Nat, b: Nat, m: Nat) -> Nat:
    return sum(bxX_B(a + j) * bxZ_B(b + j) for j in range(m))
assert all(bxX_B(bxU_B(e, a, b) + j) == bxT_B(e, 0, a, j) * bxT_B(e, 1, b, j) for e in range(2) for a in range(bxN_B(e, 0) // 2 + 1) for b in range(bxN_B(e, 1) // 2 + 1) for j in range(bxQ_B(e) + bxP_B(e)))
assert all(bxZ_B(bxV_B(e, d) + j) == bxT_B(e, 2, d, j) for e in range(2) for d in range(bxN_B(e, 2) + 1) for j in range(bxQ_B(e) + bxP_B(e)))
assert all(bxD_B(bxU_B(e, a, b) + bxQ_B(e), bxV_B(e, d) + bxQ_B(e), bxP_B(e)) <= bxI_B(e) + bxD_B(bxU_B(e, a, b), bxV_B(e, d), bxQ_B(e)) for e in range(2) for a in range(bxN_B(e, 0) // 2 + 1) for b in range(bxN_B(e, 1) // 2 + 1) for d in range(bxN_B(e, 2) + 1))
EL_B = vnf(tt_B) - 11 * (sum(C0n(a) for a in range(5)) + kap_B + sum(wc(j) for j in range(nw)) / 2) - 55 * E1n - sum(cs_B(a) * sum(cs_B(b) * W_B(a, b) for b in range(S_B)) for a in range(S_B)) / 2 - z0_B**2
assert all(cm_B(a) < nw for a in range(S_B))
assert all(0 < G_B(L_B + k, 4) for k in range(F_B))
tq = 0.463535
assert sz_A(7) == 40000 and (UU < EL_A and (tt_A < tq and (UU < 0 and -UU * (tq - tt_A)**2 < (EL_A - UU) * tt_A**2)))
```

The certificate's arrays, by value or by size: nqd = 12; q0d = 454.55909219276936; qc: 12; qsd: 12; psz = [95, 520863, 7, 483621]; lab: 95; ncc: 95; nsd: 95; C0n = [0.015, 0.009000000000000001, 0.003, 0.003, 0.003]; epn = [1.5e-06, 9e-07, 1e-06, 1e-06, 1e-06]; wc: 7; wsd: 7; ppar = [0.0022, -30.05, 8e-05, 1e-07, 6e-05]; usz = [83, 40, 800, 3486]; uo: 800 × 11; ugp: 40; upa: 3486; upB: 3486; upx: 83 × 83; ugr: 83 × 5; uC0: 40 × 83; uc: 800; UUd = -33.90178310915601; sz_A = [70, 373, 680, 26, 53, 68, 18, 40000, 733, 471]; cm_A: 53; par_A = [0.30329308147144474, 0.5956028342693279, 0.85, 5.701482161210438]; gr_A: 1053 × 5; od_A: 53 × 3; cs_A: 53; C_A: 26 × 70; Ad_A: 53 × 26 × 26; Pd_A: 18 × 26 × 26; xd_A: 18 × 70 × 70; xe_A: 18 × 373; sgd_A = [0, 0, 0, 0, 1, 1, 0, 0, 0, 1, 1, 0, 1, 1, 1, 1, 1, 1]; Gd_A: 373 × 373; O_A: 373 × 26; La_A: 1176 × 26; cf_A: 1176 × 70; hp_A: 26 × 26; hh_A: 26 × 26; bxN_A = [[354, 296, 470], [232, 194, 307]]; bxx_A: 2 × 3 × 471; bxI_A = [682955302097624, 910524182443418]; Yd_A: 26 × 26 × 276; Yi_A: 26 × 26 × 276; ny_A: 26 × 26; nym_A = 276; scl_A = [2e-06, 5e-09, 5e-09]; ZX_A: 26 × 26; zz_A: 26 × 26; Z0d_A: 676 × 676; Z1d_A: 676 × 676; sG_A: 4 × 11440; sV_A: 4 × 148; sP_A: 4 × 4860; bxS_A: 2 × 2 × 801; bxR_A: 2 × 2 × 801; sz_B = [70, 373, 680, 26, 53, 68, 18, 40000, 733, 471]; cm_B: 53; par_B = [0.30329308147144474, 0.5956028342693279, 0.85, 5.701482161210438]; gr_B: 1053 × 5; od_B: 53 × 3; cs_B: 53; C_B: 26 × 70; Ad_B: 53 × 26 × 26; Pd_B: 18 × 26 × 26; xd_B: 18 × 70 × 70; xe_B: 18 × 373; sgd_B = [0, 0, 0, 0, 1, 1, 0, 0, 0, 1, 1, 0, 1, 1, 1, 1, 1, 1]; Gd_B: 373 × 373; O_B: 373 × 26; La_B: 1176 × 26; cf_B: 1176 × 70; hp_B: 26 × 26; hh_B: 26 × 26; bxN_B = [[354, 296, 470], [232, 194, 307]]; bxx_B: 2 × 3 × 471; bxI_B = [682955302097624, 910524182443418]; Yd_B: 26 × 26 × 276; ….

## Proof

Comments that start with `-->` or `/->` are Lean's own output: what is new in the first goal and its hypotheses before the next tactic, apart from very long entries. In them, … is a subterm that hasn't changed since that goal or hypothesis was last shown.

```lean
-- ===== part I0 =====
noncomputable section
open MeasureTheory
namespace Q
def En (t : ℝ) : Set ℝ := (molecule 11 6 (dilated t nuclei)).energy '' {ψ | (molecule 11 6 (dilated t nuclei)).IsState ψ}
def LB (t L : ℝ) : Prop := ∀ e ∈ En t, L ≤ e
def Scal : Prop := ∀ t > 0, ∀ e ∈ En t, ∃ a b : ℝ, e = a / t^2 + b / t ∧ ∀ s > 0, a / s^2 + b / s ∈ En s
lemma lb_ab {a b s L : ℝ} (hs : 0 < s) : L ≤ a / s^2 + b / s ↔ L * s^2 ≤ a + b * s := by
  rw [show a / s^2 + b / s = (a + b*s)/s^2 by field_simp, le_div_iff₀ (by positivity)]
theorem interp (hs : Scal) {p q Lp Lq U : ℝ} (hp : 0 < p) (hpq : p < q) (h1 : LB p Lp) (h2 : LB q Lq)
    (h : ∀ t, p ≤ t → t ≤ q → U * t^2 * (q-p) ≤ Lp * p^2 * (q-t) + Lq * q^2 * (t-p)) (t : ℝ) (h3 : p ≤ t) (h4 : t ≤ q) : LB t U := by
  intro e he
  --> e : ℝ;  he : e ∈ En t  ⊢ U ≤ e
  obtain ⟨a, b, rfl, k⟩ := hs t (by linarith) e he
  --> a b : ℝ;  k : ∀ s > 0, a / s ^ 2 + b / s ∈ En s;  he : a / t ^ 2 + b / t ∈ En t
  --> ⊢ U ≤ a / t ^ 2 + b / t
  have k1 := (lb_ab hp).1 (h1 _ (k p hp))
  --> k1 : Lp * p ^ 2 ≤ a + b * p
  have k2 := (lb_ab (hp.trans hpq)).1 (h2 _ (k q (hp.trans hpq)))
  --> k2 : Lq * q ^ 2 ≤ a + b * q
  rw [lb_ab (by linarith)]
  --> ⊢ U * t ^ 2 ≤ a + b * t
  apply le_of_mul_le_mul_right _ (sub_pos.2 hpq)
  --> ⊢ U * t ^ 2 * (q - p) ≤ (a + b * t) * (q - p)
  have := h t h3 h4
  --> this : U * t ^ 2 * (q - p) ≤ Lp * p ^ 2 * (q - t) + Lq * q ^ 2 * (t - p)
  nlinarith [mul_le_mul_of_nonneg_right k1 (sub_nonneg.2 h4), mul_le_mul_of_nonneg_right k2 (sub_nonneg.2 h3)]
lemma upper_mem {a : ℝ} (h : a ∈ {a | ∃ ε > 0, ∀ t ∈ Set.Icc (0.4:ℝ) 2.2, curve t ≤ sInf (curve '' Set.Icc 0.4 2.2) + ε → a ≤ t}) : a ≤ 2.2 := by
  obtain ⟨ε, hε, h⟩ := h
  --> ε : ℝ;  hε : ε > 0;  h : ∀ t ∈ Set.Icc 0.4 2.2, curve t ≤ sInf (curve '' Set.Icc 0.4 2.2) + ε → a ≤ t
  obtain ⟨_, ⟨t, ht, rfl⟩, k⟩ := Real.lt_sInf_add_pos (s := curve '' Set.Icc 0.4 2.2) ⟨_, 1, by norm_num, rfl⟩ hε
  --> t : ℝ;  ht : t ∈ Set.Icc 0.4 2.2;  k : curve t < sInf (curve '' Set.Icc 0.4 2.2) + ε
  exact (h t ht k.le).trans ht.2
theorem upper {b : ℝ} (h : 2.2 < b) : ¬ Claim b := by
  have : quantity ≤ 2.2 := Real.sSup_le (fun a ha => upper_mem ha) (by norm_num)
  unfold Claim; /-> ⊢ ¬b ≤ quantity -/ linarith
theorem triv : Claim 0.4 := le_csSup ⟨2.2, fun a ha => upper_mem ha⟩ ⟨1, one_pos, fun t ht _ => ht.1⟩
theorem final (hs : Scal) (hb : ∃ C, ∀ t, LB t C) {U L p q : ℝ} (hU : ∃ e ∈ En 1, e < U)
    (h0 : ∀ t, 0.4 ≤ t → t ≤ p → LB t U) (h1 : LB p L) (hp : 0.4 ≤ p) (hpq : p < q) (hq : q ≤ 0.8) (U0 : U ≤ 0)
    (h : -U * (q-p)^2 < (L-U) * p^2) : Claim q := by
  obtain ⟨C, hC⟩ := hb
  --> C : ℝ;  hC : ∀ (t : ℝ), LB t C
  obtain ⟨e1, he1, hU⟩ := hU
  --> e1 : ℝ;  he1 : e1 ∈ En 1;  hU : e1 < U
  have ne : ∀ t > 0, (En t).Nonempty := fun t ht => by
    --> t : ℝ;  ht : t > 0  ⊢ (En t).Nonempty
    obtain ⟨a, b, _, k⟩ := hs 1 one_pos e1 he1
    --> a b : ℝ;  left✝ : e1 = a / 1 ^ 2 + b / 1;  k : ∀ s > 0, a / s ^ 2 + b / s ∈ En s
    exact ⟨_, k t ht⟩
  have bd : BddBelow (curve '' Set.Icc 0.4 2.2) := ⟨C, by
    --> ⊢ C ∈ lowerBounds (curve '' Set.Icc 0.4 2.2)
    rintro _ ⟨t, ht, rfl⟩
    --> t : ℝ;  ht : t ∈ Set.Icc 0.4 2.2  ⊢ C ≤ curve t
    exact le_csInf (ne t (by linarith [ht.1])) (hC t)⟩
  apply le_of_forall_lt_imp_le_of_dense
  --> ⊢ ∀ a < q, a ≤ quantity
  intro r hr
  --> r : ℝ;  hr : r < q  ⊢ r ≤ quantity
  apply le_csSup ⟨2.2, fun a ha => upper_mem ha⟩
  --> ⊢ r ∈ {a | ∃ ε > 0, ∀ t ∈ Set.Icc 0.4 2.2, curve t ≤ sInf (curve '' Set.Icc 0.4 2.2) + ε → a ≤ t}
  set E := sInf (curve '' Set.Icc 0.4 2.2)
  --> ⊢ r ∈ {a | ∃ ε > 0, ∀ t ∈ Set.Icc 0.4 2.2, curve t ≤ E + ε → a ≤ t}
  have hE : ∀ t, 0.4 ≤ t → t ≤ 2.2 → LB t E := fun t a b e he =>
    (csInf_le bd ⟨t, ⟨a, b⟩, rfl⟩).trans (csInf_le ⟨C, hC t⟩ he)
  have EU : E < U := (hE 1 (by norm_num) (by norm_num) e1 he1).trans_lt hU
  obtain ⟨δ, hδ, d⟩ : ∃ δ > 0, δ = (L-U) * p^2 + U * (q-p)^2 := ⟨_, by linarith, rfl⟩
  have qr := sub_pos.2 hr
  --> qr : 0 < q - r
  obtain ⟨ε, hε, e2, e3⟩ : ∃ ε > 0, ε ≤ (U-E)/2 ∧ ε ≤ (q-r)*δ/2 :=
    ⟨min _ _, lt_min (by linarith) (by positivity), min_le_left _ _, min_le_right _ _⟩
  refine ⟨ε, hε, fun t ht hc => ?_⟩
  --> t : ℝ;  ht : t ∈ Set.Icc 0.4 2.2;  hc : curve t ≤ E + ε  ⊢ r ≤ t
  have t0 : 0 < t := by linarith [ht.1]
  have p0 : 0 < p := by linarith
  obtain ⟨e, he, k⟩ := Real.lt_sInf_add_pos (ne t t0) hε
  --> e : ℝ;  he : e ∈ En t;  k : e < sInf (En t) + ε
  have k' : e < E + 2*ε := by change e < curve t + ε at k; linarith
  by_contra! tr
  --> tr : t < r  ⊢ False
  rcases le_or_gt t p with tp | tp
  --> tp : t ≤ p
  · linarith [h0 t ht.1 tp e he]
  --> tp : p < t
  obtain ⟨a, b, rfl, m⟩ := hs t t0 e he
  --> a b : ℝ;  m : ∀ s > 0, a / s ^ 2 + b / s ∈ En s;  he : a / t ^ 2 + b / t ∈ En t
  --> k : a / t ^ 2 + b / t < sInf (En t) + ε;  k' : a / t ^ 2 + b / t < E + 2 * ε
  have k1 := (lb_ab p0).1 (h1 _ (m p p0))
  --> k1 : L * p ^ 2 ≤ a + b * p
  have k2 := (lb_ab (p0.trans hpq)).1 (hE q (by linarith) (by linarith) _ (m q (p0.trans hpq)))
  --> k2 : E * q ^ 2 ≤ a + b * q
  have k3 := not_le.1 (mt (lb_ab t0).2 (not_le.2 k'))
  --> k3 : a + b * t < (E + 2 * ε) * t ^ 2
  have qp := sub_pos.2 hpq
  --> qp : 0 < q - p
  have qt : 0 ≤ q - t := by linarith
  have a1 : δ ≤ (L-E)*p^2 + E*((t-p)*(q-p)) := by
    have : (q-p)^2 ≤ p^2 := by nlinarith
    linarith [mul_le_mul_of_nonneg_left this (sub_pos.2 EU).le, mul_nonneg (mul_nonneg qt qp.le) (show 0 ≤ -E by linarith)]
  have a2 : (q-r)*δ ≤ (q-t)*((L-E)*p^2 + E*((t-p)*(q-p))) := by gcongr
  have a3 : t^2*(q-p) ≤ 1^2*1 := by gcongr <;> linarith
  linarith [mul_le_mul_of_nonneg_right k1 qt, mul_le_mul_of_nonneg_right k2 (sub_pos.2 tp).le,
    mul_lt_mul_of_pos_right k3 qp, mul_le_mul_of_nonneg_left a3 hε.le]
end Q
end

-- ===== part C1 =====
noncomputable section
open MeasureTheory Real Filter Topology
namespace Q
section
variable {α β : Type*} [MeasurableSpace α] [MeasurableSpace β] {μ : Measure α} {ν : Measure β} {f g : α → ℝ} {a b : ℝ}
def HI (μ : Measure α) (f : α → ℝ) (v : ℝ) : Prop := Integrable f μ ∧ ∫ x, f x ∂μ = v
lemma HI.add (h : HI μ f a) (k : HI μ g b) : HI μ (fun x => f x + g x) (a+b) := by
  exact ⟨h.1.add k.1, by rw [integral_add h.1 k.1, h.2, k.2]⟩
lemma HI.sub (h : HI μ f a) (k : HI μ g b) : HI μ (fun x => f x - g x) (a-b) := by
  exact ⟨h.1.sub k.1, by rw [integral_sub h.1 k.1, h.2, k.2]⟩
lemma HI.mul (h : HI μ f a) (c : ℝ) : HI μ (fun x => c * f x) (c*a) := by
  exact ⟨h.1.const_mul c, by rw [integral_const_mul, h.2]⟩
lemma HI.cg (h : HI μ f a) (k : ∀ x, f x = g x) (e : a = b) : HI μ g b := by
  rwa [← funext k, ← e]
lemma HI.sum {ι : Type*} (s : Finset ι) {f : ι → α → ℝ} {a : ι → ℝ} (h : ∀ i ∈ s, HI μ (f i) (a i)) :
    HI μ (fun x => ∑ i ∈ s, f i x) (∑ i ∈ s, a i) := …  -- left out, as it's much like another proof
lemma HI.le (h : HI μ f a) (k : HI μ g b) (e : ∀ x, f x ≤ g x) : a ≤ b := by
  rw [← h.2, ← k.2]; exact integral_mono h.1 k.1 e
lemma HI.prod [SFinite μ] [SFinite ν] {F : α × β → ℝ} (m : Measurable F) (p : ∀ x, 0 ≤ F x)
    (h : ∀ᵐ x ∂μ, HI ν (fun y => F (x,y)) (f x)) (k : HI μ f a) : HI (μ.prod ν) F a := by
  have i : Integrable F (μ.prod ν) := (integrable_prod_iff m.aestronglyMeasurable).2
    ⟨h.mono fun x hx => hx.1, k.1.congr (h.mono fun x hx => by simp only [Real.norm_of_nonneg (p _), hx.2])⟩
  exact ⟨i, by rw [integral_prod _ i, ← k.2]; /-> ⊢ ∫ (x : α), ∫ (y : β), F (x, y) ∂ν ∂μ = ∫ (x : α), f x ∂μ -/ exact integral_congr_ae (h.mono fun x hx => hx.2)⟩
end
def d2 (a b : Space) : ℝ := (a 0 - b 0)^2 + (a 1 - b 1)^2 + (a 2 - b 2)^2
lemma d2_eq (a b : Space) : d2 a b = ‖a - b‖^2 := by
  simp [d2, EuclideanSpace.norm_sq_eq, Fin.sum_univ_three]
lemma d2_comm (a b : Space) : d2 a b = d2 b a := by unfold d2; ring
lemma d2_nn (a b : Space) : 0 ≤ d2 a b := by unfold d2; positivity
def NN (s d : ℝ) : ℝ := exp (-d / s) / (π * s * √(π * s))
lemma NN_nn (s d : ℝ) : 0 ≤ NN s d := by
  unfold NN
  --> ⊢ 0 ≤ rexp (-d / s) / (π * s * √(π * s))
  rcases le_total 0 s with h | h
  --> h : 0 ≤ s
  · positivity
  --> h : s ≤ 0
  · simp [sqrt_eq_zero_of_nonpos (mul_nonpos_of_nonneg_of_nonpos pi_pos.le h)]
lemma NN_int {s : ℝ} (h : 0 < s) (c : Space) : HI volume (fun x => NN s (d2 x c)) 1 := by
  have : ∫ x, NN s (d2 x c) = 1 := by
    simp only [d2_eq]
    --> ⊢ ∫ (x : Space), NN s (‖x - c‖ ^ 2) = 1
    rw [integral_sub_right_eq_self (fun x : Space => NN s (‖x‖^2))]
    --> ⊢ ∫ (x : Space), NN s (‖x‖ ^ 2) ∂volume = 1
    have := GaussianFourier.integral_rexp_neg_mul_sq_norm (V := Space) (inv_pos.2 h)
    --> this : ∫ (v : Space), rexp (-s⁻¹ * ‖v‖ ^ 2) = (π / s⁻¹) ^ (↑(Module.finrank ℝ Space) / 2)
    simp only [NN, integral_div, show ∀ d, -d/s = -s⁻¹*d from fun d => by ring, this]
    --> ⊢ (π / s⁻¹) ^ (↑(Module.finrank ℝ Space) / 2) / (π * s * √(π * s)) = 1
    rw [show ((Module.finrank ℝ Space : ℝ)/2) = 1 + 1/2 by norm_num, div_inv_eq_mul,
      rpow_add (by positivity), rpow_one, ← sqrt_eq_rpow, div_self (by positivity)]
  exact ⟨integrable_of_integral_eq_one this, this⟩
structure Ga where (s : ℝ) (z : Space) (m : ℝ) (hs : 0 < s)
def Ga.f (g : Ga) (x : Space) : ℝ := g.m * NN g.s (d2 x g.z)
def ov (g h : Ga) : ℝ := g.m * h.m * NN (g.s + h.s) (d2 g.z h.z)
def Ga.mul (g h : Ga) : Ga := ⟨g.s * h.s / (g.s + h.s), WithLp.toLp 2 fun k => (h.s * g.z k + g.s * h.z k) / (g.s + h.s), ov g h,
  div_pos (mul_pos g.hs h.hs) (add_pos g.hs h.hs)⟩
lemma Ga.mul_f (g h : Ga) (x : Space) : g.f x * h.f x = (g.mul h).f x := by
  have a := g.hs; have b := h.hs
  --> a : 0 < g.s;  b : 0 < h.s
  have e : exp (-d2 x g.z / g.s) * exp (-d2 x h.z / h.s) = exp (-d2 g.z h.z / (g.s+h.s)) * exp (-d2 x (g.mul h).z / (g.mul h).s) := by
    rw [← exp_add, ← exp_add]; congr 1; simp only [d2, Ga.mul]; field_simp; ring
  have p : (π * g.s) * (π * h.s) = (π * (g.s+h.s)) * (π * (g.mul h).s) := by simp only [Ga.mul]; /-> ⊢ π * g.s * (π * h.s) = π * (g.s + h.s) * (π * (g.s * h.s / (g.s + h.s))) -/ field_simp
  have : NN g.s (d2 x g.z) * NN h.s (d2 x h.z) = NN (g.s + h.s) (d2 g.z h.z) * NN (g.mul h).s (d2 x (g.mul h).z) := by
    unfold NN
    --> ⊢ rexp (-d2 x g.z / g.s) / (π * g.s * √(π * g.s)) * (rexp (-d2 x h.z / h.s) / (π * h.s * √(π * h.s))) = rexp (-d2 g.z h.z / (g.s + h.s)) / (π * (g.s + h.s) * √(π * (g.s + h.s))) * (rexp (-d2 x (g.mul h).z / (g.mul h).s) / (π * (g.mul h).s * √(π * (g.mul h).s)))
    rw [div_mul_div_comm, div_mul_div_comm, e, mul_mul_mul_comm (π * g.s), mul_mul_mul_comm (π * (g.s+h.s)), ← sqrt_mul (by positivity), ← sqrt_mul (by positivity), p]
  unfold Ga.f; rw [show (g.mul h).m = ov g h from rfl, ov]; /-> ⊢ g.m * NN g.s (d2 x g.z) * (h.m * NN h.s (d2 x h.z)) = g.m * h.m * NN (g.s + h.s) (d2 g.z h.z) * NN (g.mul h).s (d2 x (g.mul h).z) -/ linear_combination g.m * h.m * this
lemma Ga.int (g : Ga) : HI volume g.f g.m := by
  exact ((NN_int g.hs g.z).mul g.m).cg (fun _ => rfl) (mul_one _)
lemma ov_int (g h : Ga) : HI volume (fun x => g.f x * h.f x) (ov g h) := by
  simp only [Ga.mul_f]; /-> ⊢ HI volume (fun x => (g.mul h).f x) (ov g h) -/ exact (g.mul h).int
lemma NN_conv {s t : ℝ} (hs : 0 < s) (ht : 0 < t) (a b : Space) :
    HI volume (fun x => NN s (d2 x a) * NN t (d2 x b)) (NN (s+t) (d2 a b)) := by
  simpa only [Ga.f, ov, one_mul] using ov_int ⟨s,a,1,hs⟩ ⟨t,b,1,ht⟩
def CC (s d : ℝ) : ℝ := π * ∫ σ in Set.Ioi 0, NN (s + σ) d
lemma CC_nn (s d : ℝ) : 0 ≤ CC s d := by exact mul_nonneg pi_pos.le (integral_nonneg fun _ => NN_nn _ _)
lemma CC_aux {s : ℝ} (hs : 0 < s) (d : ℝ) :
    HI (volume.restrict (Set.Ioi 0)) (fun σ => NN (s+σ) d) (0 - -2/(π*√π) * ∫ u in 0..(√(s+0))⁻¹, exp (-d*u^2)) := by
  have c : Continuous fun u : ℝ => exp (-d*u^2) := by fun_prop
  have D := fun x => (c.integral_hasStrictDerivAt 0 x).hasDerivAt
  --> D : ∀ (x : ℝ), HasDerivAt (fun u => ∫ (x : ℝ) in 0..u, rexp (-d * x ^ 2)) (rexp (-d * x ^ 2)) x
  have h : ∀ σ ∈ Set.Ici (0:ℝ), HasDerivAt (fun σ => -2/(π*√π) * ∫ u in 0..(√(s+σ))⁻¹, exp (-d*u^2)) (NN (s+σ) d) σ := by
    intro σ (h : 0 ≤ σ)
    --> σ : ℝ;  h : 0 ≤ σ
    have p : 0 < s + σ := by positivity
    refine (((D _).comp σ ((((hasDerivAt_id' σ).const_add s).sqrt p.ne').fun_inv (by positivity))).const_mul (-2/(π*√π))).congr_deriv ?_
    --> ⊢ -2 / (π * √π) * (rexp (-d * (√(s + σ))⁻¹ ^ 2) * (-(1 / (2 * √(s + σ))) / √(s + σ) ^ 2)) = NN (s + σ) d
    rw [NN, inv_pow, sq_sqrt p.le, sqrt_mul pi_pos.le]; /-> ⊢ -2 / (π * √π) * (rexp (-d * (s + σ)⁻¹) * (-(1 / (2 * √(s + σ))) / (s + σ))) = rexp (-d / (s + σ)) / (π * (s + σ) * (√π * √(s + σ))) -/ field_simp
  have t : Tendsto (fun σ => -2/(π*√π) * ∫ u in 0..(√(s+σ))⁻¹, exp (-d*u^2)) atTop (𝓝 0) := by
    simpa using ((D 0).continuousAt.tendsto.comp (tendsto_inv_atTop_zero.comp (tendsto_sqrt_atTop.comp (tendsto_atTop_add_const_left _ s tendsto_id)))).const_mul (-2/(π*√π))
  exact ⟨integrableOn_Ioi_deriv_of_nonneg' h (fun _ _ => NN_nn _ _) t, integral_Ioi_of_hasDerivAt_of_nonneg' h (fun _ _ => NN_nn _ _) t⟩
lemma CC_gen {s c : ℝ} (hs : 0 < s) (hc : 0 < c) (d : ℝ) : CC s d = 2/(√π * √c) * ∫ t in 0..√(c/s), exp (-(d/c)*t^2) := by
  have := intervalIntegral.integral_comp_div (a := 0) (b := √(c/s)) (fun u => exp (-d*u^2)) (sqrt_pos.2 hc).ne'
  --> this : ∫ (x : ℝ) in 0..√(c / s), rexp (-d * (x / √c) ^ 2) = √c • ∫ (x : ℝ) in 0 / √c..√(c / s) / √c, rexp (-d * x ^ 2)
  simp only [show ∀ x, -d * (x/√c)^2 = -(d/c)*x^2 from fun x => by rw [div_pow, sq_sqrt hc.le]; ring] at this
  --> this : ∫ (x : ℝ) in 0..√(c / s), rexp (-(d / c) * x ^ 2) = √c • ∫ (x : ℝ) in 0 / √c..√(c / s) / √c, rexp (-d * x ^ 2)
  rw [CC, (CC_aux hs d).2, this, show √(c/s)/√c = (√s)⁻¹ by rw [sqrt_div hc.le]; field_simp, zero_div, add_zero, smul_eq_mul]
  --> ⊢ π * (0 - -2 / (π * √π) * ∫ (u : ℝ) in 0..(√s)⁻¹, rexp (-d * u ^ 2)) = 2 / (√π * √c) * (√c * ∫ (x : ℝ) in 0..(√s)⁻¹, rexp (-d * x ^ 2))
  generalize (∫ u in (0:ℝ)..(√s)⁻¹, exp (-d*u^2)) = I
  --> I : ℝ  ⊢ π * (0 - -2 / (π * √π) * I) = 2 / (√π * √c) * (√c * I)
  field_simp; /-> ⊢ π * 0 * √π - -(2 * I) = 2 * I -/ ring
lemma CC_boys {s : ℝ} (hs : 0 < s) (d : ℝ) : CC s d = 2/√(π*s) * ∫ t in 0..1, exp (-(d/s)*t^2) := by
  rw [CC_gen hs hs, div_self hs.ne', sqrt_one, sqrt_mul pi_pos.le]
lemma CC_erf {s d : ℝ} (hs : 0 < s) (hd : 0 < d) : CC s d = (2/√π * ∫ t in 0..√(d/s), exp (-t^2)) / √d := by
  rw [CC_gen hs hd, div_self hd.ne']; simp only [neg_one_mul]; ring
lemma CC_zero (a b : Space) : CC 0 (d2 a b) = 1 / ‖a - b‖ := by
  have := integral_comp_rpow_Ioi (fun u => exp (-d2 a b * u^2)) (p := -(1/2)) (by norm_num)
  --> this : ∫ (x : ℝ) in Set.Ioi 0, (|(-(1 / 2))| * x ^ (-(1 / 2) - 1)) • rexp (-d2 a b * (x ^ (-(1 / 2))) ^ 2) = ∫ (y : ℝ) in Set.Ioi 0, rexp (-d2 a b * y ^ 2)
  rw [integral_gaussian_Ioi, setIntegral_congr_fun measurableSet_Ioi (g := fun σ => √π/2 * (π * NN (0+σ) (d2 a b))),
    integral_const_mul, integral_const_mul, ← CC, sqrt_div pi_pos.le] at this
  --> this : √π / 2 * CC 0 (d2 a b) = √π / √(d2 a b) / 2
  · apply mul_left_cancel₀ (show √π/2 ≠ 0 by positivity)
    --> ⊢ √π / 2 * CC 0 (d2 a b) = √π / 2 * (1 / ‖a - b‖)
    rw [this, d2_eq, sqrt_sq (norm_nonneg _)]; /-> ⊢ √π / ‖a - b‖ / 2 = √π / 2 * (1 / ‖a - b‖) -/ ring
  --> this : … = √(π / d2 a b) / 2
  --> ⊢ Set.EqOn (fun x => (|(-(1 / 2))| * x ^ (-(1 / 2) - 1)) • rexp (-d2 a b * (x ^ (-(1 / 2))) ^ 2)) (fun σ => √π / 2 * (π * NN (0 + σ) (d2 a b))) (Set.Ioi 0)
  · intro x (hx : 0 < x)
    --> x : ℝ;  hx : 0 < x
    --> ⊢ (fun x => (|(-(1 / 2))| * x ^ (-(1 / 2) - 1)) • rexp (-d2 a b * (x ^ (-(1 / 2))) ^ 2)) x = (fun σ => √π / 2 * (π * NN (0 + σ) (d2 a b))) x
    simp only [zero_add, smul_eq_mul, NN]
    --> ⊢ |(-(1 / 2))| * x ^ (-(1 / 2) - 1) * … = √π / 2 * (π * (rexp (-d2 a b / x) / (π * x * √(π * x))))
    rw [rpow_sub_one hx.ne', rpow_neg hx.le, ← sqrt_eq_rpow, inv_pow, sq_sqrt hx.le, sqrt_mul pi_pos.le, abs_neg, abs_of_pos (by norm_num)]
    --> ⊢ 1 / 2 * ((√x)⁻¹ / x) * rexp (-d2 a b * x⁻¹) = √π / 2 * (π * (rexp (-d2 a b / x) / (π * x * (√π * √x))))
    field_simp
lemma CC_conv {s t : ℝ} (hs : 0 < s) (ht : 0 ≤ t) (a b : Space) :
    HI volume (fun x => NN s (d2 x a) * CC t (d2 x b)) (CC (s+t) (d2 a b)) := by
  have h := HI.prod (μ := volume.restrict (Set.Ioi (0:ℝ))) (ν := volume) (F := fun p : ℝ × Space => NN s (d2 p.2 a) * NN (t+p.1) (d2 p.2 b))
    (f := fun σ => NN (s+t+σ) (d2 a b)) (by unfold NN d2; fun_prop) (fun _ => mul_nonneg (NN_nn _ _) (NN_nn _ _))
    ((ae_restrict_mem measurableSet_Ioi).mono fun σ (h : 0 < σ) => by rw [add_assoc]; /-> σ : ℝ;  h : 0 < σ  ⊢ HI volume (fun y => NN s (d2 (σ, y).2 a) * NN (t + (σ, y).1) (d2 (σ, y).2 b)) (NN (s + (t + σ)) (d2 a b)) -/ exact NN_conv (t := t+σ) hs (by positivity) a b)
    ⟨(CC_aux (by positivity) _).1, rfl⟩
  --> h : HI ((volume.restrict (Set.Ioi 0)).prod volume) (fun p => NN s (d2 p.2 a) * NN (t + p.1) (d2 p.2 b)) (∫ (x : ℝ) in Set.Ioi 0, (fun σ => NN (s + t + σ) (d2 a b)) x)
  refine (HI.mul ⟨h.1.integral_prod_right, (integral_prod_symm _ h.1).symm.trans h.2⟩ π).cg (fun x => ?_) rfl
  --> x : Space
  --> ⊢ π * ∫ (x_1 : ℝ) in Set.Ioi 0, NN s (d2 (x_1, x).2 a) * NN (t + (x_1, x).1) (d2 (x_1, x).2 b) = NN s (d2 x a) * CC t (d2 x b)
  simp only [integral_const_mul, CC]; /-> ⊢ π * (NN s (d2 x a) * ∫ (a : ℝ) in Set.Ioi 0, NN (t + a) (d2 x b)) = NN s (d2 x a) * (π * ∫ (a : ℝ) in Set.Ioi 0, NN (t + a) (d2 x b)) -/ ring
lemma two_int (K : ℝ → ℝ → ℝ) {t : ℝ} (m : Measurable fun p : Space × Space => K t (d2 p.1 p.2)) (p : ∀ s d, 0 ≤ K s d)
    (c : ∀ s > 0, ∀ u ≥ t, ∀ a b, HI volume (fun x => NN s (d2 x a) * K u (d2 x b)) (K (s+u) (d2 a b))) (g h : Ga) :
    HI volume (fun p : Space × Space => g.f p.1 * h.f p.2 * K t (d2 p.1 p.2)) (g.m * h.m * K (g.s + h.s + t) (d2 g.z h.z)) := by
  have := HI.prod (μ := volume) (ν := volume) (F := fun p : Space × Space => NN g.s (d2 p.1 g.z) * NN h.s (d2 p.2 h.z) * K t (d2 p.1 p.2))
    (Measurable.mul (by unfold NN d2; fun_prop) m) (fun _ => mul_nonneg (mul_nonneg (NN_nn _ _) (NN_nn _ _)) (p _ _))
    (.of_forall fun x => ((c _ h.hs t le_rfl h.z x).mul (NN g.s (d2 x g.z))).cg (fun y => by rw [d2_comm y x, mul_assoc]) (by rw [d2_comm h.z]))
    (c _ g.hs (h.s+t) (le_add_of_nonneg_left h.hs.le) g.z h.z)
  --> this : HI (volume.prod volume) (fun p => NN g.s (d2 p.1 g.z) * NN h.s (d2 p.2 h.z) * K t (d2 p.1 p.2)) (K (g.s + (h.s + t)) (d2 g.z h.z))
  exact (this.mul (g.m*h.m)).cg (fun x => by unfold Ga.f; ring) (by rw [add_assoc])
def cou (g h : Ga) : ℝ := g.m * h.m * CC (g.s + h.s) (d2 g.z h.z)
lemma cou_int (g h : Ga) : HI volume (fun p : Space × Space => g.f p.1 * h.f p.2 * (1 / ‖p.1 - p.2‖)) (cou g h) := by
  simpa only [CC_zero, add_zero, cou] using two_int CC (t := 0) (by simp only [CC_zero]; fun_prop) CC_nn (fun s hs u hu => CC_conv hs hu) g h
lemma gk_int (g h : Ga) {t : ℝ} (ht : 0 < t) : HI volume (fun p : Space × Space => g.f p.1 * h.f p.2 * NN t (d2 p.1 p.2)) (g.m * h.m * NN (g.s + h.s + t) (d2 g.z h.z)) := by
  exact two_int NN (by unfold NN d2; fun_prop) NN_nn (fun s hs u hu => NN_conv hs (ht.trans_le hu)) g h
lemma nuc_int (g : Ga) (c : Space) : HI volume (fun x => g.f x * (1 / ‖x - c‖)) (g.m * CC g.s (d2 g.z c)) := by
  simpa only [CC_zero, add_zero, Ga.f, mul_assoc] using (CC_conv g.hs le_rfl g.z c).mul g.m
end Q
end

-- ===== part C2 =====
noncomputable section
open MeasureTheory Real Filter Topology
namespace Q
def Env (f : Space → ℝ) : Prop := Continuous f ∧ ∃ C, ∀ x, |f x| * (1+‖x‖)^4 ≤ C
section
variable {f g : Space → ℝ}
lemma Env.bdd (h : Env f) : ∃ C, ∀ x, |f x| ≤ C := by
  obtain ⟨C, h⟩ := h.2
  --> C : ℝ;  h : ∀ (x : Space), |f x| * (1 + ‖x‖) ^ 4 ≤ C
  exact ⟨C, fun x => (le_mul_of_one_le_right (abs_nonneg _) (one_le_pow₀ (by simp))).trans (h x)⟩
lemma Env.add (h : Env f) (k : Env g) : Env fun x => f x + g x := by
  obtain ⟨a, C, h⟩ := h; obtain ⟨b, D, k⟩ := k
  --> a : Continuous f;  C : ℝ;  h : ∀ (x : Space), |f x| * (1 + ‖x‖) ^ 4 ≤ C;  b : Continuous g;  D : ℝ
  --> k : ∀ (x : Space), |g x| * (1 + ‖x‖) ^ 4 ≤ D
  refine ⟨a.add b, C+D, fun x => le_trans ?_ (add_le_add (h x) (k x))⟩
  --> x : Space  ⊢ |(fun x => f x + g x) x| * (1 + ‖x‖) ^ 4 ≤ |f x| * (1 + ‖x‖) ^ 4 + |g x| * (1 + ‖x‖) ^ 4
  rw [← add_mul]; /-> ⊢ |(fun x => f x + g x) x| * (1 + ‖x‖) ^ 4 ≤ (|f x| + |g x|) * (1 + ‖x‖) ^ 4 -/ exact mul_le_mul_of_nonneg_right (abs_add_le _ _) (by positivity)
lemma Env.bmul (k : Env g) (a : Continuous f) (h : ∃ C, ∀ x, |f x| ≤ C) : Env fun x => f x * g x := by
  obtain ⟨C, h⟩ := h; obtain ⟨b, D, k⟩ := k
  --> C : ℝ;  h : ∀ (x : Space), |f x| ≤ C;  b : Continuous g;  D : ℝ
  --> k : ∀ (x : Space), |g x| * (1 + ‖x‖) ^ 4 ≤ D
  refine ⟨a.mul b, C*D, fun x => ?_⟩
  --> x : Space  ⊢ |(fun x => f x * g x) x| * (1 + ‖x‖) ^ 4 ≤ C * D
  rw [abs_mul, mul_assoc]; /-> ⊢ |f x| * (|g x| * (1 + ‖x‖) ^ 4) ≤ C * D -/ exact mul_le_mul (h x) (k x) (by positivity) ((abs_nonneg _).trans (h x))
lemma Env.mul (h : Env f) (k : Env g) : Env fun x => f x * g x := k.bmul h.1 h.bdd
lemma Env.smul (k : Env g) (c : ℝ) : Env fun x => c * g x := k.bmul continuous_const ⟨_, fun _ => le_rfl⟩
lemma Env.cg (h : Env f) (k : ∀ x, g x = f x) : Env g := by rwa [funext k]
lemma Env.cpt (a : Continuous f) (h : HasCompactSupport f) : Env f := by
  obtain ⟨C, k⟩ := (show Continuous fun x => |f x| * (1+‖x‖)^4 by fun_prop).bounded_above_of_compact_support h.abs.mul_right
  --> C : ℝ;  k : ∀ (x : Space), ‖|f x| * (1 + ‖x‖) ^ 4‖ ≤ C
  exact ⟨a, C, fun x => (le_abs_self _).trans (k x)⟩
lemma Env.int (h : Env f) : Integrable f := by
  obtain ⟨a, C, h⟩ := h
  --> a : Continuous f;  C : ℝ;  h : ∀ (x : Space), |f x| * (1 + ‖x‖) ^ 4 ≤ C
  refine ((integrable_one_add_norm (E := Space) (μ := volume) (r := 4) (by simp; norm_num)).const_mul C).mono' a.aestronglyMeasurable (.of_forall fun x => ?_)
  --> x : Space  ⊢ ‖f x‖ ≤ C * (1 + ‖x‖) ^ (-4)
  rw [rpow_neg (by positivity), ← div_eq_mul_inv, le_div_iff₀ (by positivity)]
  --> ⊢ ‖f x‖ * (1 + ‖x‖) ^ 4 ≤ C
  exact_mod_cast h x
lemma Env.hi (h : Env f) : HI volume f (∫ x, f x) := ⟨h.int, rfl⟩
def Dk (k : Fin 3) (f : Space → ℝ) (x : Space) : ℝ := fderiv ℝ f x (EuclideanSpace.single k 1)
lemma Dk_add (a : Differentiable ℝ f) (b : Differentiable ℝ g) (k x) : Dk k (f+g) x = Dk k f x + Dk k g x := by
  unfold Dk; rw [fderiv_add (a x) (b x)]; /-> ⊢ (fderiv ℝ f x + fderiv ℝ g x) (EuclideanSpace.single k 1) = (fderiv ℝ f x) (EuclideanSpace.single k 1) + (fderiv ℝ g x) (EuclideanSpace.single k 1) -/ rfl
lemma Dk_mul (a : Differentiable ℝ f) (b : Differentiable ℝ g) (k x) : Dk k (f*g) x = f x * Dk k g x + g x * Dk k f x := by
  unfold Dk; rw [fderiv_mul (a x) (b x)]; /-> ⊢ (f x • fderiv ℝ g x + g x • fderiv ℝ f x) (EuclideanSpace.single k 1) = f x * (fderiv ℝ g x) (EuclideanSpace.single k 1) + g x * (fderiv ℝ f x) (EuclideanSpace.single k 1) -/ rfl
lemma Dk_smul (a : Differentiable ℝ f) (c : ℝ) (k x) : Dk k (c • f) x = c * Dk k f x := by
  unfold Dk; rw [fderiv_const_smul (a x)]; /-> ⊢ (c • fderiv ℝ f x) (EuclideanSpace.single k 1) = c * (fderiv ℝ f x) (EuclideanSpace.single k 1) -/ rfl
lemma Dk_sum (f : Space → ℝ) (x y : Space) : fderiv ℝ f x y = ∑ k, y k * Dk k f x := by
  have : y = ∑ k, y k • EuclideanSpace.single k (1:ℝ) := by
    ext i; fin_cases i <;> simp [Fin.sum_univ_three]
  conv_lhs => rw [this]
  simp only [map_sum, map_smul, Dk, smul_eq_mul]
def Good (f : Space → ℝ) : Prop := Differentiable ℝ f ∧ Env f ∧ ∀ k, Env (Dk k f)
lemma Good.cpt (a : ContDiff ℝ 1 f) (h : HasCompactSupport f) : Good f := by
  exact ⟨a.differentiable one_ne_zero, .cpt a.continuous h, fun k => .cpt ((a.continuous_fderiv one_ne_zero).clm_apply continuous_const) (h.fderiv_apply ℝ _)⟩
end
def F1s : NonUnitalSubalgebra ℝ (Space → ℝ) where
  carrier := {f | Good f}
  zero_mem' := Good.cpt contDiff_const HasCompactSupport.zero
  add_mem' := fun {f g} (a : Good f) (b : Good g) => ⟨a.1.add b.1, a.2.1.add b.2.1, fun k => ((a.2.2 k).add (b.2.2 k)).cg (Dk_add a.1 b.1 k)⟩
  mul_mem' := fun {f g} (a : Good f) (b : Good g) => ⟨a.1.mul b.1, a.2.1.mul b.2.1, fun k => ((a.2.1.mul (b.2.2 k)).add (b.2.1.mul (a.2.2 k))).cg (Dk_mul a.1 b.1 k)⟩
  smul_mem' := fun c f (a : Good f) => ⟨a.1.const_smul c, a.2.1.smul c, fun k => ((a.2.2 k).smul c).cg (Dk_smul a.1 c k)⟩
def F1 : Type := F1s
instance : NonUnitalCommRing F1 := inferInstanceAs (NonUnitalCommRing F1s)
instance : Module ℝ F1 := inferInstanceAs (Module ℝ F1s)
def F1.f (a : F1) : Space → ℝ := Subtype.val a
def F1.mk (f : Space → ℝ) (h : Good f) : F1 := ⟨f, h⟩
lemma F1.good (a : F1) : Good a.f := Subtype.property a
lemma F1.env (a : F1) : Env a.f := a.good.2.1
lemma F1.denv (a : F1) (k) : Env (Dk k a.f) := a.good.2.2 k
@[ext] lemma F1.ext {a b : F1} (h : ∀ x, a.f x = b.f x) : a = b := Subtype.ext (funext h)
@[simp] lemma F1.add_f (a b : F1) (x) : (a+b).f x = a.f x + b.f x := rfl
@[simp] lemma F1.sub_f (a b : F1) (x) : (a-b).f x = a.f x - b.f x := rfl
@[simp] lemma F1.neg_f (a : F1) (x) : (-a).f x = -a.f x := rfl
@[simp] lemma F1.zero_f (x) : (0:F1).f x = 0 := rfl
@[simp] lemma F1.mul_f (a b : F1) (x) : (a*b).f x = a.f x * b.f x := rfl
@[simp] lemma F1.smul_f (c : ℝ) (a : F1) (x) : (c • a).f x = c * a.f x := rfl
@[simp] lemma F1.sum_f {ι : Type*} (s : Finset ι) (a : ι → F1) (x) : (∑ i ∈ s, a i).f x = ∑ i ∈ s, (a i).f x := by
  exact map_sum (AddMonoidHom.mk' (fun a : F1 => a.f x) fun _ _ => rfl) a s
instance : IsScalarTower ℝ F1 F1 := ⟨fun c a b => F1.ext fun x => mul_assoc c (a.f x) (b.f x)⟩
instance : SMulCommClass ℝ F1 F1 := ⟨fun c a b => F1.ext fun x => mul_left_comm c (a.f x) (b.f x)⟩
def bil (D : F1 → Space → ℝ) (e : ∀ a, Env (D a)) (p : ∀ a b x, D (a+b) x = D a x + D b x) (q : ∀ (c : ℝ) a x, D (c • a) x = c * D a x) : F1 →ₗ[ℝ] F1 →ₗ[ℝ] ℝ :=
  LinearMap.mk₂ ℝ (fun a b => ∫ x, D a x * D b x)
    (fun a b c => by simp only [p, add_mul]; /-> ⊢ ∫ (x : Space), D a x * D c x + D b x * D c x = (∫ (x : Space), D a x * D c x) + ∫ (x : Space), D b x * D c x -/ exact integral_add ((e _).mul (e _)).int ((e _).mul (e _)).int)
    (fun c a b => by simp only [q, mul_assoc, integral_const_mul, smul_eq_mul])
    (fun a b c => by simp only [p, mul_add]; /-> ⊢ ∫ (x : Space), D a x * D b x + D a x * D c x = (∫ (x : Space), D a x * D b x) + ∫ (x : Space), D a x * D c x -/ exact integral_add ((e _).mul (e _)).int ((e _).mul (e _)).int)
    (fun c a b => by simp only [q, mul_left_comm _ c, integral_const_mul, smul_eq_mul])
def ip : F1 →ₗ[ℝ] F1 →ₗ[ℝ] ℝ := bil F1.f F1.env F1.add_f F1.smul_f
def Kin : F1 →ₗ[ℝ] F1 →ₗ[ℝ] ℝ := (1/2:ℝ) • ∑ k, bil (fun a => Dk k a.f) (fun a => a.denv k) (fun a b => Dk_add a.good.1 b.good.1 k) (fun c a => Dk_smul a.good.1 c k)
lemma ip_hi (a b : F1) : HI volume (fun x => a.f x * b.f x) (ip a b) := (a.env.mul b.env).hi
lemma Kin_hi (a b : F1) : HI volume (fun x => 1/2 * ∑ k, Dk k a.f x * Dk k b.f x) (Kin a b) := by
  refine ((HI.sum _ fun k _ => ((a.denv k).mul (b.denv k)).hi).mul (1/2)).cg (fun _ => rfl) ?_
  --> ⊢ 1 / 2 * ∑ i, ∫ (x : Space), Dk i a.f x * Dk i b.f x = (Kin a) b
  simp only [Kin, LinearMap.smul_apply, LinearMap.sum_apply]; /-> ⊢ 1 / 2 * ∑ i, ∫ (x : Space), Dk i a.f x * Dk i b.f x = (1 / 2) • ∑ d, ((bil (fun a => Dk d a.f) ⋯ ⋯ ⋯) a) b -/ rfl
attribute [irreducible] ip Kin
lemma ip_comm (a b : F1) : ip a b = ip b a := by
  rw [← (ip_hi a b).2, ← (ip_hi b a).2]; /-> ⊢ ∫ (x : Space), (fun x => a.f x * b.f x) x = ∫ (x : Space), (fun x => b.f x * a.f x) x -/ simp only [mul_comm]
lemma Kin_comm (a b : F1) : Kin a b = Kin b a := by
  rw [← (Kin_hi a b).2, ← (Kin_hi b a).2]; /-> ⊢ ∫ (x : Space), (fun x => 1 / 2 * ∑ k, Dk k a.f x * Dk k b.f x) x = ∫ (x : Space), (fun x => 1 / 2 * ∑ k, Dk k b.f x * Dk k a.f x) x -/ simp only [mul_comm]
lemma ip_mul (a b c : F1) : ip (a*b) c = ip b (a*c) := by
  rw [← (ip_hi _ _).2, ← (ip_hi _ _).2]; congr 1; ext x; simp only [F1.mul_f]; /-> x : Space  ⊢ a.f x * b.f x * c.f x = b.f x * (a.f x * c.f x) -/ ring
lemma ip_nn (a : F1) : 0 ≤ ip a a := by
  rw [← (ip_hi _ _).2]; /-> ⊢ 0 ≤ ∫ (x : Space), (fun x => a.f x * a.f x) x -/ exact integral_nonneg fun _ => mul_self_nonneg _
lemma Kin_nn (a : F1) : 0 ≤ Kin a a := by
  rw [← (Kin_hi _ _).2]; /-> ⊢ 0 ≤ ∫ (x : Space), (fun x => 1 / 2 * ∑ k, Dk k a.f x * Dk k a.f x) x -/ exact integral_nonneg fun _ => mul_nonneg (by norm_num) (Finset.sum_nonneg fun _ _ => mul_self_nonneg _)
lemma Ga.diff (g : Ga) : Differentiable ℝ g.f := by
  unfold Ga.f NN d2; /-> ⊢ Differentiable ℝ fun x => g.m * (rexp (-((x.ofLp 0 - g.z.ofLp 0) ^ 2 + (x.ofLp 1 - g.z.ofLp 1) ^ 2 + (x.ofLp 2 - g.z.ofLp 2) ^ 2) / g.s) / (π * g.s * √(π * g.s))) -/ fun_prop
lemma Ga.Dk (g : Ga) (k x) : Dk k g.f x = -2/g.s * ((x k - g.z k) * g.f x) := by
  have h := (((((((hasFDerivAt_id x).sub_const g.z).norm_sq).neg).mul_const g.s⁻¹).exp).mul_const (π*g.s*√(π*g.s))⁻¹).const_mul g.m
  --> h : HasFDerivAt (fun y => g.m * (rexp ((-fun x => ‖id x - g.z‖ ^ 2) y * g.s⁻¹) * (π * g.s * √(π * g.s))⁻¹)) (g.m • (π * g.s * √(π * g.s))⁻¹ • rexp ((-fun x => ‖id x - g.z‖ ^ 2) x * g.s⁻¹) • g.s⁻¹ • -(2 • (innerSL ℝ) (id x - g.z) ∘SL ContinuousLinearMap.id ℝ Space)) x
  have e : g.f = fun y => g.m * (exp (-‖y - g.z‖^2 * g.s⁻¹) * (π*g.s*√(π*g.s))⁻¹) := by
    ext y; /-> y : Space  ⊢ g.f y = g.m * (rexp (-‖y - g.z‖ ^ 2 * g.s⁻¹) * (π * g.s * √(π * g.s))⁻¹) -/ simp only [Ga.f, NN, d2_eq, div_eq_mul_inv]
  rw [Q.Dk, e]; erw [h.fderiv]
  --> ⊢ (g.m • (π * g.s * √(π * g.s))⁻¹ • rexp ((-fun x => ‖id x - g.z‖ ^ 2) x * g.s⁻¹) • g.s⁻¹ • -(2 • (innerSL ℝ) (id x - g.z) ∘SL ContinuousLinearMap.id ℝ Space)) (EuclideanSpace.single k 1) = -2 / g.s * ((x.ofLp k - g.z.ofLp k) * (fun y => g.m * (rexp (-‖y - g.z‖ ^ 2 * g.s⁻¹) * (π * g.s * √(π * g.s))⁻¹)) x)
  simp [EuclideanSpace.inner_single_right]; /-> ⊢ -(g.m * ((√(π * g.s))⁻¹ * (g.s⁻¹ * π⁻¹) * (rexp (-(‖x - g.z‖ ^ 2 * g.s⁻¹)) * (g.s⁻¹ * (2 * (x.ofLp k - g.z.ofLp k)))))) = -2 / g.s * ((x.ofLp k - g.z.ofLp k) * (g.m * (rexp (-(‖x - g.z‖ ^ 2 * g.s⁻¹)) * ((√(π * g.s))⁻¹ * (g.s⁻¹ * π⁻¹))))) -/ ring
lemma Ga.env (g : Ga) {p : Space → ℝ} (c : Continuous p) (h : ∀ x, |p x| ≤ ‖x - g.z‖ + 1) : Env fun x => p x * g.f x := by
  have hs := g.hs
  --> hs : 0 < g.s
  refine ((show Env fun x => p x * exp (-‖x - g.z‖^2/g.s) from ⟨by fun_prop, exp (4*‖g.z‖ + 25/4*g.s), fun x => ?_⟩).smul (g.m / (π*g.s*√(π*g.s)))).cg fun x => by simp only [Ga.f, NN, d2_eq]; /-> x : Space  ⊢ p x * (g.m * (rexp (-‖x - g.z‖ ^ 2 / g.s) / (π * g.s * √(π * g.s)))) = g.m / (π * g.s * √(π * g.s)) * (p x * rexp (-‖x - g.z‖ ^ 2 / g.s)) -/ ring
  --> x : Space
  --> ⊢ |(fun x => p x * rexp (-‖x - g.z‖ ^ 2 / g.s)) x| * (1 + ‖x‖) ^ 4 ≤ rexp (4 * ‖g.z‖ + 25 / 4 * g.s)
  rw [abs_mul, abs_exp]
  --> ⊢ |p x| * rexp (-‖x - g.z‖ ^ 2 / g.s) * (1 + ‖x‖) ^ 4 ≤ rexp (4 * ‖g.z‖ + 25 / 4 * g.s)
  have a : 1 + ‖x‖ ≤ exp (‖x - g.z‖ + ‖g.z‖) := by linarith [add_one_le_exp (‖x - g.z‖ + ‖g.z‖), norm_sub_norm_le x g.z]
  refine (mul_le_mul (mul_le_mul_of_nonneg_right ((h x).trans (add_one_le_exp _)) (exp_pos _).le) (pow_le_pow_left₀ (by positivity) a 4) (by positivity) (by positivity)).trans ?_
  --> ⊢ rexp ‖x - g.z‖ * rexp (-‖x - g.z‖ ^ 2 / g.s) * rexp (‖x - g.z‖ + ‖g.z‖) ^ 4 ≤ rexp (4 * ‖g.z‖ + 25 / 4 * g.s)
  rw [← exp_nat_mul, ← exp_add, ← exp_add, exp_le_exp]
  --> ⊢ ‖x - g.z‖ + -‖x - g.z‖ ^ 2 / g.s + ↑4 * (‖x - g.z‖ + ‖g.z‖) ≤ 4 * ‖g.z‖ + 25 / 4 * g.s
  generalize ‖x - g.z‖ = r
  --> r : ℝ  ⊢ r + -r ^ 2 / g.s + ↑4 * (r + ‖g.z‖) ≤ 4 * ‖g.z‖ + 25 / 4 * g.s
  have : 0 ≤ (r - 5/2*g.s)^2/g.s := by positivity
  have e : (r - 5/2*g.s)^2/g.s = -(-r^2/g.s) - 5*r + 25/4*g.s := by field_simp; /-> ⊢ (r * 2 - 5 * g.s) ^ 2 * 4 = 2 ^ 2 * (r * (r - 5 * g.s) * 4 + g.s ^ 2 * 25) -/ ring
  push_cast; /-> ⊢ r + -r ^ 2 / g.s + 4 * (r + ‖g.z‖) ≤ 4 * ‖g.z‖ + 25 / 4 * g.s -/ linarith
lemma Ga.env1 (g : Ga) (k) : Env fun x => (x k - g.z k) * g.f x := by
  exact g.env (by fun_prop) fun x => (PiLp.norm_apply_le (x - g.z) k).trans (by linarith)
lemma Ga.good (g : Ga) : Good g.f := by
  exact ⟨g.diff, (g.env (p := fun _ => 1) continuous_const (by simp)).cg (by simp), fun k => ((g.env1 k).smul _).cg (g.Dk k)⟩
def Ga.F (g : Ga) : F1 := .mk g.f g.good
@[simp] lemma Ga.F_f (g : Ga) : g.F.f = g.f := rfl
lemma Ga.F_mul (g h : Ga) : g.F * h.F = (g.mul h).F := F1.ext (g.mul_f h)
lemma ip_ga (g h : Ga) : ip g.F h.F = ov g h := (ip_hi _ _).2.symm.trans (ov_int g h).2
lemma Ga.chg (g : Ga) (h : Space → ℝ) : ∫ x, g.f x * h x = g.m * ∫ y, NN 1 (d2 y 0) * h (g.z + √g.s • y) := by
  have hs := g.hs
  --> hs : 0 < g.s
  have r := sqrt_pos.2 hs
  --> r : 0 < √g.s
  have a := Measure.integral_comp_smul_of_nonneg (volume : Measure Space) (fun x => g.f (g.z + x) * h (g.z + x)) (√g.s) (hR := r.le)
  --> a : ∫ (x : Space), g.f (g.z + √g.s • x) * h (g.z + √g.s • x) = (√g.s ^ Module.finrank ℝ Space)⁻¹ • ∫ (x : Space), g.f (g.z + x) * h (g.z + x)
  rw [integral_add_left_eq_self (fun x => g.f x * h x), eq_inv_smul_iff₀ (by positivity)] at a
  --> a : √g.s ^ Module.finrank ℝ Space • … = ∫ (x : Space), g.f x * h x ∂volume
  rw [← a, smul_eq_mul, ← integral_const_mul, ← integral_const_mul]; congr 1; ext y
  --> y : Space
  --> ⊢ √g.s ^ Module.finrank ℝ Space * (g.f (g.z + √g.s • y) * h (g.z + √g.s • y)) = g.m * (NN 1 (d2 y 0) * h (g.z + √g.s • y))
  simp only [Ga.f, NN, d2_eq, add_sub_cancel_left, norm_smul, mul_pow, norm_eq_abs, sq_abs, sq_sqrt hs.le, sub_zero, finrank_euclideanSpace_fin, sqrt_mul pi_pos.le, mul_one, pow_succ _ 2]
  --> ⊢ g.s * √g.s * (g.m * (rexp (-(g.s * ‖y‖ ^ 2) / g.s) / (π * g.s * (√π * √g.s))) * h (g.z + √g.s • y)) = g.m * (rexp (-‖y‖ ^ 2 / 1) / (π * √π) * h (g.z + √g.s • y))
  field_simp
def Ga.fl (g : Ga) (t : ℝ) : Ga := ⟨g.s + max t (-g.s/2), g.z, g.m, by linarith [g.hs, le_max_right t (-g.s/2)]⟩
lemma Ga.fl_ev (g : Ga) {t : ℝ} (ht : 0 ≤ t) : ∀ᶠ u in 𝓝 t, (g.fl u).s = g.s + u := by
  filter_upwards [lt_mem_nhds (show -g.s/2 < t by linarith [g.hs])] with u hu
  --> u : ℝ;  hu : -g.s / 2 < u
  simp only [Ga.fl, max_eq_left hu.le]
lemma Ga.fl_s (g : Ga) {t : ℝ} (ht : 0 ≤ t) : (g.fl t).s = g.s + t := (g.fl_ev ht).self_of_nhds
lemma heat0 (z : F1) (c : Space) (r : ℝ) : HasDerivAt (fun r : ℝ => ∫ y, NN 1 (d2 y 0) * z.f (c + r • y)) (∫ y : Space, ∑ k, y k * NN 1 (d2 y 0) * Dk k z.f (c + r • y)) r := by
  have e0 : Env fun y => NN 1 (d2 y 0) := (Ga.F ⟨1, 0, 1, one_pos⟩).env.cg (by simp [Ga.f])
  have e1 (k) : Env fun y => y k * NN 1 (d2 y 0) := (Ga.env1 ⟨1, 0, 1, one_pos⟩ k).cg (by simp [Ga.f])
  choose C hC using fun k => (z.denv k).bdd
  --> C : Fin 3 → ℝ;  hC : ∀ (k : Fin 3) (x : Space), |Dk k z.f x| ≤ C k
  have e2 (r : ℝ) : Env fun y => NN 1 (d2 y 0) * z.f (c + r • y) :=
    (e0.bmul (f := fun y => z.f (c + r • y)) (z.env.1.comp (by fun_prop)) (z.env.bdd.imp fun _ h _ => h _)).cg fun _ => mul_comm _ _
  refine (hasDerivAt_integral_of_dominated_loc_of_deriv_le (F' := fun (r : ℝ) (y : Space) => ∑ k, y k * NN 1 (d2 y 0) * Dk k z.f (c + r • y)) (bound := fun y : Space => ∑ k, |y k * NN 1 (d2 y 0)| * C k) univ_mem (.of_forall fun r => (e2 r).int.1) (e2 r).int ?_ (.of_forall fun y r _ => ?_) ?_ (.of_forall fun y r _ => ?_)).2
  --> ⊢ AEStronglyMeasurable (fun y => ∑ k, y.ofLp k * NN 1 (d2 y 0) * Dk k z.f (c + r • y)) volume
  · exact (continuous_finset_sum _ fun k _ => (e1 k).1.mul ((z.denv k).1.comp (by fun_prop))).aestronglyMeasurable
  --> y : Space;  x✝ : r ∈ Set.univ
  --> ⊢ ‖∑ k, y.ofLp k * NN 1 (d2 y 0) * Dk k z.f (c + r • y)‖ ≤ ∑ k, |y.ofLp k * NN 1 (d2 y 0)| * C k
  · exact norm_sum_le_of_le _ fun k _ => by rw [norm_mul]; /-> k : Fin 3;  x✝ : k ∈ Finset.univ  ⊢ ‖y.ofLp k * NN 1 (d2 y 0)‖ * ‖Dk k z.f (c + r • y)‖ ≤ |y.ofLp k * NN 1 (d2 y 0)| * C k -/ exact mul_le_mul_of_nonneg_left (hC k _) (abs_nonneg _)
  --> ⊢ Integrable (fun y => ∑ k, |y.ofLp k * NN 1 (d2 y 0)| * C k) volume
  · exact integrable_finset_sum _ fun k _ => (e1 k).int.abs.mul_const _
  --> y : Space;  x✝ : r ∈ Set.univ
  --> ⊢ HasDerivAt (fun x => NN 1 (d2 y 0) * z.f (c + x • y)) (∑ k, y.ofLp k * NN 1 (d2 y 0) * Dk k z.f (c + r • y)) r
  · refine (((z.good.1 _).hasFDerivAt.comp_hasDerivAt r (((hasDerivAt_id r).smul_const y).const_add c)).const_mul (NN 1 (d2 y 0))).congr_deriv ?_
    --> ⊢ NN 1 (d2 y 0) * (fderiv ℝ z.f (c + id r • y)) (1 • y) = ∑ k, y.ofLp k * NN 1 (d2 y 0) * Dk k z.f (c + r • y)
    rw [one_smul, Dk_sum, Finset.mul_sum]; /-> ⊢ ∑ i, NN 1 (d2 y 0) * (y.ofLp i * Dk i z.f (c + id r • y)) = … -/ exact Finset.sum_congr rfl fun _ _ => by simp only [id]; /-> x✝¹ : Fin 3;  x✝ : x✝¹ ∈ Finset.univ  ⊢ NN 1 (d2 y 0) * (y.ofLp x✝¹ * Dk x✝¹ z.f (c + r • y)) = y.ofLp x✝¹ * NN 1 (d2 y 0) * Dk x✝¹ z.f (c + r • y) -/ ring
lemma heat (g : Ga) (z : F1) {t : ℝ} (ht : 0 ≤ t) : HasDerivAt (fun t => ip (g.fl t).F z) (-Kin (g.fl t).F z / 2) t := by
  have hs : 0 < g.s + t := by linarith [g.hs]
  refine ((((heat0 z g.z _).comp t (((hasDerivAt_id' t).const_add g.s).sqrt hs.ne')).const_mul g.m).congr_of_eventuallyEq ?_).congr_deriv ?_
  --> ⊢ (fun t => (ip (g.fl t).F) z) =ᶠ[𝓝 t] fun y => g.m * ((fun r => ∫ (y : Space), NN 1 (d2 y 0) * z.f (g.z + r • y)) ∘ fun y => √(g.s + y)) y
  · filter_upwards [g.fl_ev ht] with u hu
    --> u : ℝ;  hu : (g.fl u).s = g.s + u  ⊢ (ip (g.fl u).F) z = g.m * … u
    rw [← (ip_hi _ _).2, Ga.F_f, Ga.chg, hu]; /-> ⊢ (g.fl u).m * ∫ (y : Space), NN 1 (d2 y 0) * z.f ((g.fl u).z + √(g.s + u) • y) = … -/ rfl
  --> ⊢ g.m * ((∫ (y : Space), ∑ k, y.ofLp k * NN 1 (d2 y 0) * Dk k z.f (g.z + √(g.s + t) • y)) * (1 / (2 * √(g.s + t)))) = -(Kin (g.fl t).F) z / 2
  · have : Kin (g.fl t).F z = ∫ x, (g.fl t).f x * (-1/(g.s+t) * ∑ k, (x k - (g.fl t).z k) * Dk k z.f x) := by
      rw [← (Kin_hi _ _).2]; congr 1; ext x
      --> x : Space  ⊢ (fun x => 1 / 2 * ∑ k, Dk k (g.fl t).F.f x * Dk k z.f x) x = …
      simp only [Ga.F_f, Ga.Dk, g.fl_s ht, Fin.sum_univ_three]; ring
    rw [this, Ga.chg, g.fl_s ht, ← integral_mul_const, ← integral_const_mul, ← integral_const_mul, ← integral_neg, ← integral_div]
    --> ⊢ ∫ (a : Space), g.m * ((∑ k, a.ofLp k * NN 1 (d2 a 0) * Dk k z.f (g.z + √(g.s + t) • a)) * (1 / (2 * √(g.s + t)))) = ∫ (a : Space), -((g.fl t).m * (NN 1 (d2 a 0) * (-1 / (g.s + t) * ∑ k, (((g.fl t).z + √(g.s + t) • a).ofLp k - (g.fl t).z.ofLp k) * Dk k z.f ((g.fl t).z + √(g.s + t) • a)))) / 2
    congr 1; ext y
    --> y : Space
    --> ⊢ g.m * ((∑ k, y.ofLp k * NN 1 (d2 y 0) * Dk k z.f (g.z + √(g.s + t) • y)) * (1 / (2 * √(g.s + t)))) = -((g.fl t).m * (NN 1 (d2 y 0) * (-1 / (g.s + t) * ∑ k, (((g.fl t).z + √(g.s + t) • y).ofLp k - (g.fl t).z.ofLp k) * Dk k z.f ((g.fl t).z + √(g.s + t) • y)))) / 2
    have r := sqrt_pos.2 hs; have q := sq_sqrt hs.le
    --> r : 0 < √(g.s + t);  q : √(g.s + t) ^ 2 = g.s + t
    generalize √(g.s+t) = w at *
    --> w : ℝ;  r : 0 < w;  q : w ^ 2 = g.s + t
    --> ⊢ g.m * ((∑ k, y.ofLp k * NN 1 (d2 y 0) * Dk k z.f (g.z + w • y)) * (1 / (2 * w))) = -((g.fl t).m * (NN 1 (d2 y 0) * (-1 / (g.s + t) * ∑ k, (((g.fl t).z + w • y).ofLp k - (g.fl t).z.ofLp k) * Dk k z.f ((g.fl t).z + w • y)))) / 2
    simp only [Ga.fl, ← q, PiLp.add_apply, PiLp.smul_apply, add_sub_cancel_left, Fin.sum_univ_three, smul_eq_mul]; /-> ⊢ g.m * ((y.ofLp 0 * NN 1 (d2 y 0) * Dk 0 z.f (g.z + w • y) + y.ofLp 1 * NN 1 (d2 y 0) * Dk 1 z.f (g.z + w • y) + y.ofLp 2 * NN 1 (d2 y 0) * Dk 2 z.f (g.z + w • y)) * (1 / (2 * w))) = -(g.m * (NN 1 (d2 y 0) * (-1 / w ^ 2 * (w * y.ofLp 0 * Dk 0 z.f (g.z + w • y) + w * y.ofLp 1 * Dk 1 z.f (g.z + w • y) + w * y.ofLp 2 * Dk 2 z.f (g.z + w • y))))) / 2 -/ field_simp
def kin (g h : Ga) : ℝ := ov g h * (3/(g.s+h.s) - 2*d2 g.z h.z/(g.s+h.s)^2)
lemma Kin_ga (g h : Ga) : Kin g.F h.F = kin g h := by
  have hs := add_pos g.hs h.hs
  --> hs : 0 < g.s + h.s
  have a := heat g h.F le_rfl
  --> a : HasDerivAt (fun t => (ip (g.fl t).F) h.F) (-(Kin (g.fl 0).F) h.F / 2) 0
  have e : (g.fl 0).F = g.F := F1.ext fun x => by simp only [Ga.F_f, Ga.f, g.fl_s le_rfl, add_zero]; /-> x : Space  ⊢ (g.fl 0).m * NN g.s (d2 x (g.fl 0).z) = g.m * NN g.s (d2 x g.z) -/ rfl
  have n (S d : ℝ) (hS : 0 < S) : HasDerivAt (fun S => NN S d) (NN S d * (d/S^2 - 3/2/S)) S := by
    have p := (hasDerivAt_id' S).const_mul π
    --> p : HasDerivAt (fun y => π * y) (π * 1) S
    have q : 0 < π*S := by positivity
    refine (((hasDerivAt_const S (-d)).fun_div (hasDerivAt_id' S) hS.ne').exp.fun_div (p.fun_mul (p.sqrt q.ne')) (by positivity)).congr_deriv ?_
    --> ⊢ (rexp (-d / S) * ((0 * S - -d * 1) / S ^ 2) * (π * S * √(π * S)) - rexp (-d / S) * (π * 1 * √(π * S) + π * S * (π * 1 / (2 * √(π * S))))) / (π * S * √(π * S)) ^ 2 = NN S d * (d / S ^ 2 - 3 / 2 / S)
    have r := sqrt_pos.2 q
    --> r : 0 < √(π * S)
    have : π*S*(π*1/(2*√(π*S))) = π*√(π*S)/2 := by field_simp; /-> ⊢ π * S = √(π * S) ^ 2 -/ rw [sq_sqrt q.le]
    rw [this, NN]; field_simp; /-> ⊢ (S * 0 - -d) * 2 - S * (2 + 1) = d * 2 - S * 3 -/ ring
  have b := (((n (g.s+h.s+0) (d2 g.z h.z) (by linarith)).comp_const_add _ _).const_mul (g.m*h.m)).congr_of_eventuallyEq (f₁ := fun t => ip (g.fl t).F h.F) (by
    --> ⊢ (fun t => (ip (g.fl t).F) h.F) =ᶠ[𝓝 0] fun y => g.m * h.m * NN (g.s + h.s + y) (d2 g.z h.z)
    filter_upwards [g.fl_ev le_rfl] with u hu
    --> u : ℝ;  hu : (g.fl u).s = g.s + u
    --> ⊢ (ip (g.fl u).F) h.F = g.m * h.m * NN (g.s + h.s + u) (d2 g.z h.z)
    rw [ip_ga, ov, hu, add_right_comm]; /-> ⊢ (g.fl u).m * h.m * NN (g.s + h.s + u) (d2 (g.fl u).z h.z) = g.m * h.m * NN (g.s + h.s + u) (d2 g.z h.z) -/ rfl)
  --> b : HasDerivAt (fun t => (ip (g.fl t).F) h.F) (g.m * h.m * (NN (g.s + h.s + 0) (d2 g.z h.z) * (d2 g.z h.z / (g.s + h.s + 0) ^ 2 - 3 / 2 / (g.s + h.s + 0)))) 0
  have := a.unique b
  --> this : -(Kin (g.fl 0).F) h.F / 2 = g.m * h.m * (NN (g.s + h.s + 0) (d2 g.z h.z) * (d2 g.z h.z / (g.s + h.s + 0) ^ 2 - 3 / 2 / (g.s + h.s + 0)))
  rw [e, add_zero] at this; unfold kin ov; /-> this : -(Kin g.F) h.F / 2 = g.m * h.m * (NN (g.s + h.s) (d2 g.z h.z) * (d2 g.z h.z / (g.s + h.s) ^ 2 - 3 / 2 / (g.s + h.s)))  ⊢ (Kin g.F) h.F = g.m * h.m * NN (g.s + h.s) (d2 g.z h.z) * (3 / (g.s + h.s) - 2 * d2 g.z h.z / (g.s + h.s) ^ 2) -/ linear_combination -2 * this
lemma heat_lim (g : Ga) (z : F1) : Tendsto (fun t => ip (g.fl t).F z) atTop (𝓝 0) := by
  have p : Tendsto (fun t => π*(g.s+t)) atTop atTop := (tendsto_atTop_add_const_left _ _ tendsto_id).const_mul_atTop pi_pos
  have q := ((p.atTop_mul_atTop₀ (tendsto_sqrt_atTop.comp p)).const_div_atTop 1).const_mul |g.m| |>.mul_const (∫ x, |z.f x|)
  --> q : Tendsto (fun x => |g.m| * (1 / (π * (g.s + x) * ((fun x => √x) ∘ fun t => π * (g.s + t)) x)) * ∫ (x : Space), |z.f x|) atTop (𝓝 (|g.m| * 0 * ∫ (x : Space), |z.f x|))
  rw [mul_zero, zero_mul] at q
  --> q : Tendsto … atTop (𝓝 0)
  refine squeeze_zero_norm' ?_ q
  --> ⊢ ∀ᶠ (n : ℝ) in atTop, ‖(ip (g.fl n).F) z‖ ≤ |g.m| * (1 / (π * (g.s + n) * ((fun x => √x) ∘ fun t => π * (g.s + t)) n)) * ∫ (x : Space), |z.f x|
  filter_upwards [eventually_ge_atTop 0] with t ht
  --> t : ℝ;  ht : 0 ≤ t
  --> ⊢ ‖(ip (g.fl t).F) z‖ ≤ |g.m| * (1 / (π * (g.s + t) * … t)) * ∫ (x : Space), |z.f x|
  have hs : 0 < g.s + t := by linarith [g.hs]
  rw [← (ip_hi _ _).2, ← integral_const_mul]
  --> ⊢ ‖∫ (x : Space), (fun x => (g.fl t).F.f x * z.f x) x‖ ≤ ∫ (a : Space), … * |z.f a|
  refine norm_integral_le_of_norm_le (z.env.int.abs.const_mul _) (.of_forall fun x => ?_)
  --> x : Space  ⊢ ‖(g.fl t).F.f x * z.f x‖ ≤ … * |z.f x|
  rw [Ga.F_f, Ga.f, norm_eq_abs, abs_mul, abs_mul, abs_of_nonneg (NN_nn _ _), g.fl_s ht]
  --> ⊢ |(g.fl t).m| * NN (g.s + t) (d2 x (g.fl t).z) * |z.f x| ≤ …
  refine mul_le_mul_of_nonneg_right (mul_le_mul_of_nonneg_left (div_le_div_of_nonneg_right (exp_le_one_iff.2 ?_) (by positivity)) (abs_nonneg _)) (abs_nonneg _)
  --> ⊢ -d2 x (g.fl t).z / (g.s + t) ≤ 0
  exact div_nonpos_of_nonpos_of_nonneg (neg_nonpos.2 (d2_nn _ _)) hs.le
lemma hilb (V : Type) [AddCommGroup V] [Module ℝ V] (B : V →ₗ[ℝ] V →ₗ[ℝ] ℝ) (s : ∀ a b, B a b = B b a) (n : ∀ a, 0 ≤ B a a) : ∃ (H : Type) (_ : NormedAddCommGroup H) (_ : InnerProductSpace ℝ H) (_ : CompleteSpace H) (j : V → H), ∀ a b, inner ℝ (j a) (j b) = B a b := …  -- left out, as it's proved elsewhere
theorem green : ∃ (H : Type) (_ : NormedAddCommGroup H) (_ : InnerProductSpace ℝ H) (j : F1 → H) (W : Ga → H), (∀ a b, inner ℝ (j a) (j b) = Kin a b) ∧ (∀ g z, inner ℝ (W g) (j z) = ip g.F z) ∧ ∀ g h, inner ℝ (W g) (W h) = cou g h / (2*π) := by
  obtain ⟨H, i1, i2, i3, j, hj⟩ := hilb F1 Kin Kin_comm Kin_nn
  --> H : Type;  i1 : NormedAddCommGroup H;  i2 : InnerProductSpace ℝ H;  i3 : CompleteSpace H;  j : F1 → H
  --> hj : ∀ (a b : F1), inner ℝ (j a) (j b) = (Kin a) b
  have K (g : Ga) (t u) : Kin (g.fl t).F (g.fl u).F = 3*g.m^2/(π*√π) * ((g.fl t).s + (g.fl u).s)^(-(2+1/2):ℝ) := by
    have hs := add_pos (g.fl t).hs (g.fl u).hs
    --> hs : 0 < (g.fl t).s + (g.fl u).s
    rw [Kin_ga, kin, ov, show d2 (g.fl t).z (g.fl u).z = 0 by simp [d2, Ga.fl]]
    --> ⊢ (g.fl t).m * (g.fl u).m * NN ((g.fl t).s + (g.fl u).s) 0 * (3 / ((g.fl t).s + (g.fl u).s) - 2 * 0 / ((g.fl t).s + (g.fl u).s) ^ 2) = …
    generalize (g.fl t).s + (g.fl u).s = S at *
    --> S : ℝ;  hs : 0 < S
    --> ⊢ (g.fl t).m * (g.fl u).m * NN S 0 * (3 / S - 2 * 0 / S ^ 2) = 3 * g.m ^ 2 / (π * √π) * S ^ (-(2 + 1 / 2))
    rw [rpow_neg hs.le, rpow_add hs, ← sqrt_eq_rpow, NN, sqrt_mul pi_pos.le]
    --> ⊢ (g.fl t).m * (g.fl u).m * (rexp (-0 / S) / (π * S * (√π * √S))) * (3 / S - 2 * 0 / S ^ 2) = 3 * g.m ^ 2 / (π * √π) * (S ^ 2 * √S)⁻¹
    simp [Ga.fl]; /-> ⊢ g.m * g.m * ((√S)⁻¹ * (√π)⁻¹ * (S⁻¹ * π⁻¹)) * (3 / S) = 3 * g.m ^ 2 / (π * √π) * ((√S)⁻¹ * (S ^ 2)⁻¹) -/ ring
  have I (g : Ga) : IntegrableOn (fun t => j (g.fl t).F) (Set.Ioi 0) := by
    have c : Continuous fun t => j (g.fl t).F := by
      have s : Continuous fun t => (g.fl t).s := by unfold Ga.fl; /-> ⊢ Continuous fun t => { s := g.s + max t (-g.s / 2), z := g.z, m := g.m, hs := ⋯ }.s -/ fun_prop
      refine continuous_iff_continuousAt.2 fun u => tendsto_iff_norm_sub_tendsto_zero.2 (Continuous.tendsto' ?_ _ _ (by simp))
      --> u : ℝ  ⊢ Continuous fun e => ‖j (g.fl e).F - (fun t => j (g.fl t).F) u‖
      simp only [norm_eq_sqrt_real_inner (F := H), real_inner_sub_sub_self, hj, K]
      --> ⊢ Continuous fun e => √(3 * g.m ^ 2 / (π * √π) * ((g.fl e).s + (g.fl e).s) ^ (-(2 + 1 / 2)) - 2 * (3 * g.m ^ 2 / (π * √π) * ((g.fl e).s + (g.fl u).s) ^ (-(2 + 1 / 2))) + 3 * g.m ^ 2 / (π * √π) * ((g.fl u).s + (g.fl u).s) ^ (-(2 + 1 / 2)))
      exact (((continuous_const.mul ((s.add s).rpow_const fun t => .inl (add_pos (Ga.hs _) (Ga.hs _)).ne')).sub (continuous_const.mul (continuous_const.mul ((s.add continuous_const).rpow_const fun t => .inl (add_pos (Ga.hs _) (Ga.hs _)).ne')))).add continuous_const).sqrt
    refine ((integrableOn_add_rpow_Ioi_of_lt (a := -(2+1/2)*(1/2)) (m := g.s) (c := 0) (by norm_num) (by linarith [g.hs])).const_mul (√(3*g.m^2/(π*√π) * 2^(-(2+1/2):ℝ)))).mono' c.aestronglyMeasurable ((ae_restrict_mem measurableSet_Ioi).mono fun t (ht : 0 < t) => le_of_eq ?_)
    --> t : ℝ;  ht : 0 < t
    --> ⊢ ‖j (g.fl t).F‖ = √(3 * g.m ^ 2 / (π * √π) * 2 ^ (-(2 + 1 / 2))) * (t + g.s) ^ (-(2 + 1 / 2) * (1 / 2))
    have hs : 0 ≤ t + g.s := by linarith [g.hs]
    rw [norm_eq_sqrt_real_inner, hj, K, g.fl_s ht.le, ← two_mul, add_comm g.s, mul_rpow two_pos.le hs, ← mul_assoc, sqrt_mul' _ (by positivity), rpow_mul hs, ← sqrt_eq_rpow]
  let W (g : Ga) : H := (1/2:ℝ) • ∫ t in Set.Ioi 0, j (g.fl t).F
  have w (g : Ga) (y : H) : inner ℝ y (W g) = 1/2 * ∫ t in Set.Ioi 0, inner ℝ y (j (g.fl t).F) := by
    rw [real_inner_smul_right, integral_inner (I g)]
  have A (g : Ga) (z : F1) : inner ℝ (W g) (j z) = ip g.F z := by
    have e : (g.fl 0).F = g.F := F1.ext fun x => by simp only [Ga.F_f, Ga.f, g.fl_s le_rfl, add_zero]; rfl
    have i := (I g).const_inner (𝕜 := ℝ) (j z)
    --> i : Integrable (fun x => inner ℝ (j z) (j (g.fl x).F)) (volume.restrict (Set.Ioi 0))
    rw [real_inner_comm, w]; simp only [hj, Kin_comm z] at i ⊢
    --> i : Integrable (fun x => (Kin (g.fl x).F) z) (volume.restrict (Set.Ioi 0))
    --> ⊢ 1 / 2 * ∫ (t : ℝ) in Set.Ioi 0, (Kin (g.fl t).F) z = (ip g.F) z
    have := integral_Ioi_of_hasDerivAt_of_tendsto' (fun t ht => heat g z ht) (i.neg.div_const 2) (heat_lim g z)
    --> this : ∫ (x : ℝ) in Set.Ioi 0, -(Kin (g.fl x).F) z / 2 = 0 - (ip (g.fl 0).F) z
    rw [integral_div, integral_neg, e] at this; /-> this : (-∫ (a : ℝ) in Set.Ioi 0, (Kin (g.fl a).F) z) / 2 = 0 - (ip g.F) z -/ linarith
  refine ⟨H, i1, i2, j, W, hj, A, fun g h => ?_⟩
  --> g h : Ga
  rw [w, setIntegral_congr_fun measurableSet_Ioi (g := fun t => g.m*h.m*NN (g.s+h.s+t) (d2 g.z h.z)), integral_const_mul, cou, CC]
  --> ⊢ 1 / 2 * (g.m * h.m * ∫ (a : ℝ) in Set.Ioi 0, NN (g.s + h.s + a) (d2 g.z h.z) ∂volume) = g.m * h.m * (π * ∫ (σ : ℝ) in Set.Ioi 0, NN (g.s + h.s + σ) (d2 g.z h.z)) / (2 * π)
  · field_simp
  --> ⊢ Set.EqOn (fun t => inner ℝ (W g) (j (h.fl t).F)) (fun t => g.m * h.m * NN (g.s + h.s + t) (d2 g.z h.z)) (Set.Ioi 0)
  · intro t ht; simp only [A, ip_ga, ov, h.fl_s (le_of_lt ht), add_assoc]; /-> t : ℝ;  ht : t ∈ Set.Ioi 0  ⊢ g.m * (h.fl t).m * NN (g.s + (h.s + t)) (d2 g.z (h.fl t).z) = g.m * h.m * NN (g.s + (h.s + t)) (d2 g.z h.z) -/ rfl
end Q
end

-- ===== part D1 =====
noncomputable section
open MeasureTheory Real Filter Topology
namespace Q
section
variable {E : Type*} [NormedAddCommGroup E] [NormedSpace ℝ E] [FiniteDimensional ℝ E] [MeasurableSpace E] [BorelSpace E] (μ : Measure E) [μ.IsAddHaarMeasure]
lemma int_der {G : E → ℝ} (a : ContDiff ℝ 1 G) (b : HasCompactSupport G) (v : E) : HI μ (fun x => fderiv ℝ G x v) 0 := by
  have i : Integrable (fun x => fderiv ℝ G x v) μ := ((a.continuous_fderiv one_ne_zero).clm_apply continuous_const).integrable_of_hasCompactSupport (b.fderiv_apply ℝ v)
  refine ⟨i, ?_⟩
  --> ⊢ ∫ (x : E), (fun x => (fderiv ℝ G x) v) x ∂μ = 0
  have := integral_mul_fderiv_eq_neg_fderiv_mul_of_integrable (μ := μ) (f := fun _ => (1:ℝ)) (g := G) (v := v) (by simp) (by simpa using i)
    (by simpa using a.continuous.integrable_of_hasCompactSupport b) (fun _ _ => differentiableAt_const _) (fun x _ => a.differentiable one_ne_zero x)
  --> this : ∫ (x : E), 1 * (fderiv ℝ G x) v ∂μ = -∫ (x : E), (fderiv ℝ (fun x => 1) x) v * G x ∂μ
  simpa using this
lemma hardy0 {ψ : E → ℝ} (a : ContDiff ℝ 1 ψ) (b : HasCompactSupport ψ) (L : Fin 3 → E →L[ℝ] ℝ) (c : Fin 3 → ℝ) (v : Fin 3 → E)
    (h : ∀ k l, L k (v l) = if k = l then 1 else 0) {K : ℝ} (hK : HI μ (fun x => 1/2 * ∑ k, fderiv ℝ ψ x (v k)^2) K) :
    ∃ w ≤ 8*K, HI μ (fun x => 1/(∑ k, (L k x - c k)^2) * ψ x^2) w := by
  let r : E → ℝ := fun x => ∑ k, (L k x - c k)^2
  have r0 : ∀ x, 0 ≤ r x := fun x => Finset.sum_nonneg fun _ _ => sq_nonneg _
  have rc : ContDiff ℝ 1 r := ContDiff.sum fun k _ => ((L k).contDiff.sub contDiff_const).pow 2
  have b2 : HasCompactSupport fun x => ψ x^2 := b.comp_left (g := fun t : ℝ => t^2) (by simp)
  have K0 : 0 ≤ K := hK.2 ▸ integral_nonneg fun x => by positivity
  have key : ∀ d > 0, ∫⁻ x, ENNReal.ofReal (r x/(r x+d)^2 * ψ x^2) ∂μ ≤ ENNReal.ofReal (8*K) := by
    intro d hd
    --> d : ℝ;  hd : d > 0
    have p : ∀ x, 0 < r x + d := fun x => add_pos_of_nonneg_of_pos (r0 x) hd
    have i : Integrable (fun x => r x/(r x+d)^2 * ψ x^2) μ := ((rc.continuous.div ((rc.continuous.add continuous_const).pow 2) fun x => (pow_pos (p x) 2).ne').mul (a.continuous.pow 2)).integrable_of_hasCompactSupport b2.mul_left
    rw [← ofReal_integral_eq_lintegral_ofReal i (ae_of_all _ fun x => by have := r0 x; /-> x : E;  this : 0 ≤ r x  ⊢ 0 x ≤ (fun x => r x / (r x + d) ^ 2 * ψ x ^ 2) x -/ positivity)]
    --> ⊢ ENNReal.ofReal (∫ (x : E), r x / (r x + d) ^ 2 * ψ x ^ 2 ∂μ) ≤ ENNReal.ofReal (8 * K)
    apply ENNReal.ofReal_le_ofReal
    --> ⊢ ∫ (x : E), r x / (r x + d) ^ 2 * ψ x ^ 2 ∂μ ≤ 8 * K
    have D : ∀ k, HI μ (fun x => ((r x+d)⁻¹ - 2*(L k x - c k)^2*(r x+d)⁻¹^2)*ψ x^2 + 2*(L k x - c k)*(r x+d)⁻¹*ψ x*fderiv ℝ ψ x (v k)) 0 := by
      intro k
      --> k : Fin 3
      refine (int_der μ (G := fun x => (L k x - c k)*(r x+d)⁻¹*ψ x^2) ((((L k).contDiff.sub contDiff_const).mul ((rc.add contDiff_const).inv fun x => (p x).ne')).mul (a.pow 2)) b2.mul_left (v k)).cg (fun x => ?_) rfl
      --> x : E  ⊢ (fderiv ℝ (fun x => ((L k) x - c k) * (r x + d)⁻¹ * ψ x ^ 2) x) (v k) = …
      have h1 : HasFDerivAt r _ x := HasFDerivAt.fun_sum (u := Finset.univ) fun l _ => (((L l).hasFDerivAt (x := x)).sub_const (c l)).pow 2
      --> h1 : HasFDerivAt r (∑ i, (2 • ((L i) x - c i) ^ (2 - 1)) • L i) x
      have h2 : HasFDerivAt (fun x => (L k x - c k)*(r x+d)⁻¹*ψ x^2) _ x := ((((L k).hasFDerivAt (x := x)).sub_const (c k)).fun_mul ((hasDerivAt_inv (p x).ne').comp_hasFDerivAt x (h1.add_const d))).fun_mul ((a.differentiable one_ne_zero x).hasFDerivAt.pow 2)
      --> h2 : HasFDerivAt (fun x => ((L k) x - c k) * (r x + d)⁻¹ * ψ x ^ 2) ((((L k) x - c k) * (Inv.inv ∘ fun x => r x + d) x) • (2 • ψ x ^ (2 - 1)) • fderiv ℝ ψ x + ψ x ^ 2 • (((L k) x - c k) • -((r x + d) ^ 2)⁻¹ • ∑ i, (2 • ((L i) x - c i) ^ (2 - 1)) • L i + (Inv.inv ∘ fun x => r x + d) x • L k)) x
      rw [h2.fderiv]
      --> ⊢ ((((L k) x - c k) * (Inv.inv ∘ fun x => r x + d) x) • (2 • ψ x ^ (2 - 1)) • fderiv ℝ ψ x + ψ x ^ 2 • (((L k) x - c k) • -((r x + d) ^ 2)⁻¹ • ∑ i, (2 • ((L i) x - c i) ^ (2 - 1)) • L i + (Inv.inv ∘ fun x => r x + d) x • L k)) (v k) = …
      simp [h]
      --> ⊢ ((L k) x - c k) * (r x + d)⁻¹ * (2 * ψ x * (fderiv ℝ ψ x) (v k)) + (-(ψ x ^ 2 * (((L k) x - c k) * (((r x + d) ^ 2)⁻¹ * (2 * ((L k) x - c k))))) + ψ x ^ 2 * (r x + d)⁻¹) = ((r x + d)⁻¹ - 2 * ((L k) x - c k) ^ 2 * ((r x + d) ^ 2)⁻¹) * ψ x ^ 2 + …
      ring
    have := HI.le ⟨i, rfl⟩ ((hK.mul 8).add ((HI.sum Finset.univ fun k _ => D k).mul 2)) fun x => by
      --> x : E
      --> ⊢ r x / (r x + d) ^ 2 * ψ x ^ 2 ≤ 8 * (1 / 2 * ∑ k, (fderiv ℝ ψ x) (v k) ^ 2) + 2 * ∑ i, (((r x + d)⁻¹ - 2 * ((L i) x - c i) ^ 2 * (r x + d)⁻¹ ^ 2) * ψ x ^ 2 + 2 * ((L i) x - c i) * (r x + d)⁻¹ * ψ x * (fderiv ℝ ψ x) (v i))
      have e : (r x+d)⁻¹ = (r x+d)*(r x+d)⁻¹^2 := by have := p x; /-> this : 0 < r x + d -/ field_simp
      have e2 : r x = ∑ k, (L k x - c k)^2 := rfl
      rw [div_eq_mul_inv, ← inv_pow]
      --> ⊢ r x * (r x + d)⁻¹ ^ 2 * ψ x ^ 2 ≤ …
      generalize (r x+d)⁻¹ = u at *
      --> u : ℝ;  e : u = (r x + d) * u ^ 2
      --> ⊢ r x * u ^ 2 * ψ x ^ 2 ≤ … + 2 * ∑ i, ((u - 2 * ((L i) x - c i) ^ 2 * u ^ 2) * ψ x ^ 2 + 2 * ((L i) x - c i) * u * ψ x * (fderiv ℝ ψ x) (v i))
      have q : 0 ≤ ∑ k, (2*fderiv ℝ ψ x (v k) + (L k x - c k)*u*ψ x)^2 + 6*d*(u*ψ x)^2 := by positivity
      rw [e2] at e ⊢
      --> e : u = (∑ k, ((L k) x - c k) ^ 2 + d) * u ^ 2  ⊢ (∑ k, ((L k) x - c k) ^ 2) * u ^ 2 * ψ x ^ 2 ≤ …
      simp only [Fin.sum_univ_three] at e q ⊢
      --> e : u = (((L 0) x - c 0) ^ 2 + ((L 1) x - c 1) ^ 2 + ((L 2) x - c 2) ^ 2 + d) * u ^ 2
      --> q : 0 ≤ (2 * (fderiv ℝ ψ x) (v 0) + ((L 0) x - c 0) * u * ψ x) ^ 2 + (2 * (fderiv ℝ ψ x) (v 1) + ((L 1) x - c 1) * u * ψ x) ^ 2 + (2 * (fderiv ℝ ψ x) (v 2) + ((L 2) x - c 2) * u * ψ x) ^ 2 + 6 * d * (u * ψ x) ^ 2
      --> ⊢ (long)
      linear_combination q - 6*ψ x^2*e
    --> this : ∫ (x : E), r x / (r x + d) ^ 2 * ψ x ^ 2 ∂μ ≤ 8 * K + 2 * ∑ i, 0
    simpa using this
  have m : ∀ d, Measurable fun x => r x/(r x+d)^2 * ψ x^2 := fun d => (rc.continuous.measurable.div ((rc.continuous.measurable.add_const d).pow_const 2)).mul (a.continuous.measurable.pow_const 2)
  have m0 : Measurable fun x => 1/r x * ψ x^2 := (rc.continuous.measurable.const_div 1).mul (a.continuous.measurable.pow_const 2)
  have n0 : 0 ≤ᵐ[μ] fun x => 1/r x * ψ x^2 := ae_of_all _ fun x => by have := r0 x; /-> x : E;  this : 0 ≤ r x  ⊢ 0 x ≤ (fun x => 1 / r x * ψ x ^ 2) x -/ positivity
  have lim : ∫⁻ x, ENNReal.ofReal (1/r x * ψ x^2) ∂μ ≤ ENNReal.ofReal (8*K) := by
    have t : ∀ x, Tendsto (fun n : ℕ => r x/(r x+1/(n+1:ℝ))^2 * ψ x^2) atTop (𝓝 (1/r x * ψ x^2)) := by
      intro x
      --> x : E
      by_cases z : r x = 0
      --> z : r x = 0
      · simp [z]
      --> z : ¬r x = 0
      have e : 1/r x = r x/(r x+0)^2 := by rw [add_zero]; /-> ⊢ 1 / r x = r x / r x ^ 2 -/ field_simp
      rw [e]
      --> ⊢ Tendsto (fun n => r x / (r x + 1 / (↑n + 1)) ^ 2 * ψ x ^ 2) atTop (𝓝 (r x / (r x + 0) ^ 2 * ψ x ^ 2))
      exact (tendsto_const_nhds.div ((tendsto_one_div_add_atTop_nhds_zero_nat.const_add _).pow 2) (by simpa using z)).mul_const _
    rw [lintegral_congr fun x => (ENNReal.tendsto_ofReal (t x)).liminf_eq.symm]
    --> ⊢ ∫⁻ (a : E), liminf (fun a_1 => ENNReal.ofReal (r a / (r a + 1 / (↑a_1 + 1)) ^ 2 * ψ a ^ 2)) atTop ∂μ ≤ ENNReal.ofReal (8 * K)
    exact (lintegral_liminf_le fun n => (m _).ennreal_ofReal).trans (liminf_le_of_frequently_le' (.of_forall fun n => key _ (by positivity)))
  refine ⟨_, ?_, ⟨m0.aestronglyMeasurable, (hasFiniteIntegral_iff_ofReal n0).2 (lim.trans_lt ENNReal.ofReal_lt_top)⟩, rfl⟩
  --> ⊢ ∫ (x : E), (fun x => (1 / ∑ k, ((L k) x - c k) ^ 2) * ψ x ^ 2) x ∂μ ≤ 8 * K
  exact (integral_eq_lintegral_of_nonneg_ae n0 m0.aestronglyMeasurable).trans_le (ENNReal.toReal_le_of_le_ofReal (by positivity) lim)
end
abbrev Cf := Fin 11 → Space
instance : (volume : Measure Cf).IsAddHaarMeasure := Measure.pi.isAddHaarMeasure _
def ev (i : Fin 11) (k : Fin 3) : Cf := Pi.single i (EuclideanSpace.single k 1)
def Tk (ψ : Cf → ℝ) (i : Fin 11) (x : Cf) : ℝ := 1/2 * ∑ k, fderiv ℝ ψ x (ev i k)^2
structure St (ψ : Cf → ℝ) : Prop where (d : ContDiff ℝ 1 ψ) (c : HasCompactSupport ψ) (p : Pauli 6 ψ) (n : HI volume (fun x => ψ x^2) 1)
def EK (ψ : Cf → ℝ) (i : Fin 11) : ℝ := ∫ x, Tk ψ i x
def EN (ψ : Cf → ℝ) (i : Fin 11) (c : Space) : ℝ := ∫ x, 1/‖x i - c‖ * ψ x^2
def EE (ψ : Cf → ℝ) (i j : Fin 11) : ℝ := ∫ x, 1/‖x i - x j‖ * ψ x^2
section
variable {ψ : Cf → ℝ}
lemma sq_cs {f : Cf → ℝ} (h : HasCompactSupport f) : HasCompactSupport fun x => f x^2 := h.comp_left (g := fun t : ℝ => t^2) (by simp)
lemma sq_int {f : Cf → ℝ} (c : Continuous f) (h : HasCompactSupport f) : Integrable fun x => f x^2 := Continuous.integrable_of_hasCompactSupport (by fun_prop) (sq_cs h)
lemma sq_ipos {f : Cf → ℝ} (c : Continuous f) (h : HasCompactSupport f) (x : Cf) (hx : f x ≠ 0) : 0 < ∫ x, f x^2 :=
  Continuous.integral_pos_of_hasCompactSupport_nonneg_nonzero (f := fun x => f x^2) (x := x) (by fun_prop) (sq_cs h) (fun _ => sq_nonneg _) (pow_ne_zero 2 hx)
lemma St.ek (h : St ψ) (i : Fin 11) : HI volume (Tk ψ i) (EK ψ i) := by
  refine ⟨(integrable_finset_sum _ fun k _ => ?_).const_mul _, rfl⟩
  --> k : Fin 3;  x✝ : k ∈ Finset.univ  ⊢ Integrable (fun a => (fderiv ℝ ψ a) (ev i k) ^ 2) volume
  exact sq_int (f := fun x => fderiv ℝ ψ x (ev i k)) ((h.d.continuous_fderiv one_ne_zero).clm_apply continuous_const) (h.c.fderiv_apply ℝ _)
lemma nsq (a : Space) : ‖a‖^2 = ∑ k, a k^2 := by
  simp [EuclideanSpace.norm_sq_eq]
def crd (i : Fin 11) (k : Fin 3) : Cf →L[ℝ] ℝ := (EuclideanSpace.proj k).comp (ContinuousLinearMap.proj i)
lemma crd_ap (i : Fin 11) (k : Fin 3) (x : Cf) : crd i k x = x i k := rfl
lemma St.hardy (h : St ψ) (i : Fin 11) (c : Space) : ∃ w ≤ 8*EK ψ i, HI volume (fun x : Cf => 1/‖x i - c‖^2 * ψ x^2) w := by
  have := hardy0 volume h.d h.c (crd i) (fun k => c k) (ev i) (fun k l => by simp [crd_ap, ev]) (h.ek i)
  --> this : ∃ w ≤ 8 * EK ψ i, HI volume (fun x => (1 / ∑ k, ((crd i k) x - c.ofLp k) ^ 2) * ψ x ^ 2) w
  simpa only [nsq, crd_ap, PiLp.sub_apply] using this
lemma inv_le22 (r : ℝ) : 1/r ≤ 22 + 1/88 * (1/r^2) := by
  linear_combination (1/88) * sq_nonneg (1/r - 44)
lemma St.inv (h : St ψ) {r : Cf → ℝ} (c : Continuous r) (i : Integrable fun x => 1/r x^2 * ψ x^2) (p : ∀ x, 0 ≤ r x) : Integrable fun x => 1/r x * ψ x^2 := by
  refine ((h.n.1.const_mul 22).add (i.const_mul (1/88))).mono' ((c.measurable.const_div 1).mul (h.d.continuous.measurable.pow_const 2)).aestronglyMeasurable (ae_of_all _ fun x => ?_)
  --> x : Cf
  --> ⊢ ‖1 / r x * ψ x ^ 2‖ ≤ ((fun x => 22 * ψ x ^ 2) + fun x => 1 / 88 * (1 / r x ^ 2 * ψ x ^ 2)) x
  rw [norm_of_nonneg (by have := p x; positivity), Pi.add_apply]
  --> ⊢ 1 / r x * ψ x ^ 2 ≤ 22 * ψ x ^ 2 + 1 / 88 * (1 / r x ^ 2 * ψ x ^ 2)
  linear_combination ψ x^2 * inv_le22 (r x)
lemma St.en (h : St ψ) (i : Fin 11) (c : Space) : HI volume (fun x : Cf => 1/‖x i - c‖ * ψ x^2) (EN ψ i c) := by
  obtain ⟨w, _, k⟩ := h.hardy i c
  --> w : ℝ;  left✝ : w ≤ 8 * EK ψ i;  k : HI volume (fun x => 1 / ‖x i - c‖ ^ 2 * ψ x ^ 2) w
  exact ⟨h.inv (by fun_prop) k.1 fun _ => norm_nonneg _, rfl⟩
lemma St.ee (h : St ψ) {i j : Fin 11} (n : j ≠ i) : HI volume (fun x : Cf => 1/‖x i - x j‖ * ψ x^2) (EE ψ i j) := by
  obtain ⟨w, _, k⟩ := hardy0 volume h.d h.c (fun k => crd i k - crd j k) (fun k => 0) (ev i) (fun k l => by simp [crd_ap, ev, n]) (h.ek i)
  --> w : ℝ;  left✝ : w ≤ 8 * EK ψ i
  --> k : HI volume (fun x => (1 / ∑ k, ((crd i k - crd j k) x - 0) ^ 2) * ψ x ^ 2) w
  refine ⟨h.inv (by fun_prop) ?_ fun _ => norm_nonneg _, rfl⟩
  --> ⊢ Integrable (fun x => 1 / ‖x i - x j‖ ^ 2 * ψ x ^ 2) volume
  simpa only [nsq, crd_ap, PiLp.sub_apply, ContinuousLinearMap.sub_apply, sub_zero] using k.1
end
end Q
end

-- ===== part I1 =====
noncomputable section
open MeasureTheory Real Filter Topology
namespace Q
def Zn : ℕ → ℝ | 0 => 5 | 1 => 3 | _ => 1
def Rn : ℕ → Space | 0 => !₂[0, 0, 1.83] | 1 => !₂[0, 0, -2.907] | 2 => !₂[2.042, 0, 2.796] | 3 => !₂[-2.042, 0, 2.796] | _ => !₂[0, 0, -6.022]
def vnn (t : ℝ) : ℝ := ∑ a ∈ Finset.range 5, ∑ b ∈ Finset.range a, Zn b * Zn a / ‖t • Rn b - t • Rn a‖
def pot (t : ℝ) (x : Cf) : ℝ := ∑ i, (∑ j ∈ Finset.Iio i, 1/‖x i - x j‖ - ∑ a ∈ Finset.range 5, Zn a * (1/‖x i - t • Rn a‖)) + vnn t
abbrev Mol (t : ℝ) := molecule 11 6 (dilated t nuclei)
lemma Zn_nn (a : ℕ) : 0 ≤ Zn a := by
  unfold Zn; /-> ⊢ 0 ≤ match a with | 0 => 5 | 1 => 3 | x => 1 -/ split <;> norm_num
lemma en_eq (t : ℝ) (ψ : Cf → ℝ) : (Mol t).energy ψ = ∫ x, (∑ i, Tk ψ i x + pot t x * ψ x^2) := by
  unfold Particles.energy
  --> ⊢ ∫ (x : Fin 11 → Space), kinetic (Mol t).mass ψ x + (Mol t).potential x * ψ x ^ 2 = …
  congr 1; ext x; congr 1
  --> x : Fin 11 → Space  ⊢ kinetic (Mol t).mass ψ x = ∑ i, Tk ψ i x
  · simp only [kinetic, Tk, Finset.mul_sum, molecule, ev]
    --> ⊢ ∑ x_1, ∑ x_2, (fderiv ℝ ψ x) (Pi.single x_1 (EuclideanSpace.single x_2 1)) ^ 2 / (2 * 1) = ∑ i, ∑ i_1, 1 / 2 * (fderiv ℝ ψ x) (Pi.single i (EuclideanSpace.single i_1 1)) ^ 2
    exact Finset.sum_congr rfl fun i _ => Finset.sum_congr rfl fun k _ => by ring
  --> x : Fin 11 → Space  ⊢ (Mol t).potential x * ψ x ^ 2 = pot t x * ψ x ^ 2
  congr 1
  --> ⊢ (Mol t).potential x = pot t x
  show coulomb _ x + nuclearRepulsion _ = _ + _
  --> ⊢ coulomb (dilated t nuclei) x + nuclearRepulsion (dilated t nuclei) = ∑ i, (∑ j < i, 1 / ‖x i - x j‖ - ∑ a ∈ Finset.range 5, Zn a * (1 / ‖x i - t • Rn a‖)) + vnn t
  congr 1
  --> ⊢ coulomb (dilated t nuclei) x = …
  · refine Finset.sum_congr rfl fun i _ => ?_
    --> i : Fin 11;  x✝ : i ∈ Finset.univ
    --> ⊢ ∑ j < i, 1 / ‖x i - x j‖ - (List.map (fun n => n.1 / ‖x i - n.2‖) (dilated t nuclei)).sum = ∑ j < i, 1 / ‖x i - x j‖ - …
    simp only [dilated, nuclei, List.map, List.sum_cons, List.sum_nil, Finset.sum_range_succ, Finset.sum_range_zero, Zn, Rn]; ring
  --> ⊢ nuclearRepulsion (dilated t nuclei) = vnn t
  simp only [dilated, nuclei, nuclearRepulsion, vnn, List.map, List.sum_cons, List.sum_nil, Finset.sum_range_succ, Finset.sum_range_zero, Zn, Rn]; ring
lemma toSt {t : ℝ} {ψ : Cf → ℝ} (h : (Mol t).IsState ψ) : St ψ := by
  exact ⟨h.1.of_le (by simp), h.2.1, h.2.2.1, integrable_of_integral_eq_one h.2.2.2, h.2.2.2⟩
lemma St.pot {ψ : Cf → ℝ} (h : St ψ) (t : ℝ) : HI volume (fun x => pot t x * ψ x^2) (∑ i, (∑ j ∈ Finset.Iio i, EE ψ i j - ∑ a ∈ Finset.range 5, Zn a * EN ψ i (t • Rn a)) + vnn t) := by
  refine ((HI.sum Finset.univ fun i _ => (HI.sum (Finset.Iio i) fun j hj => h.ee (Finset.mem_Iio.1 hj).ne).sub (HI.sum (Finset.range 5) fun a _ => (h.en i (t • Rn a)).mul (Zn a))).add (h.n.mul (vnn t))).cg (fun x => ?_) (by rw [mul_one])
  --> x : Cf
  --> ⊢ ∑ i, (∑ i_1 < i, 1 / ‖x i - x i_1‖ * ψ x ^ 2 - ∑ i_1 ∈ Finset.range 5, Zn i_1 * (1 / ‖x i - t • Rn i_1‖ * ψ x ^ 2)) + vnn t * ψ x ^ 2 = Q.pot t x * ψ x ^ 2
  simp only [Q.pot, add_mul, sub_mul, Finset.sum_mul, mul_assoc]
lemma LB_of {t L : ℝ} (h : ∀ ψ, St ψ → L ≤ ∑ i, (EK ψ i - ∑ a ∈ Finset.range 5, Zn a * EN ψ i (t • Rn a)) + ∑ i, ∑ j ∈ Finset.Iio i, EE ψ i j + vnn t) : LB t L := by
  rintro e ⟨ψ, s, rfl⟩
  --> ψ : (Fin 11 → Space) → ℝ;  s : ψ ∈ {ψ | (molecule 11 6 (dilated t nuclei)).IsState ψ}
  --> ⊢ L ≤ (molecule 11 6 (dilated t nuclei)).energy ψ
  have s := toSt s
  --> s : St ψ
  rw [en_eq, ((HI.sum Finset.univ fun i _ => s.ek i).add (s.pot t)).2]
  --> ⊢ L ≤ ∑ i, EK ψ i + (∑ i, (∑ j < i, EE ψ i j - ∑ a ∈ Finset.range 5, Zn a * EN ψ i (t • Rn a)) + vnn t)
  have := h ψ s
  --> this : L ≤ ∑ i, (EK ψ i - ∑ a ∈ Finset.range 5, Zn a * EN ψ i (t • Rn a)) + ∑ i, ∑ j < i, EE ψ i j + vnn t
  simp only [Finset.sum_sub_distrib] at this ⊢
  --> this : L ≤ ∑ x, EK ψ x - ∑ x, ∑ a ∈ Finset.range 5, Zn a * EN ψ x (t • Rn a) + ∑ i, ∑ j < i, EE ψ i j + vnn t
  --> ⊢ L ≤ ∑ i, EK ψ i + (∑ x, ∑ j < x, EE ψ x j - ∑ x, ∑ a ∈ Finset.range 5, Zn a * EN ψ x (t • Rn a) + vnn t)
  linarith only [this]
lemma stab : ∃ C, ∀ t, LB t C := by
  refine ⟨∑ i : Fin 11, (-242) + 0 + 0, fun t => LB_of fun ψ s => add_le_add (add_le_add (Finset.sum_le_sum fun i _ => ?_) ?_) ?_⟩
  --> t : ℝ;  ψ : Cf → ℝ;  s : St ψ;  i : Fin 11;  x✝ : i ∈ Finset.univ
  --> ⊢ -242 ≤ EK ψ i - ∑ a ∈ Finset.range 5, Zn a * EN ψ i (t • Rn a)
  · have : ∀ c, EN ψ i c ≤ 22 + EK ψ i/11 := fun c => by
      --> c : Space  ⊢ EN ψ i c ≤ 22 + EK ψ i / 11
      obtain ⟨w, a, b⟩ := s.hardy i c
      --> w : ℝ;  a : w ≤ 8 * EK ψ i;  b : HI volume (fun x => 1 / ‖x i - c‖ ^ 2 * ψ x ^ 2) w
      have := (s.en i c).le ((s.n.mul 22).add (b.mul (1/88))) fun x => by linear_combination ψ x^2 * inv_le22 ‖x i - c‖
      --> this : EN ψ i c ≤ 22 * 1 + 1 / 88 * w
      linarith
    simp only [Finset.sum_range_succ, Finset.sum_range_zero, Zn]
    --> ⊢ -242 ≤ EK ψ i - (0 + 5 * EN ψ i (t • Rn 0) + 3 * EN ψ i (t • Rn 1) + 1 * EN ψ i (t • Rn 2) + 1 * EN ψ i (t • Rn 3) + 1 * EN ψ i (t • Rn 4))
    linarith [this (t • Rn 0), this (t • Rn 1), this (t • Rn 2), this (t • Rn 3), this (t • Rn 4)]
  --> t : ℝ;  ψ : Cf → ℝ;  s : St ψ  ⊢ 0 ≤ ∑ i, ∑ j < i, EE ψ i j
  · exact Finset.sum_nonneg fun i _ => Finset.sum_nonneg fun j _ => integral_nonneg fun x => by positivity
  --> t : ℝ;  ψ : Cf → ℝ;  s : St ψ  ⊢ 0 ≤ vnn t
  · exact Finset.sum_nonneg fun i _ => Finset.sum_nonneg fun j _ => div_nonneg (mul_nonneg (Zn_nn _) (Zn_nn _)) (norm_nonneg _)
lemma pot_sc {l : ℝ} (h : 0 < l) (t : ℝ) (x : Cf) : pot t x = l * pot (l*t) (l • x) := by
  have e : ∀ a r : ℝ, l * (a/(l*r)) = a/r := fun a r => by rw [← mul_div_assoc, mul_div_mul_left _ _ h.ne']
  simp only [pot, vnn, Pi.smul_apply, mul_smul, ← smul_sub, norm_smul, norm_of_nonneg h.le, mul_add, mul_sub, Finset.mul_sum, e, mul_left_comm l (Zn _)]
lemma scal : Scal := by
  rintro t ht e ⟨ψ, s, rfl⟩
  --> t : ℝ;  ht : t > 0;  ψ : (Fin 11 → Space) → ℝ
  --> s : ψ ∈ {ψ | (molecule 11 6 (dilated t nuclei)).IsState ψ}
  --> ⊢ ∃ a b, (molecule 11 6 (dilated t nuclei)).energy ψ = a / t ^ 2 + b / t ∧ ∀ s > 0, a / s ^ 2 + b / s ∈ En s
  have S := toSt s
  --> S : St ψ
  obtain ⟨K, hK⟩ : ∃ K, HI volume (fun x => ∑ i, Tk ψ i x) K := ⟨_, HI.sum Finset.univ fun i _ => S.ek i⟩
  obtain ⟨V, hV⟩ : ∃ V, HI volume (fun x => pot t x * ψ x^2) V := ⟨_, S.pot t⟩
  refine ⟨t^2*K, t*V, by rw [en_eq, (hK.add hV).2]; field_simp, fun u hu => ?_⟩
  --> u : ℝ;  hu : u > 0  ⊢ t ^ 2 * K / u ^ 2 + t * V / u ∈ En u
  obtain ⟨l, hl, rfl⟩ : ∃ l > 0, t = l*u := ⟨t/u, by positivity, by field_simp⟩
  --> ⊢ (l * u) ^ 2 * K / u ^ 2 + l * u * V / u ∈ En u
  obtain ⟨c, hc⟩ : ∃ c : ℝ, ∀ f : Cf → ℝ, ∫ x, c^2 * f (l • x) = ∫ x, f x := by
    refine ⟨√(l^Module.finrank ℝ Cf), fun f => ?_⟩
    --> f : Cf → ℝ  ⊢ ∫ (x : Cf), √(l ^ Module.finrank ℝ Cf) ^ 2 * f (l • x) = ∫ (x : Cf), f x
    rw [integral_const_mul, Measure.integral_comp_smul_of_nonneg volume f l (hR := hl.le), sq_sqrt (by positivity), smul_eq_mul, mul_inv_cancel_left₀ (by positivity)]
  refine ⟨fun x => c * ψ (l • x), ⟨contDiff_const.mul (s.1.comp (contDiff_const_smul l)), (S.c.comp_smul hl.ne').mul_left, fun i j a b x => ?_, ?_⟩, ?_⟩
  --> i j : Fin 11;  a : i ≠ j;  b : ↑i < 6 ↔ ↑j < 6;  x : Fin 11 → Space
  --> ⊢ (fun x => c * ψ (l • x)) (x ∘ ⇑(Equiv.swap i j)) = -(fun x => c * ψ (l • x)) x
  · have := S.p i j a b (l • x)
    --> this : ψ ((l • x) ∘ ⇑(Equiv.swap i j)) = -ψ (l • x)
    show c * ψ ((l • x) ∘ _) = _
    --> ⊢ c * ψ ((l • x) ∘ ⇑(Equiv.swap i j)) = -(fun x => c * ψ (l • x)) x
    rw [this]; /-> ⊢ c * -ψ (l • x) = -(fun x => c * ψ (l • x)) x -/ ring
  --> ⊢ ∫ (x : Fin 11 → Space), (fun x => c * ψ (l • x)) x ^ 2 = 1
  · simp only [mul_pow]; /-> ⊢ ∫ (x : Fin 11 → Space), c ^ 2 * ψ (l • x) ^ 2 = 1 -/ exact (hc fun x => ψ x^2).trans S.n.2
  --> ⊢ ((molecule 11 6 (dilated u nuclei)).energy fun x => c * ψ (l • x)) = (l * u) ^ 2 * K / u ^ 2 + l * u * V / u
  have d : ∀ x v, fderiv ℝ (fun x => c * ψ (l • x)) x v = c * l * fderiv ℝ ψ (l • x) v := fun x v => by
    --> x v : Fin 11 → Space  ⊢ (fderiv ℝ (fun x => c * ψ (l • x)) x) v = c * l * (fderiv ℝ ψ (l • x)) v
    have : HasFDerivAt (fun x => c * ψ (l • x)) _ x := ((S.d.differentiable one_ne_zero (l • x)).hasFDerivAt.comp x ((hasFDerivAt_id (𝕜 := ℝ) x).const_smul l)).const_mul c
    --> this : HasFDerivAt (fun x => c * ψ (l • x)) (c • fderiv ℝ ψ (l • x) ∘SL (l • ContinuousLinearMap.id ℝ (Fin 11 → Space))) x
    rw [this.fderiv]; /-> ⊢ (c • fderiv ℝ ψ (l • x) ∘SL (l • ContinuousLinearMap.id ℝ (Fin 11 → Space))) v = c * l * (fderiv ℝ ψ (l • x)) v -/ simp [mul_assoc]
  have k : ∀ i x, Tk (fun x => c * ψ (l • x)) i x = (c*l)^2 * Tk ψ i (l • x) := fun i x => by
    --> i : Fin 11;  x : Cf  ⊢ Tk (fun x => c * ψ (l • x)) i x = (c * l) ^ 2 * Tk ψ i (l • x)
    simp only [Tk, d, Fin.sum_univ_three]; /-> ⊢ 1 / 2 * ((c * l * (fderiv ℝ ψ (l • x)) (ev i 0)) ^ 2 + (c * l * (fderiv ℝ ψ (l • x)) (ev i 1)) ^ 2 + (c * l * (fderiv ℝ ψ (l • x)) (ev i 2)) ^ 2) = (c * l) ^ 2 * (1 / 2 * ((fderiv ℝ ψ (l • x)) (ev i 0) ^ 2 + (fderiv ℝ ψ (l • x)) (ev i 1) ^ 2 + (fderiv ℝ ψ (l • x)) (ev i 2) ^ 2)) -/ ring
  have e : (l*u)^2*K/u^2 + l*u*V/u = l^2*K + l*V := by field_simp
  rw [en_eq, e, ← ((hK.mul (l^2)).add (hV.mul l)).2]
  --> ⊢ ∫ (x : Cf), ∑ i, Tk (fun x => c * ψ (l • x)) i x + pot u x * (c * ψ (l • x)) ^ 2 = ∫ (x : Cf), (fun x => l ^ 2 * ∑ i, Tk ψ i x + l * (pot (l * u) x * ψ x ^ 2)) x
  refine Eq.trans ?_ (hc _)
  --> ⊢ … = ∫ (x : Cf), c ^ 2 * (l ^ 2 * ∑ i, Tk ψ i (l • x) + l * (pot (l * u) (l • x) * ψ (l • x) ^ 2))
  congr 1; ext x
  --> x : Cf
  --> ⊢ ∑ i, Tk (fun x => c * ψ (l • x)) i x + pot u x * (c * ψ (l • x)) ^ 2 = c ^ 2 * (l ^ 2 * ∑ i, Tk ψ i (l • x) + l * (pot (l * u) (l • x) * ψ (l • x) ^ 2))
  simp only [k, ← Finset.mul_sum]
  --> ⊢ (c * l) ^ 2 * ∑ i, Tk ψ i (l • x) + pot u x * (c * ψ (l • x)) ^ 2 = …
  rw [pot_sc hl u x]; /-> ⊢ (c * l) ^ 2 * ∑ i, Tk ψ i (l • x) + l * pot (l * u) (l • x) * (c * ψ (l • x)) ^ 2 = … -/ ring
lemma en_sp {φ : Cf → ℝ} (S : St φ) : (Mol 1).energy φ = ∑ i, 1/2 * ∑ k, (∫ x, fderiv ℝ φ x (ev i k)^2) + ∫ x, pot 1 x * φ x^2 := by
  have ik : ∀ i k, HI volume (fun x => fderiv ℝ φ x (ev i k)^2) (∫ x, fderiv ℝ φ x (ev i k)^2) := fun i k => by
    --> i : Fin 11;  k : Fin 3
    --> ⊢ HI volume (fun x => (fderiv ℝ φ x) (ev i k) ^ 2) (∫ (x : Cf), (fderiv ℝ φ x) (ev i k) ^ 2)
    have := S.d.continuous_fderiv one_ne_zero
    --> this : Continuous (fderiv ℝ φ)
    have c := (S.c.fderiv_apply ℝ (ev i k)).comp_left (g := fun t : ℝ => t^2) (by simp)
    --> c : HasCompactSupport ((fun t => t ^ 2) ∘ fun x => (fderiv ℝ φ x) (ev i k))
    exact ⟨Continuous.integrable_of_hasCompactSupport (by fun_prop) c, rfl⟩
  have := ((HI.sum Finset.univ fun i _ => (HI.sum Finset.univ fun k _ => ik i k).mul (1/2)).add (S.pot 1)).2
  --> this : ∫ (x : Cf), (fun x => ∑ i, 1 / 2 * ∑ i_1, (fderiv ℝ φ x) (ev i i_1) ^ 2 + pot 1 x * φ x ^ 2) x = (∑ i, 1 / 2 * ∑ i_1, ∫ (x : Cf), (fderiv ℝ φ x) (ev i i_1) ^ 2) + (∑ i, (∑ j < i, EE φ i j - ∑ a ∈ Finset.range 5, Zn a * EN φ i (1 • Rn a)) + vnn 1)
  rw [en_eq, (S.pot 1).2]
  --> ⊢ ∫ (x : Cf), ∑ i, Tk φ i x + pot 1 x * φ x ^ 2 = … + (∑ i, (∑ j < i, EE φ i j - ∑ a ∈ Finset.range 5, Zn a * EN φ i (1 • Rn a)) + vnn 1)
  exact this
lemma cutoff {Ψ : Cf → ℝ} (d : ContDiff ℝ (⊤:ℕ∞) Ψ) (p : Pauli 6 Ψ) {n K V U : ℝ} (hn : HI volume (fun x => Ψ x^2) n) (hK : HI volume (fun x => ∑ i, Tk Ψ i x) K)
    (hV : HI volume (fun x => pot 1 x * Ψ x^2) V) (h : K + V < U * n) : ∃ e ∈ En 1, e < U := by
  obtain ⟨χ, cd, cs, c0, cp⟩ : ∃ χ : Cf → ℝ, ContDiff ℝ (⊤:ℕ∞) χ ∧ HasCompactSupport χ ∧ χ 0 = 1 ∧ ∀ (σ : Equiv.Perm (Fin 11)) x, χ (x ∘ σ) = χ x := by
    let b : ContDiffBump (0:Space) := ⟨1, 2, one_pos, one_lt_two⟩
    refine ⟨fun x => ∏ i, b (x i), contDiff_prod fun i _ => b.contDiff.comp (contDiff_apply ℝ Space i), ?_, ?_, fun σ x => Equiv.prod_comp σ fun i => b (x i)⟩
    --> ⊢ HasCompactSupport fun x => ∏ i, ↑b (x i)
    · refine HasCompactSupport.intro (isCompact_univ_pi fun _ => b.hasCompactSupport) fun x hx => ?_
      --> x : Cf;  hx : x ∉ Set.univ.pi fun x => tsupport ↑b  ⊢ ∏ i, ↑b (x i) = 0
      obtain ⟨i, hi⟩ := not_forall.1 (mt Set.mem_univ_pi.2 hx)
      --> i : Fin 11;  hi : x i ∉ tsupport ↑b
      exact Finset.prod_eq_zero (Finset.mem_univ i) (image_eq_zero_of_notMem_tsupport hi)
    --> ⊢ (fun x => ∏ i, ↑b (x i)) 0 = 1
    · exact Finset.prod_eq_one fun i _ => b.one_of_mem_closedBall (Metric.mem_closedBall_self b.rIn_pos.le)
  have c1 : ContDiff ℝ 1 χ := cd.of_le (by simp)
  have d1 : ContDiff ℝ 1 Ψ := d.of_le (by simp)
  have cc := c1.continuous
  --> cc : Continuous χ
  have cf := c1.continuous_fderiv one_ne_zero
  --> cf : Continuous (fderiv ℝ χ)
  have dc := d1.continuous
  --> dc : Continuous Ψ
  have df := d1.continuous_fderiv one_ne_zero
  --> df : Continuous (fderiv ℝ Ψ)
  obtain ⟨A, hA⟩ := cs.exists_bound_of_continuous cc
  --> A : ℝ;  hA : ∀ (x : Cf), ‖χ x‖ ≤ A
  have sm : ∀ ε : ℝ, Continuous fun x : Cf => ε • x := fun ε => continuous_const_smul ε
  have sm' : ∀ x : Cf, Continuous fun ε : ℝ => ε • x := fun x => continuous_id.smul continuous_const
  let D := fun (v : Cf) (ε : ℝ) (x : Cf) => χ (ε • x) * fderiv ℝ Ψ x v + ε * fderiv ℝ χ (ε • x) v * Ψ x
  have t1 : ∀ f : Cf → ℝ, Integrable f → ContinuousAt (fun ε : ℝ => ∫ x, χ (ε • x)^2 * f x) 0 := fun f i =>
    continuousAt_of_dominated (bound := fun x => A^2 * ‖f x‖) (.of_forall fun ε => ((cc.comp (sm ε)).pow 2).aestronglyMeasurable.mul i.1)
      (.of_forall fun ε => ae_of_all _ fun x => by rw [norm_mul, norm_pow]; /-> f : Cf → ℝ;  i : Integrable f volume;  ε : ℝ;  x : Cf  ⊢ ‖χ (ε • x)‖ ^ 2 * ‖f x‖ ≤ A ^ 2 * ‖f x‖ -/ exact mul_le_mul_of_nonneg_right (pow_le_pow_left₀ (norm_nonneg _) (hA _) 2) (norm_nonneg _))
      (i.norm.const_mul _) (ae_of_all _ fun x => (((cc.comp (sm' x)).pow 2).mul continuous_const).continuousAt)
  have ik : ∀ i k, Integrable fun x => fderiv ℝ Ψ x (ev i k)^2 := fun i k => by
    --> i : Fin 11;  k : Fin 3  ⊢ Integrable (fun x => (fderiv ℝ Ψ x) (ev i k) ^ 2) volume
    refine (hK.1.const_mul 2).mono' ((df.clm_apply continuous_const).pow 2).aestronglyMeasurable (ae_of_all _ fun x => ?_)
    --> x : Cf  ⊢ ‖(fderiv ℝ Ψ x) (ev i k) ^ 2‖ ≤ 2 * ∑ i, Tk Ψ i x
    have a := Finset.single_le_sum (f := fun i => Tk Ψ i x) (fun i _ => by unfold Tk; positivity) (Finset.mem_univ i)
    --> a : Tk Ψ i x ≤ ∑ x_1, Tk Ψ x_1 x
    have b := Finset.single_le_sum (f := fun k => fderiv ℝ Ψ x (ev i k)^2) (fun i _ => sq_nonneg _) (Finset.mem_univ k)
    --> b : (fderiv ℝ Ψ x) (ev i k) ^ 2 ≤ ∑ x_1, (fderiv ℝ Ψ x) (ev i x_1) ^ 2
    have c : Tk Ψ i x = 1/2 * ∑ k, fderiv ℝ Ψ x (ev i k)^2 := rfl
    rw [norm_of_nonneg (sq_nonneg _)]; /-> ⊢ (fderiv ℝ Ψ x) (ev i k) ^ 2 ≤ 2 * ∑ i, Tk Ψ i x -/ linarith only [a, b, c]
  have t2 : ∀ i k, ContinuousAt (fun ε : ℝ => ∫ x, D (ev i k) ε x^2) 0 := fun i k => by
    --> i : Fin 11;  k : Fin 3  ⊢ ContinuousAt (fun ε => ∫ (x : Cf), D (ev i k) ε x ^ 2) 0
    obtain ⟨B, hB⟩ := (cs.fderiv_apply ℝ (ev i k)).exists_bound_of_continuous (cf.clm_apply continuous_const)
    --> B : ℝ;  hB : ∀ (x : Cf), ‖(fderiv ℝ χ x) (ev i k)‖ ≤ B
    refine continuousAt_of_dominated (bound := fun x => 2*A^2 * fderiv ℝ Ψ x (ev i k)^2 + 2*B^2*Ψ x^2) (.of_forall fun ε => Continuous.aestronglyMeasurable (by simp only [D]; fun_prop)) ?_
      (((ik i k).const_mul _).add (hn.1.const_mul _)) (ae_of_all _ fun x => Continuous.continuousAt (by simp only [D]; /-> x : Cf  ⊢ Continuous fun x_1 => (χ (x_1 • x) * (fderiv ℝ Ψ x) (ev i k) + x_1 * (fderiv ℝ χ (x_1 • x)) (ev i k) * Ψ x) ^ 2 -/ fun_prop))
    --> ⊢ ∀ᶠ (x : ℝ) in 𝓝 0, ∀ᵐ (a : Cf), ‖D (ev i k) x a ^ 2‖ ≤ 2 * A ^ 2 * (fderiv ℝ Ψ a) (ev i k) ^ 2 + 2 * B ^ 2 * Ψ a ^ 2
    filter_upwards [Metric.closedBall_mem_nhds (0:ℝ) one_pos] with ε he
    --> ε : ℝ;  he : ε ∈ Metric.closedBall 0 1
    --> ⊢ ∀ᵐ (a : Cf), ‖D (ev i k) ε a ^ 2‖ ≤ 2 * A ^ 2 * (fderiv ℝ Ψ a) (ev i k) ^ 2 + 2 * B ^ 2 * Ψ a ^ 2
    refine ae_of_all _ fun x => ?_
    --> x : Cf  ⊢ ‖D (ev i k) ε x ^ 2‖ ≤ 2 * A ^ 2 * (fderiv ℝ Ψ x) (ev i k) ^ 2 + 2 * B ^ 2 * Ψ x ^ 2
    have a : χ (ε • x)^2 ≤ A^2 := by simpa using pow_le_pow_left₀ (norm_nonneg _) (hA (ε • x)) 2
    have b : (ε * fderiv ℝ χ (ε • x) (ev i k))^2 ≤ B^2 := by
      simpa only [norm_eq_abs, sq_abs, one_mul] using pow_le_pow_left₀ (norm_nonneg _) (norm_mul_le_of_le (mem_closedBall_zero_iff.1 he) (hB (ε • x))) 2
    rw [norm_of_nonneg (sq_nonneg _)]
    --> ⊢ D (ev i k) ε x ^ 2 ≤ 2 * A ^ 2 * (fderiv ℝ Ψ x) (ev i k) ^ 2 + 2 * B ^ 2 * Ψ x ^ 2
    simp only [D]
    --> ⊢ (χ (ε • x) * (fderiv ℝ Ψ x) (ev i k) + ε * (fderiv ℝ χ (ε • x)) (ev i k) * Ψ x) ^ 2 ≤ …
    linear_combination 2*fderiv ℝ Ψ x (ev i k)^2*a + 2*Ψ x^2*b + sq_nonneg (χ (ε • x) * fderiv ℝ Ψ x (ev i k) - ε * fderiv ℝ χ (ε • x) (ev i k) * Ψ x)
  let F := fun ε : ℝ => ∑ i, 1/2 * ∑ k, (∫ x, D (ev i k) ε x^2) + (∫ x, χ (ε • x)^2 * (pot 1 x * Ψ x^2)) - U * ∫ x, χ (ε • x)^2 * Ψ x^2
  have t3 : ContinuousAt F 0 := (Tendsto.add (tendsto_finset_sum _ fun i _ => (tendsto_finset_sum _ fun k _ => t2 i k).const_mul _) (t1 _ hV.1)).sub (Tendsto.const_mul U (t1 _ hn.1))
  have F0 : F 0 < 0 := by
    have := (HI.sum Finset.univ fun i _ => (HI.sum Finset.univ fun k _ => ⟨ik i k, rfl⟩).mul (1/2)).2.symm.trans hK.2
    --> this : ∑ i, 1 / 2 * ∑ i_1, ∫ (x : Cf), (fderiv ℝ Ψ x) (ev i i_1) ^ 2 ∂volume = K
    simp only [F, D, zero_smul, c0, one_mul, zero_mul, add_zero, one_pow, hV.2, hn.2, this]
    --> ⊢ K + V - U * n < 0
    linarith only [h]
  obtain ⟨ε, e0, he⟩ := (t3.eventually (gt_mem_nhds F0)).exists_gt
  --> ε : ℝ;  e0 : 0 < ε;  he : F ε < 0
  have de : ∀ c x v, fderiv ℝ (fun x => c * (χ (ε • x) * Ψ x)) x v = c * D v ε x := fun c x v => by
    --> c : ℝ;  x v : Cf  ⊢ (fderiv ℝ (fun x => c * (χ (ε • x) * Ψ x)) x) v = c * D v ε x
    have : HasFDerivAt (fun x => c * (χ (ε • x) * Ψ x)) _ x := (((c1.differentiable one_ne_zero (ε • x)).hasFDerivAt.comp x ((hasFDerivAt_id (𝕜 := ℝ) x).const_smul ε)).fun_mul (d1.differentiable one_ne_zero x).hasFDerivAt).const_mul c
    --> this : HasFDerivAt (fun x => c * (χ (ε • x) * Ψ x)) (c • ((χ ∘ HSMul.hSMul ε) x • fderiv ℝ Ψ x + Ψ x • fderiv ℝ χ (ε • x) ∘SL (ε • ContinuousLinearMap.id ℝ Cf))) x
    rw [this.fderiv]; simp [D]; /-> ⊢ c * (χ (ε • x) * (fderiv ℝ Ψ x) v) + c * (Ψ x * (ε * (fderiv ℝ χ (ε • x)) v)) = c * (χ (ε • x) * (fderiv ℝ Ψ x) v + ε * (fderiv ℝ χ (ε • x)) v * Ψ x) -/ ring
  have sp : HasCompactSupport fun x => χ (ε • x) * Ψ x := (cs.comp_smul e0.ne').mul_right
  have N0 : 0 < ∫ x, χ (ε • x)^2 * Ψ x^2 := by
    by_cases z : ∀ x, χ (ε • x) * Ψ x = 0
    --> z : ∀ (x : Cf), χ (ε • x) * Ψ x = 0
    · have a : ∀ x v, D v ε x = 0 := fun x v => by have := de 1 x v; simp only [z] at this; /-> x v : Cf;  this : (fderiv ℝ (fun x => 1 * 0) x) v = 1 * D v ε x  ⊢ D v ε x = 0 -/ simpa using this.symm
      simp only [F, a, mul_left_comm _ (pot 1 _), ← mul_pow, z] at he
      --> he : ((∑ x, 1 / 2 * ∑ x, ∫ (x : Cf), 0 ^ 2) + ∫ (x : Cf), pot 1 x * 0 ^ 2) - U * ∫ (x : Cf), 0 ^ 2 < 0
      simp at he
    --> z : ¬∀ (x : Cf), χ (ε • x) * Ψ x = 0
    obtain ⟨x, hx⟩ := not_forall.1 z
    --> x : Cf;  hx : ¬χ (ε • x) * Ψ x = 0
    simp only [← mul_pow]
    --> ⊢ 0 < ∫ (x : Cf), (χ (ε • x) * Ψ x) ^ 2
    exact sq_ipos (f := fun x => χ (ε • x) * Ψ x) ((cc.comp (sm ε)).mul dc) sp x hx
  obtain ⟨c, c2, hc⟩ : ∃ c : ℝ, 0 < c^2 ∧ c^2 * ∫ x, χ (ε • x)^2 * Ψ x^2 = 1 := ⟨√_, by rw [sq_sqrt (inv_pos.2 N0).le]; /-> ⊢ 0 < (∫ (x : Cf), χ (ε • x) ^ 2 * Ψ x ^ 2)⁻¹ ∧ (∫ (x : Cf), χ (ε • x) ^ 2 * Ψ x ^ 2)⁻¹ * ∫ (x : Cf), χ (ε • x) ^ 2 * Ψ x ^ 2 = 1 -/ exact ⟨inv_pos.2 N0, inv_mul_cancel₀ N0.ne'⟩⟩
  have s : (Mol 1).IsState fun x => c * (χ (ε • x) * Ψ x) := by
    refine ⟨contDiff_const.mul ((cd.comp (contDiff_const_smul ε)).mul d), sp.mul_left, fun i j a b x => ?_, ?_⟩
    --> i j : Fin 11;  a : i ≠ j;  b : ↑i < 6 ↔ ↑j < 6;  x : Fin 11 → Space
    --> ⊢ (fun x => c * (χ (ε • x) * Ψ x)) (x ∘ ⇑(Equiv.swap i j)) = -(fun x => c * (χ (ε • x) * Ψ x)) x
    · show c * (χ ((ε • x) ∘ Equiv.swap i j) * _) = _
      --> ⊢ c * (χ ((ε • x) ∘ ⇑(Equiv.swap i j)) * Ψ (x ∘ ⇑(Equiv.swap i j))) = -(fun x => c * (χ (ε • x) * Ψ x)) x
      rw [cp, p i j a b]; /-> ⊢ c * (χ (ε • x) * -Ψ x) = -(fun x => c * (χ (ε • x) * Ψ x)) x -/ ring
    --> ⊢ ∫ (x : Fin 11 → Space), (fun x => c * (χ (ε • x) * Ψ x)) x ^ 2 = 1
    · simp only [mul_pow, integral_const_mul, hc]
  refine ⟨_, ⟨_, s, rfl⟩, ?_⟩
  --> ⊢ ((molecule 11 6 (dilated 1 nuclei)).energy fun x => c * (χ (ε • x) * Ψ x)) < U
  have S := toSt s
  --> S : St fun x => c * (χ (ε • x) * Ψ x)
  rw [en_sp S]
  --> ⊢ (∑ i, 1 / 2 * ∑ k, ∫ (x : Cf), (fderiv ℝ (fun x => c * (χ (ε • x) * Ψ x)) x) (ev i k) ^ 2) + ∫ (x : Cf), pot 1 x * (c * (χ (ε • x) * Ψ x)) ^ 2 < U
  simp only [de, mul_pow, mul_left_comm (pot 1 _), integral_const_mul, ← Finset.mul_sum]
  --> ⊢ 1 / 2 * (c ^ 2 * ∑ i, ∑ i_1, ∫ (a : Cf), D (ev i i_1) ε a ^ 2) + c ^ 2 * ∫ (a : Cf), χ (ε • a) ^ 2 * (pot 1 a * Ψ a ^ 2) < U
  have := mul_neg_of_pos_of_neg c2 he
  --> this : c ^ 2 * F ε < 0
  simp only [F, ← Finset.mul_sum] at this
  --> this : c ^ 2 * (((1 / 2 * ∑ i, ∑ k, ∫ (x : Cf), D (ev i k) ε x ^ 2) + ∫ (x : Cf), χ (ε • x) ^ 2 * (pot 1 x * Ψ x ^ 2)) - U * ∫ (x : Cf), χ (ε • x) ^ 2 * Ψ x ^ 2) < 0
  linear_combination this + U * hc
end Q
end

-- ===== part H =====
noncomputable section
open MeasureTheory Real Finset
namespace Q
section
variable {α β : Type*} [MeasurableSpace α] [MeasurableSpace β] {μ : Measure α} {ν : Measure β}
lemma HI.comp {f : β → ℝ} {v : ℝ} (h : HI ν f v) {T : α → β} (m : MeasurePreserving T μ ν) : HI μ (fun x => f (T x)) v := by
  refine ⟨m.integrable_comp_of_integrable h.1, ?_⟩
  rw [← integral_map m.aemeasurable (m.map_eq ▸ h.1.1), m.map_eq, h.2]
lemma HI.pm [SFinite μ] [SFinite ν] {f : α → ℝ} {g : β → ℝ} {a b : ℝ} (h : HI μ f a) (k : HI ν g b) : HI (μ.prod ν) (fun z => f z.1 * g z.2) (a*b) :=
  ⟨h.1.mul_prod k.1, by rw [integral_prod_mul, h.2, k.2]⟩
lemma HI.uq {f g : α → ℝ} {a b : ℝ} (h : HI μ f a) (k : HI μ g b) (e : ∀ x, f x = g x) : a = b := (h.cg e rfl).2.symm.trans k.2
lemma HI.lin {f : ℕ → α → ℝ} {v : ℕ → ℝ} (n : ℕ) (c : ℕ → ℝ) (h : ∀ a, HI μ (f a) (v a)) : HI μ (fun x => ∑ a ∈ range n, c a * f a x) (∑ a ∈ range n, c a * v a) :=
  HI.sum _ fun a _ => (h a).mul (c a)
end
lemma HI.pi {n : ℕ} {f : Fin n → Space → ℝ} {v : Fin n → ℝ} (h : ∀ l, HI volume (f l) (v l)) : HI volume (fun x : Fin n → Space => ∏ l, f l (x l)) (∏ l, v l) :=
  ⟨Integrable.fintype_prod fun l => (h l).1, by rw [integral_fintype_prod_volume_eq_prod]; exact prod_congr rfl fun l _ => (h l).2⟩
def rest (i j : Fin 11) (v : Fin 11 → ℝ) : ℝ := ∏ l, if l = i ∨ l = j then 1 else v l
lemma rest_eq (i : Fin 11) (j : Fin 10) (v) : rest i (i.succAbove j) v = ∏ l, v (i.succAbove (j.succAbove l)) := by
  rw [rest, Fin.prod_univ_succAbove _ i, Fin.prod_univ_succAbove _ j]
  --> ⊢ (if i = i ∨ i = i.succAbove j then 1 else v i) * ((if i.succAbove j = i ∨ i.succAbove j = i.succAbove j then 1 else v (i.succAbove j)) * ∏ i_1, if i.succAbove (j.succAbove i_1) = i ∨ i.succAbove (j.succAbove i_1) = i.succAbove j then 1 else v (i.succAbove (j.succAbove i_1))) = …
  simp
lemma prod_rest {i j : Fin 11} (n : j ≠ i) (v : Fin 11 → ℝ) : ∏ l, v l = v i * v j * rest i j v := by
  obtain ⟨j, rfl⟩ := Fin.exists_succAbove_eq n
  --> j : Fin 10;  n : i.succAbove j ≠ i  ⊢ ∏ l, v l = v i * v (i.succAbove j) * rest i (i.succAbove j) v
  rw [rest_eq, Fin.prod_univ_succAbove _ i, Fin.prod_univ_succAbove _ j, mul_assoc]
lemma rest_mul (i j) (u v : Fin 11 → ℝ) : rest i j (fun l => u l * v l) = rest i j u * rest i j v := by
  simp only [rest, ← prod_mul_distrib]
  --> ⊢ (∏ x, if x = i ∨ x = j then 1 else u x * v x) = ∏ x, (if x = i ∨ x = j then 1 else u x) * if x = i ∨ x = j then 1 else v x
  exact prod_congr rfl fun l _ => by split_ifs <;> simp
lemma HI.two {i j : Fin 11} (n : j ≠ i) {f : Fin 11 → Space → ℝ} {v : Fin 11 → ℝ} (h : ∀ l, HI volume (f l) (v l)) {F : Space × Space → ℝ} {w : ℝ} (k : HI volume F w) :
    HI volume (fun x : Cf => F (x i, x j) * rest i j fun l => f l (x l)) (w * rest i j v) := by
  obtain ⟨j, rfl⟩ := Fin.exists_succAbove_eq n
  --> j : Fin 10;  n : i.succAbove j ≠ i
  --> ⊢ HI volume (fun x => F (x i, x (i.succAbove j)) * rest i (i.succAbove j) fun l => f l (x l)) (w * rest i (i.succAbove j) v)
  simp only [rest_eq]
  --> ⊢ HI volume (fun x => F (x i, x (i.succAbove j)) * ∏ l, f (i.succAbove (j.succAbove l)) (x (i.succAbove (j.succAbove l)))) (w * ∏ l, v (i.succAbove (j.succAbove l)))
  have a := k.pm (HI.pi fun l => h (i.succAbove (j.succAbove l)))
  --> a : HI (volume.prod volume) (fun z => F z.1 * ∏ l, f (i.succAbove (j.succAbove l)) (z.2 l)) (w * ∏ l, v (i.succAbove (j.succAbove l)))
  have b := a.comp (measurePreserving_prodAssoc (volume : Measure Space) (volume : Measure Space) (volume : Measure (Fin 9 → Space))).symm
  --> b : HI (volume.prod (volume.prod volume)) (fun x => F (MeasurableEquiv.prodAssoc.symm x).1 * ∏ l, f (i.succAbove (j.succAbove l)) ((MeasurableEquiv.prodAssoc.symm x).2 l)) (w * ∏ l, v (i.succAbove (j.succAbove l)))
  have c := b.comp ((MeasurePreserving.id (volume : Measure Space)).prod (volume_preserving_piFinSuccAbove (fun _ : Fin 10 => Space) j))
  --> c : HI (volume.prod volume) (fun x => F (MeasurableEquiv.prodAssoc.symm (Prod.map id (⇑(MeasurableEquiv.piFinSuccAbove (fun x => Space) j)) x)).1 * ∏ l, f (i.succAbove (j.succAbove l)) ((MeasurableEquiv.prodAssoc.symm (Prod.map id (⇑(MeasurableEquiv.piFinSuccAbove (fun x => Space) j)) x)).2 l)) (w * ∏ l, v (i.succAbove (j.succAbove l)))
  exact c.comp (volume_preserving_piFinSuccAbove (fun _ : Fin 11 => Space) i)
def Pr (a : Fin 11 → F1) (x : Cf) : ℝ := ∏ l, (a l).f (x l)
lemma Pr_hd (a : Fin 11 → F1) (x : Cf) : HasFDerivAt (Pr a) (∑ i, (∏ l ∈ univ.erase i, (a l).f (x l)) • (fderiv ℝ (a i).f (x i)).comp (ContinuousLinearMap.proj i : Cf →L[ℝ] Space)) x :=
  HasFDerivAt.finset_prod (g := fun l (x : Cf) => (a l).f (x l)) fun l _ => ((a l).good.1 _).hasFDerivAt.comp x (hasFDerivAt_apply (𝕜 := ℝ) l x)
lemma Pr_d (a : Fin 11 → F1) (x : Cf) {i j : Fin 11} (n : j ≠ i) (k) : fderiv ℝ (Pr a) x (ev i k) = Dk k (a i).f (x i) * (a j).f (x j) * rest i j fun l => (a l).f (x l) := by
  have e (v : Fin 11 → ℝ) : ∏ l ∈ univ.erase i, v l = v j * rest i j v := by
    rw [← filter_ne', prod_filter, prod_rest n, if_pos n, if_neg (by simp), one_mul]
    --> ⊢ (v j * rest i j fun a => if a ≠ i then v a else 1) = v j * rest i j v
    congr 1
    --> ⊢ (rest i j fun a => if a ≠ i then v a else 1) = rest i j v
    exact prod_congr rfl fun l _ => by by_cases h : l = i <;> simp [h]
  rw [(Pr_hd a x).fderiv, ContinuousLinearMap.sum_apply, sum_eq_single i (fun l _ h => by simp [ev, h]) (by simp), e]
  --> ⊢ (((a j).f (x j) * rest i j fun l => (a l).f (x l)) • fderiv ℝ (a i).f (x i) ∘SL ContinuousLinearMap.proj i) (ev i k) = …
  simp [ev, Dk]; /-> ⊢ … * (fderiv ℝ (a i).f (x i)) (EuclideanSpace.single k 1) = (fderiv ℝ (a i).f (x i)) (EuclideanSpace.single k 1) * (a j).f (x j) * rest i j fun l => (a l).f (x l) -/ ring
def vn (t : ℝ) (x : Space) : ℝ := ∑ a ∈ range 5, Zn a * (1/‖x - t • Rn a‖)
def dl (p q : ℕ) : ℝ := if p = q then 1 else 0
def S2 (f : Fin 11 → Fin 11 → ℝ) : ℝ := ∑ i, ∑ j ∈ univ.erase i, f i j
lemma S2_eq (f) : S2 f = ∑ i, ∑ j, if j = i then 0 else f i j := by
  simp only [S2, ← filter_ne', sum_filter, ite_not]
lemma S2_comm (f) : S2 f = S2 fun i j => f j i := by
  rw [S2_eq, S2_eq, sum_comm]; /-> ⊢ (∑ y, ∑ x, if y = x then 0 else f x y) = ∑ i, ∑ j, if j = i then 0 else f j i -/ simp only [eq_comm]
lemma S2_one (f : Fin 11 → ℝ) : (S2 fun i _ => f i) = 10 * ∑ i, f i := by
  simp only [S2, sum_const, card_erase_of_mem (mem_univ _), mul_sum]; /-> ⊢ ∑ x, (#univ - 1) • f x = ∑ i, 10 * f i -/ simp
lemma S2_add (f g : Fin 11 → Fin 11 → ℝ) : (S2 fun i j => f i j + g i j) = S2 f + S2 g := by simp only [S2, sum_add_distrib]
lemma S2_mul (c : ℝ) (f : Fin 11 → Fin 11 → ℝ) : (S2 fun i j => c * f i j) = c * S2 f := by simp only [S2, mul_sum]
lemma S2_cg {f g : Fin 11 → Fin 11 → ℝ} (h : ∀ i j, j ≠ i → f i j = g i j) : S2 f = S2 g := sum_congr rfl fun i _ => sum_congr rfl fun j m => h i j (ne_of_mem_erase m)
lemma S2_Iio (f : Fin 11 → Fin 11 → ℝ) (h : ∀ i j, f i j = f j i) : S2 f = 2 * ∑ i, ∑ j ∈ Iio i, f i j := by
  have a : ∑ i, ∑ j ∈ Iio i, f i j = ∑ i, ∑ j, if j < i then f i j else 0 := by simp only [← filter_gt_eq_Iio, sum_filter]
  rw [a, two_mul, S2_eq]
  --> ⊢ (∑ i, ∑ j, if j = i then 0 else f i j) = (∑ i, ∑ j, if j < i then f i j else 0) + ∑ i, ∑ j, if j < i then f i j else 0
  nth_rw 2 [sum_comm]
  --> ⊢ … = (∑ y, ∑ x, if y < x then f x y else 0) + …
  simp only [← sum_add_distrib]
  --> ⊢ … = ∑ x, ∑ x_1, ((if x < x_1 then f x_1 x else 0) + if x_1 < x then f x x_1 else 0)
  refine sum_congr rfl fun i _ => sum_congr rfl fun j _ => ?_
  --> i : Fin 11;  x✝¹ : i ∈ univ;  j : Fin 11;  x✝ : j ∈ univ
  --> ⊢ (if j = i then 0 else f i j) = (if i < j then f j i else 0) + if j < i then f i j else 0
  rw [h j i]; /-> ⊢ (if j = i then 0 else f i j) = (if i < j then f i j else 0) + if j < i then f i j else 0 -/ split_ifs <;> first | omega | simp
def B2 (W : ℕ → ℕ → ℕ → ℕ → ℝ) (a b : Fin 11 → ℕ) : ℝ := S2 fun i j => W (a i) (b i) (a j) (b j) * rest i j fun l => dl (a l) (b l)
lemma B2_perm (W a b) (σ : Equiv.Perm (Fin 11)) : B2 W (fun l => a (σ l)) (fun l => b (σ l)) = B2 W a b := by
  simp only [B2, S2_eq, rest]
  --> ⊢ (∑ i, ∑ j, if j = i then 0 else W (a (σ i)) (b (σ i)) (a (σ j)) (b (σ j)) * ∏ x, if x = i ∨ x = j then 1 else dl (a (σ x)) (b (σ x))) = ∑ i, ∑ j, if j = i then 0 else W (a i) (b i) (a j) (b j) * ∏ x, if x = i ∨ x = j then 1 else dl (a x) (b x)
  refine Fintype.sum_equiv σ _ _ fun i => Fintype.sum_equiv σ _ _ fun j => ?_
  --> i j : Fin 11
  --> ⊢ (if j = i then 0 else …) = if σ j = σ i then 0 else W (a (σ i)) (b (σ i)) (a (σ j)) (b (σ j)) * ∏ x, if x = σ i ∨ x = σ j then 1 else dl (a x) (b x)
  conv_rhs => rw [← Equiv.prod_comp σ]
  --> ⊢ … = if σ j = σ i then 0 else … * ∏ i_1, if σ i_1 = σ i ∨ σ i_1 = σ j then 1 else dl (a (σ i_1)) (b (σ i_1))
  simp only [σ.injective.eq_iff]
lemma exG : ∃ G : Finset (Equiv.Perm (Fin 11)), ∀ σ, σ ∈ G ↔ ∀ i, (σ i).val/6 = i.val/6 := (Set.toFinite _).exists_finset
lemma exS : ∃ s : Equiv.Perm (Fin 11) → ℝ, s 1 = 1 ∧ (∀ a b, s (a*b) = s a * s b) ∧ (∀ a, s a * s a = 1) ∧ ∀ i j, i ≠ j → s (Equiv.swap i j) = -1 :=
  ⟨fun σ => (σ.sign : ℤ), by simp, by simp, fun a => by rcases Int.units_eq_one_or a.sign with h | h <;> simp [h], fun i j h => by simp [h]⟩
def B3 (W : ℕ → ℕ → ℕ → ℕ → ℝ) (a b : Fin 11 → ℕ) : ℝ := S2 fun i j => (W (a i) (b i) (a j) (b j) - if i.val/6 = j.val/6 then W (a i) (b j) (a j) (b i) else 0) * rest i j fun l => dl (a l) (b l)
lemma rest_dl (i j) (a b : Fin 11 → ℕ) : rest i j (fun l => dl (a l) (b l)) = if ∀ l, l = i ∨ l = j ∨ a l = b l then 1 else 0 := by
  split_ifs with h
  --> h : ∀ (l : Fin 11), l = i ∨ l = j ∨ a l = b l  ⊢ (rest i j fun l => dl (a l) (b l)) = 1
  · exact prod_eq_one fun l _ => by rcases h l with h | h | h <;> simp [dl, h]
  --> h : ¬∀ (l : Fin 11), l = i ∨ l = j ∨ a l = b l  ⊢ (rest i j fun l => dl (a l) (b l)) = 0
  · push_neg at h
    --> h : ∃ l, l ≠ i ∧ l ≠ j ∧ a l ≠ b l
    obtain ⟨l, h⟩ := h
    --> l : Fin 11;  h : l ≠ i ∧ l ≠ j ∧ a l ≠ b l
    exact prod_eq_zero (mem_univ l) (by simp [dl, h])
lemma antisym : ∃ (G : Finset (Equiv.Perm (Fin 11))) (s : Equiv.Perm (Fin 11) → ℝ) (N : ℝ), 0 < N ∧
    (∀ i j : Fin 11, i ≠ j → i.val/6 = j.val/6 → ∀ f : Equiv.Perm (Fin 11) → ℝ, ∑ σ ∈ G, s σ * f (σ * Equiv.swap i j) = -∑ σ ∈ G, s σ * f σ) ∧
    ∀ W (a b : Fin 11 → ℕ), (∀ i j, a i = b j → i.val%6 = j.val%6) → ∑ σ ∈ G, s σ * ∑ τ ∈ G, s τ * B2 W (fun l => a (σ l)) (fun l => b (τ l)) = N * B3 W a b := by
  obtain ⟨G, hG⟩ := exG
  --> G : Finset (Equiv.Perm (Fin 11))
  --> hG : ∀ (σ : Equiv.Perm (Fin 11)), σ ∈ G ↔ ∀ (i : Fin 11), ↑(σ i) / 6 = ↑i / 6
  obtain ⟨s, s1, sm, ss, sw⟩ := exS
  --> s : Equiv.Perm (Fin 11) → ℝ;  s1 : s 1 = 1;  sm : ∀ (a b : Equiv.Perm (Fin 11)), s (a * b) = s a * s b
  --> ss : ∀ (a : Equiv.Perm (Fin 11)), s a * s a = 1
  --> sw : ∀ (i j : Fin 11), i ≠ j → s (Equiv.swap i j) = -1
  have g1 : 1 ∈ G := (hG _).2 fun _ => rfl
  have gs (i j : Fin 11) : Equiv.swap i j ∈ G ↔ i.val/6 = j.val/6 := by
    rw [hG]; refine ⟨fun h => by simpa using h j, fun h l => ?_⟩
    --> h : ↑i / 6 = ↑j / 6;  l : Fin 11  ⊢ ↑((Equiv.swap i j) l) / 6 = ↑l / 6
    rw [Equiv.swap_apply_def]; /-> ⊢ ↑(if l = i then j else if l = j then i else l) / 6 = ↑l / 6 -/ split_ifs <;> omega
  refine ⟨G, s, G.card, by simpa using ⟨1, g1⟩, fun i j n h f => ?_, fun W a b ab => ?_⟩
  --> i j : Fin 11;  n : i ≠ j;  h : ↑i / 6 = ↑j / 6;  f : Equiv.Perm (Fin 11) → ℝ
  --> ⊢ ∑ σ ∈ G, s σ * f (σ * Equiv.swap i j) = -∑ σ ∈ G, s σ * f σ
  · rw [← sum_neg_distrib]
    --> ⊢ ∑ σ ∈ G, s σ * f (σ * Equiv.swap i j) = ∑ x ∈ G, -(s x * f x)
    refine sum_equiv (Equiv.mulRight (Equiv.swap i j)) (fun σ => ?_) fun σ _ => by simp [sm, sw i j n]
    --> σ : Equiv.Perm (Fin 11)  ⊢ σ ∈ G ↔ (Equiv.mulRight (Equiv.swap i j)) σ ∈ G
    rw [hG, hG, ← (Equiv.swap i j).forall_congr_right]
    --> ⊢ (∀ (a : Fin 11), ↑(σ ((Equiv.swap i j) a)) / 6 = ↑((Equiv.swap i j) a) / 6) ↔ ∀ (i_1 : Fin 11), ↑(((Equiv.mulRight (Equiv.swap i j)) σ) i_1) / 6 = ↑i_1 / 6
    simp only [Equiv.coe_mulRight, Equiv.Perm.mul_apply, (hG _).1 ((gs i j).2 h)]
  --> W : ℕ → ℕ → ℕ → ℕ → ℝ;  a b : Fin 11 → ℕ;  ab : ∀ (i j : Fin 11), a i = b j → ↑i % 6 = ↑j % 6
  --> ⊢ (∑ σ ∈ G, s σ * ∑ τ ∈ G, s τ * B2 W (fun l => a (σ l)) fun l => b (τ l)) = ↑(#G) * B3 W a b
  rw [← nsmul_eq_mul, ← sum_const]
  --> ⊢ (∑ σ ∈ G, s σ * ∑ τ ∈ G, s τ * B2 W (fun l => a (σ l)) fun l => b (τ l)) = ∑ _x ∈ G, B3 W a b
  refine sum_congr rfl fun σ hσ => ?_
  --> σ : Equiv.Perm (Fin 11);  hσ : σ ∈ G
  --> ⊢ (s σ * ∑ τ ∈ G, s τ * B2 W (fun l => a (σ l)) fun l => b (τ l)) = B3 W a b
  trans ∑ τ ∈ G, s τ * B2 W a fun l => b (τ l)
  --> ⊢ (s σ * ∑ τ ∈ G, s τ * B2 W (fun l => a (σ l)) fun l => b (τ l)) = ∑ τ ∈ G, s τ * B2 W a fun l => b (τ l)
  · rw [mul_sum]; symm
    --> ⊢ (∑ τ ∈ G, s τ * B2 W a fun l => b (τ l)) = ∑ i ∈ G, s σ * (s i * B2 W (fun l => a (σ l)) fun l => b (i l))
    refine sum_equiv (Equiv.mulRight σ) (fun τ => ?_) fun τ _ => ?_
    --> τ : Equiv.Perm (Fin 11)  ⊢ τ ∈ G ↔ (Equiv.mulRight σ) τ ∈ G
    · rw [hG, hG, ← σ.forall_congr_right]
      --> ⊢ (∀ (a : Fin 11), ↑(τ (σ a)) / 6 = ↑(σ a) / 6) ↔ ∀ (i : Fin 11), ↑(((Equiv.mulRight σ) τ) i) / 6 = ↑i / 6
      simp only [Equiv.coe_mulRight, Equiv.Perm.mul_apply, (hG _).1 hσ]
    --> τ : Equiv.Perm (Fin 11);  x✝ : τ ∈ G
    --> ⊢ (s τ * B2 W a fun l => b (τ l)) = s σ * (s ((Equiv.mulRight σ) τ) * B2 W (fun l => a (σ l)) fun l => b (((Equiv.mulRight σ) τ) l))
    · simp only [Equiv.coe_mulRight, Equiv.Perm.mul_apply, sm, B2_perm W a (fun l => b (τ l)) σ]
      --> ⊢ (s τ * B2 W a fun l => b (τ l)) = s σ * (s τ * s σ * B2 W a fun l => b (τ l))
      linear_combination (-s τ * B2 W a fun l => b (τ l)) * ss σ
  --> ⊢ (∑ τ ∈ G, s τ * B2 W a fun l => b (τ l)) = B3 W a b
  simp only [B2, B3, S2, mul_sum]
  --> ⊢ ∑ x ∈ G, ∑ x_1, ∑ i ∈ univ.erase x_1, s x * (W (a x_1) (b (x x_1)) (a i) (b (x i)) * rest x_1 i fun l => dl (a l) (b (x l))) = ∑ x, ∑ x_1 ∈ univ.erase x, (W (a x) (b x) (a x_1) (b x_1) - if ↑x / 6 = ↑x_1 / 6 then W (a x) (b x_1) (a x_1) (b x) else 0) * rest x x_1 fun l => dl (a l) (b l)
  rw [sum_comm]; refine sum_congr rfl fun i _ => ?_
  --> i : Fin 11;  x✝ : i ∈ univ
  --> ⊢ ∑ x ∈ G, ∑ i_1 ∈ univ.erase i, s x * (W (a i) (b (x i)) (a i_1) (b (x i_1)) * rest i i_1 fun l => dl (a l) (b (x l))) = ∑ x ∈ univ.erase i, (W (a i) (b i) (a x) (b x) - if ↑i / 6 = ↑x / 6 then W (a i) (b x) (a x) (b i) else 0) * rest i x fun l => dl (a l) (b l)
  rw [sum_comm]; refine sum_congr rfl fun j n => ?_
  --> j : Fin 11;  n : j ∈ univ.erase i
  --> ⊢ ∑ x ∈ G, s x * (W (a i) (b (x i)) (a j) (b (x j)) * rest i j fun l => dl (a l) (b (x l))) = (W (a i) (b i) (a j) (b j) - if ↑i / 6 = ↑j / 6 then W (a i) (b j) (a j) (b i) else 0) * rest i j fun l => dl (a l) (b l)
  replace n := (ne_of_mem_erase n).symm
  --> n : i ≠ j
  have n1 : Equiv.swap i j ≠ 1 := by simpa using n
  trans ∑ τ ∈ G, ((if τ = 1 then W (a i) (b i) (a j) (b j) else 0) - if τ = Equiv.swap i j then W (a i) (b j) (a j) (b i) else 0) * rest i j fun l => dl (a l) (b l)
  swap
  --> ⊢ (∑ τ ∈ G, ((if τ = 1 then W (a i) (b i) (a j) (b j) else 0) - if τ = Equiv.swap i j then W (a i) (b j) (a j) (b i) else 0) * rest i j fun l => dl (a l) (b l)) = …
  · simp only [← sum_mul, sum_sub_distrib, sum_ite_eq', g1, gs, if_true]
  --> ⊢ … = ∑ τ ∈ G, ((if τ = 1 then W (a i) (b i) (a j) (b j) else 0) - if τ = Equiv.swap i j then W (a i) (b j) (a j) (b i) else 0) * rest i j fun l => dl (a l) (b l)
  refine sum_congr rfl fun τ hτ => ?_
  --> τ : Equiv.Perm (Fin 11);  hτ : τ ∈ G
  --> ⊢ s τ * (W (a i) (b (τ i)) (a j) (b (τ j)) * rest i j fun l => dl (a l) (b (τ l))) = …
  by_cases h1 : τ = 1
  --> h1 : τ = 1
  · simp [h1, s1, n1.symm]
  --> h1 : ¬τ = 1
  by_cases h2 : τ = Equiv.swap i j
  --> h2 : τ = Equiv.swap i j
  · have : rest i j (fun l => dl (a l) (b (Equiv.swap i j l))) = rest i j fun l => dl (a l) (b l) :=
      prod_congr rfl fun l _ => ite_congr rfl (fun _ => rfl) fun h => by simp only [Equiv.swap_apply_of_ne_of_ne (not_or.1 h).1 (not_or.1 h).2]
    simp [h2, sw i j n, n, this]
  --> h2 : ¬τ = Equiv.swap i j
  rw [if_neg h1, if_neg h2, rest_dl, if_neg]; /-> ⊢ s τ * (W (a i) (b (τ i)) (a j) (b (τ j)) * 0) = (0 - 0) * rest i j fun l => dl (a l) (b l) -/ simp
  --> ⊢ ¬∀ (l : Fin 11), l = i ∨ l = j ∨ a l = b (τ l)
  intro h
  --> h : ∀ (l : Fin 11), l = i ∨ l = j ∨ a l = b (τ l)  ⊢ False
  have f (l) : l = i ∨ l = j ∨ τ l = l := (h l).imp_right <| Or.imp_right fun e => by have := ab _ _ e; have := (hG _).1 hτ l; /-> l : Fin 11;  e : a l = b (τ l);  this✝ : ↑l % 6 = ↑(τ l) % 6;  this : ↑(τ l) / 6 = ↑l / 6  ⊢ τ l = l -/ omega
  have fi := f (τ i); have fj := f (τ j); have ij := τ.injective.ne n
  --> fi : τ i = i ∨ τ i = j ∨ τ (τ i) = τ i;  fj : τ j = i ∨ τ j = j ∨ τ (τ j) = τ j;  ij : τ i ≠ τ j
  rw [τ.injective.eq_iff] at fi fj
  --> fi : τ i = i ∨ τ i = j ∨ τ i = i;  fj : τ j = i ∨ τ j = j ∨ τ j = j
  clear h hτ ab hG gs
  by_cases c : τ i = i
  --> c : τ i = i
  · refine h1 (Equiv.ext fun l => ?_)
    --> l : Fin 11  ⊢ τ l = 1 l
    show τ l = l
    rcases f l with rfl | rfl | e <;> omega
  --> c : ¬τ i = i
  · refine h2 (Equiv.ext fun l => ?_)
    --> l : Fin 11  ⊢ τ l = (Equiv.swap i j) l
    rw [Equiv.swap_apply_def]
    --> ⊢ τ l = if l = i then j else if l = j then i else l
    rcases f l with rfl | rfl | e <;> split_ifs <;> subst_vars <;> omega
lemma sum_bil {ι : Type*} (s : Finset ι) (c u v : ι → ℝ) : ∑ a ∈ s, c a * ∑ b ∈ s, c b * (u a * v b) = (∑ a ∈ s, c a * u a) * ∑ b ∈ s, c b * v b := by
  rw [sum_mul]; simp only [mul_sum]
  --> ⊢ ∑ x ∈ s, ∑ i ∈ s, c x * (c i * (u x * v i)) = ∑ x ∈ s, ∑ i ∈ s, c x * u x * (c i * v i)
  exact sum_congr rfl fun _ _ => sum_congr rfl fun _ _ => by ring
lemma sum_in {ι κ : Type*} (s : Finset ι) (t : Finset κ) (c : ι → ℝ) (f : ι → κ → ℝ) : ∑ a ∈ s, c a * ∑ k ∈ t, f a k = ∑ k ∈ t, ∑ a ∈ s, c a * f a k := by
  simp only [mul_sum]; /-> ⊢ ∑ x ∈ s, ∑ i ∈ t, c x * f x i = ∑ k ∈ t, ∑ a ∈ s, c a * f a k -/ exact sum_comm
lemma sum_bil4 {ι : Type*} (s : Finset ι) (c u : ι → ℝ) (d : Fin 11 → Fin 3 → ι → ℝ) (A B : ℝ) :
    ∑ a ∈ s, c a * ∑ b ∈ s, c b * (A * (u a * u b) + ∑ i, B * ∑ k, d i k a * d i k b) = A * (∑ a ∈ s, c a * u a)^2 + B * ∑ i, ∑ k, (∑ a ∈ s, c a * d i k a)^2 := by
  simp only [mul_add, sum_add_distrib, mul_left_comm (c _) A, mul_left_comm (c _) B, ← mul_sum, sum_in s univ, sum_bil, sq]
lemma ub0 (M NK : ℕ) (φ : ℕ → F1) (sm : ∀ p, ContDiff ℝ (⊤:ℕ∞) (φ p).f) (orth : ∀ p < M, ∀ q < M, ip (φ p) (φ q) = dl p q)
    (V : ℕ → ℕ → ℝ) (hV : ∀ p q, HI volume (fun x => (φ p).f x * (φ q).f x * vn 1 x) (V p q))
    (E : ℕ → ℕ → ℕ → ℕ → ℝ) (hE : ∀ p q r s, HI volume (fun z : Space × Space => (φ p).f z.1 * (φ q).f z.1 * ((φ r).f z.2 * (φ s).f z.2) * (1/‖z.1 - z.2‖)) (E p q r s))
    (o : ℕ → Fin 11 → ℕ) (c : ℕ → ℝ) (grp : ℕ → ℕ) (ho : ∀ K < NK, ∀ i, o K i < M ∧ grp (o K i) = i.val%6) (U : ℝ)
    (h : ∑ K ∈ range NK, c K * ∑ L ∈ range NK, c L * B3 (fun p q r s => E p q r s/2 + dl r s * ((Kin (φ p) (φ q) - V p q)/10 + dl p q * (vnn 1 - U)/110)) (o K) (o L) < 0) : ∃ e ∈ En 1, e < U := by
  obtain ⟨G, s, N, N0, h1, h2⟩ := antisym
  --> G : Finset (Equiv.Perm (Fin 11));  s : Equiv.Perm (Fin 11) → ℝ;  N : ℝ;  N0 : 0 < N
  --> h1 : ∀ (i j : Fin 11), i ≠ j → ↑i / 6 = ↑j / 6 → ∀ (f : Equiv.Perm (Fin 11) → ℝ), ∑ σ ∈ G, s σ * f (σ * Equiv.swap i j) = -∑ σ ∈ G, s σ * f σ
  --> h2 : ∀ (W : ℕ → ℕ → ℕ → ℕ → ℝ) (a b : Fin 11 → ℕ), (∀ (i j : Fin 11), a i = b j → ↑i % 6 = ↑j % 6) → (∑ σ ∈ G, s σ * ∑ τ ∈ G, s τ * B2 W (fun l => a (σ l)) fun l => b (τ l)) = N * B3 W a b
  let W (α β γ : ℝ) (p q r s) := γ/2 * E p q r s + (β/10 * Kin (φ p) (φ q) - γ/10 * V p q + (α + γ * vnn 1)/110 * dl p q) * dl r s
  have one (α β γ : ℝ) (a b : Fin 11 → ℕ) (ha : ∀ l, a l < M) (hb : ∀ l, b l < M) : HI volume (fun x => (α + γ * pot 1 x) * (Pr (fun l => φ (a l)) x * Pr (fun l => φ (b l)) x) +
      ∑ i, β/2 * ∑ k, fderiv ℝ (Pr fun l => φ (a l)) x (ev i k) * fderiv ℝ (Pr fun l => φ (b l)) x (ev i k)) (B2 (W α β γ) a b) := by
    have S (l) := (ip_hi (φ (a l)) (φ (b l))).cg (fun _ => rfl) (orth _ (ha l) _ (hb l))
    --> S : ∀ (l : Fin 11), HI volume (fun x => (φ (a l)).f x * (φ (b l)).f x) (dl (a l) (b l))
    refine (HI.sum univ fun i _ => HI.sum (univ.erase i) fun j n => HI.two (ne_of_mem_erase n) S (((hE (a i) (b i) (a j) (b j)).mul (γ/2)).add
      (((((Kin_hi (φ (a i)) (φ (b i))).mul (β/10)).sub ((hV (a i) (b i)).mul (γ/10))).add ((S i).mul ((α + γ * vnn 1)/110))).pm (S j)))).cg (fun x => ?_) rfl
    --> x : Cf  ⊢ (long)
    set P := Pr (fun l => φ (a l)) x * Pr (fun l => φ (b l)) x with hP
    trans S2 fun i j => γ/2*P * (1/‖x i - x j‖) + (1/10 * (β/2 * ∑ k, fderiv ℝ (Pr fun l => φ (a l)) x (ev i k) * fderiv ℝ (Pr fun l => φ (b l)) x (ev i k)) - γ/10*P * vn 1 (x i) + (α + γ * vnn 1)/110*P)
    · refine S2_cg fun i j n => ?_
      --> i j : Fin 11;  n : j ≠ i  ⊢ (long)
      simp only [hP, Pr_d _ _ n]
      simp only [Pr, prod_rest n, rest_mul, Fin.sum_univ_three]; ring
    --> ⊢ (S2 fun i j => γ / 2 * P * (1 / ‖x i - x j‖) + (1 / 10 * (β / 2 * …) - γ / 10 * P * vn 1 (x i) + (α + γ * vnn 1) / 110 * P)) = (α + γ * pot 1 x) * P + ∑ i, β / 2 * ∑ k, (fderiv ℝ (Pr fun l => φ (a l)) x) (ev i k) * (fderiv ℝ (Pr fun l => φ (b l)) x) (ev i k)
    rw [S2_add, S2_mul, S2_one, S2_Iio _ fun i j => by rw [norm_sub_rev]]
    --> ⊢ γ / 2 * P * (2 * ∑ i, ∑ j < i, 1 / ‖x i - x j‖) + 10 * ∑ i, … = …
    simp only [pot, vn, sum_add_distrib, sum_sub_distrib, ← mul_sum, sum_const, card_univ, Fintype.card_fin, nsmul_eq_mul]
    --> ⊢ … + 10 * (1 / 10 * (β / 2 * ∑ i, …) - γ / 10 * P * ∑ i, ∑ a ∈ range 5, Zn a * (1 / ‖x i - 1 • Rn a‖) + (α + γ * vnn 1) / 110 * (↑11 * P)) = (α + γ * (∑ i, ∑ j < i, 1 / ‖x i - x j‖ - ∑ i, ∑ a ∈ range 5, Zn a * (1 / ‖x i - 1 • Rn a‖) + vnn 1)) * P + β / 2 * ∑ i, …
    push_cast; /-> ⊢ … + 10 * (… + (α + γ * vnn 1) / 110 * (11 * P)) = … -/ ring
  let P (m : ℕ × Equiv.Perm (Fin 11)) := Pr fun l => φ (o m.1 (m.2 l))
  obtain ⟨Ψ, hΨ⟩ : ∃ Ψ : Cf → ℝ, Ψ = fun x => ∑ m ∈ range NK ×ˢ G, c m.1 * s m.2 * P m x := ⟨_, rfl⟩
  have d (x v) : fderiv ℝ Ψ x v = ∑ m ∈ range NK ×ˢ G, c m.1 * s m.2 * fderiv ℝ (P m) x v := by
    have : HasFDerivAt Ψ (∑ m ∈ range NK ×ˢ G, (c m.1 * s m.2) • fderiv ℝ (P m) x) x := by
      rw [hΨ]; /-> ⊢ HasFDerivAt (fun x => ∑ m ∈ range NK ×ˢ G, c m.1 * s m.2 * P m x) … x -/ exact HasFDerivAt.fun_sum fun m _ => (Pr_hd _ x).differentiableAt.hasFDerivAt.const_mul _
    rw [this.fderiv, ContinuousLinearMap.sum_apply]; /-> ⊢ ∑ i ∈ range NK ×ˢ G, ((c i.1 * s i.2) • fderiv ℝ (P i) x) v = … -/ rfl
  have all (α β γ : ℝ) : HI volume (fun x => (α + γ * pot 1 x) * Ψ x^2 + β * ∑ i, Tk Ψ i x) (N * ∑ K ∈ range NK, c K * ∑ L ∈ range NK, c L * B3 (W α β γ) (o K) (o L)) := by
    refine (HI.sum (range NK ×ˢ G) fun m hm => (HI.sum (range NK ×ˢ G) fun k hk => (one α β γ (fun l => o m.1 (m.2 l)) (fun l => o k.1 (k.2 l))
      (fun l => (ho _ (mem_range.1 (mem_product.1 hm).1) _).1) (fun l => (ho _ (mem_range.1 (mem_product.1 hk).1) _).1)).mul (c k.1 * s k.2)).mul (c m.1 * s m.2)).cg (fun x => ?_) ?_
    --> x : Cf
    --> ⊢ ∑ i ∈ range NK ×ˢ G, c i.1 * s i.2 * ∑ i_1 ∈ range NK ×ˢ G, c i_1.1 * s i_1.2 * ((α + γ * pot 1 x) * (Pr (fun l => φ (o i.1 (i.2 l))) x * Pr (fun l => φ (o i_1.1 (i_1.2 l))) x) + ∑ i_2, β / 2 * ∑ k, (fderiv ℝ (Pr fun l => φ (o i.1 (i.2 l))) x) (ev i_2 k) * (fderiv ℝ (Pr fun l => φ (o i_1.1 (i_1.2 l))) x) (ev i_2 k)) = …
    · refine (sum_bil4 _ (fun m => c m.1 * s m.2) (fun m => P m x) (fun i k m => fderiv ℝ (P m) x (ev i k)) _ _).trans ?_
      --> ⊢ (α + γ * pot 1 x) * (∑ a ∈ range NK ×ˢ G, c a.1 * s a.2 * P a x) ^ 2 + β / 2 * ∑ i, ∑ k, (∑ a ∈ range NK ×ˢ G, c a.1 * s a.2 * (fderiv ℝ (P a) x) (ev i k)) ^ 2 = …
      simp only [Tk, d, ← mul_sum]
      --> ⊢ … = (α + γ * pot 1 x) * Ψ x ^ 2 + β * (1 / 2 * ∑ i, ∑ k, (∑ a ∈ range NK ×ˢ G, c a.1 * s a.2 * (fderiv ℝ (P a) x) (ev i k)) ^ 2)
      simp only [hΨ]; /-> ⊢ … = (α + γ * pot 1 x) * (∑ a ∈ range NK ×ˢ G, c a.1 * s a.2 * P a x) ^ 2 + … -/ ring
    --> ⊢ (∑ i ∈ range NK ×ˢ G, c i.1 * s i.2 * ∑ i_1 ∈ range NK ×ˢ G, c i_1.1 * s i_1.2 * B2 (W α β γ) (fun l => o i.1 (i.2 l)) fun l => o i_1.1 (i_1.2 l)) = N * …
    · rw [sum_product, mul_sum]; refine sum_congr rfl fun K hK => ?_
      --> K : ℕ;  hK : K ∈ range NK
      --> ⊢ (∑ y ∈ G, c (K, y).1 * s (K, y).2 * ∑ i ∈ range NK ×ˢ G, c i.1 * s i.2 * B2 (W α β γ) (fun l => o (K, y).1 ((K, y).2 l)) fun l => o i.1 (i.2 l)) = N * (c K * …)
      simp only [sum_product, mul_assoc, ← mul_sum]
      --> ⊢ (c K * ∑ i ∈ G, s i * ∑ x ∈ range NK, c x * ∑ i_1 ∈ G, s i_1 * B2 (W α β γ) (fun l => o K (i l)) fun l => o x (i_1 l)) = …
      rw [mul_left_comm, sum_in, mul_sum _ _ N]; congr 1
      --> ⊢ ∑ k ∈ range NK, ∑ a ∈ G, s a * (c k * ∑ i ∈ G, s i * B2 (W α β γ) (fun l => o K (a l)) fun l => o k (i l)) = ∑ i ∈ range NK, N * (c i * B3 (W α β γ) (o K) (o i))
      refine sum_congr rfl fun L hL => ?_
      --> L : ℕ;  hL : L ∈ range NK
      --> ⊢ ∑ a ∈ G, s a * (c L * ∑ i ∈ G, s i * B2 (W α β γ) (fun l => o K (a l)) fun l => o L (i l)) = N * (c L * B3 (W α β γ) (o K) (o L))
      rw [mul_left_comm, ← h2 _ _ _ fun i j e => by rw [← (ho K (mem_range.1 hK) i).2, e, (ho L (mem_range.1 hL) j).2], mul_sum]
      --> ⊢ … = ∑ i ∈ G, c L * (s i * ∑ τ ∈ G, s τ * B2 (W α β γ) (fun l => o K (i l)) fun l => o L (τ l))
      exact sum_congr rfl fun _ _ => mul_left_comm ..
  refine cutoff (Ψ := Ψ) ?_ ?_ ((all 1 0 0).cg (fun x => by ring) rfl) ((all 0 1 0).cg (fun x => by ring) rfl) ((all 0 0 1).cg (fun x => by ring) rfl) ?_
  --> ⊢ ContDiff ℝ (↑⊤) Ψ
  · rw [hΨ]; /-> ⊢ ContDiff ℝ ↑⊤ fun x => ∑ m ∈ range NK ×ˢ G, c m.1 * s m.2 * P m x -/ exact ContDiff.sum fun m _ => contDiff_const.mul (contDiff_prod fun l _ => (sm _).comp (contDiff_apply ℝ Space l))
  --> ⊢ Pauli 6 Ψ
  · intro i j n e x
    --> i j : Fin 11;  n : i ≠ j;  e : ↑i < 6 ↔ ↑j < 6;  x : Fin 11 → Space
    --> ⊢ Ψ (x ∘ ⇑(Equiv.swap i j)) = -Ψ x
    simp only [hΨ, sum_product, mul_assoc, ← mul_sum]
    --> ⊢ ∑ x_1 ∈ range NK, c x_1 * ∑ i_1 ∈ G, s i_1 * P (x_1, i_1) (x ∘ ⇑(Equiv.swap i j)) = -∑ x_1 ∈ range NK, c x_1 * ∑ i ∈ G, s i * P (x_1, i) x
    rw [← sum_neg_distrib]; refine sum_congr rfl fun K _ => ?_
    --> K : ℕ;  x✝ : K ∈ range NK
    --> ⊢ c K * ∑ i_1 ∈ G, s i_1 * P (K, i_1) (x ∘ ⇑(Equiv.swap i j)) = -(c K * ∑ i ∈ G, s i * P (K, i) x)
    rw [← mul_neg, ← h1 i j n (by omega) fun σ => P (K, σ) x]; congr 1
    --> ⊢ ∑ i_1 ∈ G, s i_1 * P (K, i_1) (x ∘ ⇑(Equiv.swap i j)) = ∑ σ ∈ G, s σ * P (K, σ * Equiv.swap i j) x
    refine sum_congr rfl fun σ _ => congrArg _ ?_
    --> σ : Equiv.Perm (Fin 11);  x✝ : σ ∈ G
    --> ⊢ P (K, σ) (x ∘ ⇑(Equiv.swap i j)) = P (K, σ * Equiv.swap i j) x
    exact Fintype.prod_equiv (Equiv.swap i j) _ _ fun l => by simp
  --> ⊢ N * ∑ K ∈ range NK, c K * ∑ L ∈ range NK, c L * B3 (W 0 1 0) (o K) (o L) + N * ∑ K ∈ range NK, c K * ∑ L ∈ range NK, c L * B3 (W 0 0 1) (o K) (o L) < U * (N * ∑ K ∈ range NK, c K * ∑ L ∈ range NK, c L * B3 (W 1 0 0) (o K) (o L))
  · have a := (((all 0 1 0).add (all 0 0 1)).sub ((all 1 0 0).mul U)).uq (all (-U) 1 1) fun x => by ring
    --> a : N * ∑ K ∈ range NK, c K * ∑ L ∈ range NK, c L * B3 (W 0 1 0) (o K) (o L) + N * ∑ K ∈ range NK, c K * ∑ L ∈ range NK, c L * B3 (W 0 0 1) (o K) (o L) - U * (N * ∑ K ∈ range NK, c K * ∑ L ∈ range NK, c L * B3 (W 1 0 0) (o K) (o L)) = N * ∑ K ∈ range NK, c K * ∑ L ∈ range NK, c L * B3 (W (-U) 1 1) (o K) (o L)
    rw [← sub_neg, a]
    --> ⊢ N * ∑ K ∈ range NK, c K * ∑ L ∈ range NK, c L * B3 (W (-U) 1 1) (o K) (o L) < 0
    refine mul_neg_of_pos_of_neg N0 (lt_of_eq_of_lt ?_ h)
    --> ⊢ … = ∑ K ∈ range NK, c K * ∑ L ∈ range NK, c L * B3 (fun p q r s => E p q r s / 2 + dl r s * (((Kin (φ p)) (φ q) - V p q) / 10 + dl p q * (vnn 1 - U) / 110)) (o K) (o L)
    refine congrArg (fun W => ∑ K ∈ range NK, c K * ∑ L ∈ range NK, c L * B3 W (o K) (o L)) ?_
    --> ⊢ W (-U) 1 1 = fun p q r s => …
    ext p q r s; simp only [W]; ring
end Q
end

-- ===== part H2 =====
noncomputable section
open MeasureTheory Real Finset
namespace Q
def orb (n : ℕ) (g : ℕ → Ga) (c : ℕ → ℝ) : F1 := ∑ a ∈ range n, c a • (g a).F
lemma orb_f (n g c x) : (orb n g c).f x = ∑ a ∈ range n, c a * (g a).f x := by simp [orb, Ga.F_f]
def tr2 (n : ℕ) (p q : ℕ → ℝ) (S : ℕ → ℕ → ℝ) : ℝ := ∑ a ∈ range n, p a * ∑ b ∈ range n, q b * S a b
lemma bil_lc {V : Type*} [AddCommGroup V] [Module ℝ V] (B : V →ₗ[ℝ] V →ₗ[ℝ] ℝ) (n m : ℕ) (u v : ℕ → V) (p q : ℕ → ℝ) :
    B (∑ a ∈ range n, p a • u a) (∑ b ∈ range m, q b • v b) = ∑ a ∈ range n, p a * ∑ b ∈ range m, q b * B (u a) (v b) := by
  rw [map_sum B, LinearMap.sum_apply]
  --> ⊢ ∑ d ∈ range n, (B (p d • u d)) (∑ b ∈ range m, q b • v b) = …
  refine sum_congr rfl fun a _ => ?_
  --> a : ℕ;  x✝ : a ∈ range n
  --> ⊢ (B (p a • u a)) (∑ b ∈ range m, q b • v b) = p a * ∑ b ∈ range m, q b * (B (u a)) (v b)
  rw [map_smul B, LinearMap.smul_apply]; /-> ⊢ p a • (B (u a)) (∑ b ∈ range m, q b • v b) = p a * ∑ b ∈ range m, q b * (B (u a)) (v b) -/ simp
lemma ip_orb (n g p q) : ip (orb n g p) (orb n g q) = tr2 n p q fun a b => ov (g a) (g b) := by simp only [orb, bil_lc, ip_ga, tr2]
lemma Kin_orb (n g p q) : Kin (orb n g p) (orb n g q) = tr2 n p q fun a b => kin (g a) (g b) := by simp only [orb, bil_lc, Kin_ga, tr2]
lemma HI.tr {α : Type*} [MeasurableSpace α] {μ : Measure α} {g : ℕ → Ga} {X : α → Space} {k : α → ℝ} {S : ℕ → ℕ → ℝ} (n p q)
    (h : ∀ a b, HI μ (fun z => ((g a).mul (g b)).f (X z) * k z) (S a b)) : HI μ (fun z => (orb n g p).f (X z) * (orb n g q).f (X z) * k z) (tr2 n p q S) :=
  (HI.lin n p fun a => HI.lin n q (h a)).cg (fun z => by
    --> ⊢ ∑ a ∈ range n, p a * ∑ a_1 ∈ range n, q a_1 * (((g a).mul (g a_1)).f (X z) * k z) = (orb n g p).f (X z) * (orb n g q).f (X z) * k z
    simp only [orb_f, ← Ga.mul_f]
    --> ⊢ ∑ x ∈ range n, p x * ∑ x_1 ∈ range n, q x_1 * ((g x).f (X z) * (g x_1).f (X z) * k z) = ((∑ a ∈ range n, p a * (g a).f (X z)) * ∑ a ∈ range n, q a * (g a).f (X z)) * k z
    rw [sum_mul_sum]
    --> ⊢ … = (∑ i ∈ range n, ∑ j ∈ range n, p i * (g i).f (X z) * (q j * (g j).f (X z))) * k z
    simp only [mul_sum, sum_mul]
    --> ⊢ ∑ x ∈ range n, ∑ i ∈ range n, p x * (q i * ((g x).f (X z) * (g i).f (X z) * k z)) = ∑ x ∈ range n, ∑ i ∈ range n, p x * (g x).f (X z) * (q i * (g i).f (X z)) * k z
    exact sum_congr rfl fun a _ => sum_congr rfl fun b _ => by ring) rfl
lemma eri_tr {g : ℕ → Ga} {K : Space × Space → ℝ} {E : ℕ → ℕ → ℕ → ℕ → ℝ} (h : ∀ a b c d, HI volume (fun z : Space × Space => ((g a).mul (g b)).f z.1 * ((g c).mul (g d)).f z.2 * K z) (E a b c d)) (n p q r s) :
    HI volume (fun z : Space × Space => (orb n g p).f z.1 * (orb n g q).f z.1 * ((orb n g r).f z.2 * (orb n g s).f z.2) * K z) (tr2 n p q fun a b => tr2 n r s (E a b)) :=
  (HI.tr (g := g) (X := Prod.fst) (k := fun z => (orb n g r).f z.2 * (orb n g s).f z.2 * K z) n p q fun a b =>
    (HI.tr (g := g) (X := Prod.snd) (k := fun z => ((g a).mul (g b)).f z.1 * K z) n r s fun c d => (h a b c d).cg (fun z => by ring) rfl).cg (fun z => by ring) rfl).cg (fun z => by ring) rfl
lemma gs (M : ℕ) (χ u : ℕ → F1) (h : ∀ p < M, u p = χ p - ∑ q ∈ range p, (ip (u q) (χ p) / ip (u q) (u q)) • u q) (pos : ∀ p < M, 0 < ip (u p) (u p)) (p : ℕ) : p < M → ∀ q < p, ip (u q) (u p) = 0 := by
  induction p using Nat.strong_induction_on with | _ p ih => ?_
  --> ih : ∀ m < p, m < M → ∀ q < m, (ip (u q)) (u m) = 0
  intro hp q hq
  --> hp : p < M;  q : ℕ;  hq : q < p
  rw [h p hp, map_sub, map_sum, sum_eq_single_of_mem q (mem_range.2 hq)]
  --> ⊢ (ip (u q)) (χ p) - (ip (u q)) (((ip (u q)) (χ p) / (ip (u q)) (u q)) • u q) = 0
  · simp [(pos q (hq.trans hp)).ne']
  --> ⊢ ∀ b ∈ range p, b ≠ q → (ip (u q)) (((ip (u b)) (χ p) / (ip (u b)) (u b)) • u b) = 0
  intro r hr n
  --> r : ℕ;  hr : r ∈ range p;  n : r ≠ q  ⊢ (ip (u q)) (((ip (u r)) (χ p) / (ip (u r)) (u r)) • u r) = 0
  rw [mem_range] at hr
  --> hr : r < p
  rcases n.lt_or_gt with n | n
  --> n : r < q
  · simp [ip_comm (u q) (u r), ih q hq (hq.trans hp) r n]
  --> n : q < r
  · simp [ih r hr (hr.trans hp) q n]
lemma orb_lc (n M : ℕ) (g : ℕ → Ga) (u : ℕ → ℝ) (C : ℕ → ℕ → ℝ) : orb n g (fun a => ∑ q ∈ range M, u q * C q a) = ∑ q ∈ range M, u q • orb n g (C q) := by
  simp only [orb, sum_smul, smul_sum, mul_smul]; /-> ⊢ ∑ x ∈ range n, ∑ x_1 ∈ range M, u x_1 • C x_1 x • (g x).F = ∑ q ∈ range M, ∑ x ∈ range n, u q • C q x • (g x).F -/ exact sum_comm
lemma gram {n M : ℕ} {g : ℕ → Ga} (C0 S U : ℕ → ℕ → ℝ) (hS : ∀ p q, S p q = tr2 n (C0 p) (C0 q) fun a b => ov (g a) (g b))
    (hU : ∀ p a, U p a = dl p a - ∑ q ∈ range p, (∑ b ∈ range M, U q b * S b p) / tr2 M (U q) (U q) S * U q a) (pos : ∀ p < M, 0 < tr2 M (U p) (U p) S)
    (C : ℕ → ℕ → ℝ) (hC : ∀ p a, C p a = ∑ q ∈ range M, U p q / √(tr2 M (U p) (U p) S) * C0 q a) : ∀ p < M, ∀ q < M, ip (orb n g (C p)) (orb n g (C q)) = dl p q := by
  simp only [← ip_orb] at hS
  --> hS : ∀ (p q : ℕ), S p q = (ip (orb n g (C0 p))) (orb n g (C0 q))
  obtain ⟨u, hu⟩ : ∃ u : ℕ → F1, ∀ p, u p = ∑ a ∈ range M, U p a • orb n g (C0 a) := ⟨_, fun _ => rfl⟩
  have a (p) : tr2 M (U p) (U p) S = ip (u p) (u p) := by simp only [hu, bil_lc, tr2, hS]
  have b (q p) : ∑ b ∈ range M, U q b * S b p = ip (u q) (orb n g (C0 p)) := by simp [hu, hS]
  simp only [a, b] at hU pos hC
  --> hU : ∀ (p a : ℕ), U p a = dl p a - ∑ x ∈ range p, (ip (u x)) (orb n g (C0 p)) / (ip (u x)) (u x) * U x a
  --> pos : ∀ p < M, 0 < (ip (u p)) (u p)
  --> hC : ∀ (p a : ℕ), C p a = ∑ x ∈ range M, U p x / √((ip (u p)) (u p)) * C0 x a
  have c (p) : orb n g (C p) = (√(ip (u p) (u p)))⁻¹ • u p := by
    rw [funext (hC p), orb_lc]; /-> ⊢ ∑ q ∈ range M, (U p q / √((ip (u p)) (u p))) • orb n g (C0 q) = (√((ip (u p)) (u p)))⁻¹ • u p -/ simp only [div_eq_inv_mul, mul_smul, ← smul_sum, ← hu]
  have d := gs M (fun p => orb n g (C0 p)) u (fun p hp => by
    --> p : ℕ;  hp : p < M
    --> ⊢ u p = orb n g (C0 p) - ∑ q ∈ range p, ((ip (u q)) (orb n g (C0 p)) / (ip (u q)) (u q)) • u q
    rw [hu p]; simp only [hU p, sub_smul, sum_sub_distrib, sum_smul, mul_smul]
    --> ⊢ ∑ x ∈ range M, dl p x • orb n g (C0 x) - ∑ x ∈ range M, ∑ x_1 ∈ range p, ((ip (u x_1)) (orb n g (C0 p)) / (ip (u x_1)) (u x_1)) • U x_1 x • orb n g (C0 x) = …
    rw [sum_comm]; simp only [← smul_sum, ← hu]; simp [dl, hp]) pos
  --> d : ∀ p < M, ∀ q < p, (ip (u q)) (u p) = 0
  intro p hp q hq
  --> p : ℕ;  hp : p < M;  q : ℕ;  hq : q < M
  rcases lt_trichotomy p q with h | rfl | h
  --> h : p < q
  · simp [c, dl, h.ne, d q hq p h]
  --> hq : p < M  ⊢ (ip (orb n g (C p))) (orb n g (C p)) = dl p p
  · simp [c, dl, ← mul_assoc, ← mul_inv, mul_self_sqrt (pos p hp).le, (pos p hp).ne', -mul_inv_rev]
  --> h : q < p
  · simp [c, dl, h.ne', ip_comm (u p) (u q), d p hp q h]
def vnu (t : ℝ) (g : Ga) : ℝ := ∑ a ∈ range 5, Zn a * (g.m * CC g.s (d2 g.z (t • Rn a)))
lemma ub {n M : ℕ} {g : ℕ → Ga} {C : ℕ → ℕ → ℝ} (orth : ∀ p < M, ∀ q < M, ip (orb n g (C p)) (orb n g (C q)) = dl p q) (NK : ℕ)
    (o : ℕ → ℕ → ℕ) (c : ℕ → ℝ) (grp : ℕ → ℕ) (ho : ∀ K < NK, ∀ i < 11, o K i < M ∧ grp (o K i) = i%6) (U : ℝ) (W : ℕ → ℕ → ℕ → ℕ → ℝ)
    (hW : ∀ p q r s, W p q r s = (tr2 n (C p) (C q) fun a b => tr2 n (C r) (C s) fun c d => cou ((g a).mul (g b)) ((g c).mul (g d)))/2 +
      dl r s * (((tr2 n (C p) (C q) fun a b => kin (g a) (g b)) - tr2 n (C p) (C q) fun a b => vnu 1 ((g a).mul (g b)))/10 + dl p q * (vnn 1 - U)/110))
    (h : ∑ K ∈ range NK, c K * ∑ L ∈ range NK, c L * ∑ i ∈ range 11, ∑ j ∈ range 11, (if j = i then 0 else if (∑ l ∈ range 11, if l = i ∨ l = j ∨ o K l = o L l then 0 else 1) = 0 then
      W (o K i) (o L i) (o K j) (o L j) - (if i/6 = j/6 then W (o K i) (o L j) (o K j) (o L i) else 0) else 0) < 0) : ∃ e ∈ En 1, e < U := by
  refine ub0 M NK (fun p => orb n g (C p)) (fun p => ?_) orth (fun p q => tr2 n (C p) (C q) fun a b => vnu 1 ((g a).mul (g b))) (fun p q => ?_) _ (fun p q r s => eri_tr (fun a b c d => cou_int _ _) n _ _ _ _)
    (fun K i => o K i) c grp (fun K k i => ho K k i i.2) U (lt_of_eq_of_lt ?_ h)
  --> p : ℕ  ⊢ ContDiff ℝ (↑⊤) (orb n g (C p)).f
  · rw [funext (orb_f n g (C p))]
    --> ⊢ ContDiff ℝ ↑⊤ fun x => ∑ a ∈ range n, C p a * (g a).f x
    simp only [Ga.f, NN, d2]; /-> ⊢ ContDiff ℝ ↑⊤ fun x => ∑ a ∈ range n, C p a * ((g a).m * (rexp (-((x.ofLp 0 - (g a).z.ofLp 0) ^ 2 + (x.ofLp 1 - (g a).z.ofLp 1) ^ 2 + (x.ofLp 2 - (g a).z.ofLp 2) ^ 2) / (g a).s) / (π * (g a).s * √(π * (g a).s)))) -/ fun_prop
  --> p q : ℕ
  --> ⊢ HI volume (fun x => (orb n g (C p)).f x * (orb n g (C q)).f x * vn 1 x) (tr2 n (C p) (C q) fun a b => vnu 1 ((g a).mul (g b)))
  · refine HI.tr (X := fun x => x) n _ _ fun a b => (HI.lin 5 Zn fun k => nuc_int _ _).cg (fun x => ?_) rfl
    --> a b : ℕ;  x : Space
    --> ⊢ ∑ a_1 ∈ range 5, Zn a_1 * (((g a).mul (g b)).f x * (1 / ‖x - 1 • Rn a_1‖)) = ((g a).mul (g b)).f x * vn 1 x
    simp only [vn, mul_sum, mul_left_comm]
  simp only [Kin_orb, ← hW]
  --> ⊢ (∑ x ∈ range NK, c x * ∑ x_1 ∈ range NK, c x_1 * B3 (fun p q r s => W p q r s) (fun i => o x ↑i) fun i => o x_1 ↑i) = ∑ K ∈ range NK, c K * ∑ L ∈ range NK, c L * ∑ i ∈ range 11, ∑ j ∈ range 11, if j = i then 0 else if (∑ l ∈ range 11, if l = i ∨ l = j ∨ o K l = o L l then 0 else 1) = 0 then W (o K i) (o L i) (o K j) (o L j) - if i / 6 = j / 6 then W (o K i) (o L j) (o K j) (o L i) else 0 else 0
  refine sum_congr rfl fun K _ => congrArg _ (sum_congr rfl fun L _ => congrArg _ ?_)
  --> K : ℕ;  x✝¹ : K ∈ range NK;  L : ℕ;  x✝ : L ∈ range NK
  --> ⊢ (B3 (fun p q r s => W p q r s) (fun i => o K ↑i) fun i => o L ↑i) = …
  simp only [B3, S2_eq, sum_range, rest_dl, sum_eq_zero_iff, mem_univ, true_imp_iff, ite_eq_left_iff, one_ne_zero, imp_false, not_not, Fin.val_inj, mul_boole]
end Q
end

-- ===== part A =====
noncomputable section
open MeasureTheory Real Finset
namespace Q
def PSD (n : ℕ) (A : ℕ → ℕ → ℝ) : Prop := … (left out)
def R2 (n : ℕ) (f : ℕ → ℕ → ℝ) : ℝ := ∑ a ∈ range n, ∑ b ∈ range n, f a b
def S4 (n : ℕ) (f : ℕ → ℕ → ℕ → ℕ → ℝ) : ℝ := R2 n fun p q => R2 n fun r s => f p q r s
def PSD4 (n : ℕ) (A : ℕ → ℕ → ℕ → ℕ → ℝ) : Prop := PSD (n*n) fun x y => A (x/n) (x%n) (y/n) (y%n)
section
variable {n : ℕ} {V : Type*} [AddCommGroup V] [Module ℝ V]
lemma sum_cg {W : Type*} [AddCommMonoid W] {f g : ℕ → W} (h : ∀ a < n, f a = g a) : ∑ a ∈ range n, f a = ∑ a ∈ range n, g a := sum_congr rfl fun a k => h a (mem_range.1 k)
lemma R2_cg {f g : ℕ → ℕ → ℝ} (h : ∀ a < n, ∀ b < n, f a b = g a b) : R2 n f = R2 n g := sum_cg fun a k => sum_cg (h a k)
lemma R2_ext {f g : ℕ → ℕ → ℝ} (h : ∀ a b, f a b = g a b) : R2 n f = R2 n g := R2_cg fun a _ b _ => h a b
lemma R2_comm (f) : R2 n f = R2 n fun a b => f b a := sum_comm
lemma R2_add (f g : ℕ → ℕ → ℝ) : (R2 n fun a b => f a b + g a b) = R2 n f + R2 n g := by simp only [R2, sum_add_distrib]
lemma R2_sub (f g : ℕ → ℕ → ℝ) : (R2 n fun a b => f a b - g a b) = R2 n f - R2 n g := by simp only [R2, sum_sub_distrib]
lemma R2_mul (c : ℝ) (f : ℕ → ℕ → ℝ) : (R2 n fun a b => c * f a b) = c * R2 n f := by simp only [R2, mul_sum]
lemma R2_mulr (c : ℝ) (f : ℕ → ℕ → ℝ) : (R2 n fun a b => f a b * c) = R2 n f * c := by simp only [R2, sum_mul]
lemma R2_sum {ι : Type*} (s : Finset ι) (f : ι → ℕ → ℕ → ℝ) : (R2 n fun a b => ∑ i ∈ s, f i a b) = ∑ i ∈ s, R2 n (f i) := by
  simp only [R2, sum_comm (t := s)]
lemma R2_R2 {m : ℕ} (f : ℕ → ℕ → ℕ → ℕ → ℝ) : (R2 n fun a b => R2 m fun c d => f a b c d) = R2 m fun c d => R2 n fun a b => f a b c d :=
  (R2_sum _ _).trans (sum_cg fun _ _ => R2_sum _ _)
lemma S4_ext {f g : ℕ → ℕ → ℕ → ℕ → ℝ} (h : ∀ a b c d, f a b c d = g a b c d) : S4 n f = S4 n g := R2_ext fun a b => R2_ext (h a b)
lemma S4_add (f g : ℕ → ℕ → ℕ → ℕ → ℝ) : (S4 n fun a b c d => f a b c d + g a b c d) = S4 n f + S4 n g := by simp only [S4, R2_add]
lemma S4_sub (f g : ℕ → ℕ → ℕ → ℕ → ℝ) : (S4 n fun a b c d => f a b c d - g a b c d) = S4 n f - S4 n g := by simp only [S4, R2_sub]
lemma S4_mul (k : ℝ) (f : ℕ → ℕ → ℕ → ℕ → ℝ) : (S4 n fun a b c d => k * f a b c d) = k * S4 n f := by simp only [S4, R2_mul]
lemma S4_sum {ι : Type*} (s : Finset ι) (f : ι → ℕ → ℕ → ℕ → ℕ → ℝ) : (S4 n fun a b c d => ∑ i ∈ s, f i a b c d) = ∑ i ∈ s, S4 n (f i) := by simp only [S4, R2_sum]
lemma S4_12 (f) : S4 n f = S4 n fun a b c d => f b a c d := R2_comm _
lemma S4_23 (f) : S4 n f = S4 n fun a b c d => f a c b d := sum_cg fun _ _ => sum_comm
lemma S4_34 (f) : S4 n f = S4 n fun a b c d => f a b d c := R2_ext fun _ _ => R2_comm _
lemma sum_flat {W : Type*} [AddCommMonoid W] (m n : ℕ) (f : ℕ → ℕ → W) : ∑ x ∈ range (m*n), f (x/n) (x%n) = ∑ p ∈ range m, ∑ q ∈ range n, f p q := by
  induction m with
  | zero => simp
  | succ m ih =>
    rw [Nat.succ_mul, sum_range_add, ih, sum_range_succ]
    refine congrArg _ (sum_cg fun q h => ?_)
    rw [mul_comm, Nat.mul_add_div (by omega), Nat.mul_add_mod, Nat.div_eq_of_lt h, Nat.mod_eq_of_lt h, add_zero]
lemma sum_dl {p : ℕ} (h : p < n) (f : ℕ → ℝ) : ∑ q ∈ range n, dl p q * f q = f p := by simp [dl, h]
lemma R2_dl (f : ℕ → ℕ → ℝ) : (R2 n fun a b => dl a b * f a b) = ∑ a ∈ range n, f a a := sum_cg fun a h => sum_dl h _
lemma bil_R2 (B : V →ₗ[ℝ] V →ₗ[ℝ] ℝ) (c d : ℕ → ℝ) (u v : ℕ → V) : B (∑ a ∈ range n, c a • u a) (∑ a ∈ range n, d a • v a) = R2 n fun a b => c a * d b * B (u a) (v b) := by
  rw [LinearMap.map_sum₂]
  --> ⊢ ∑ i ∈ range n, (B (c i • u i)) (∑ a ∈ range n, d a • v a) = R2 n fun a b => c a * d b * (B (u a)) (v b)
  refine sum_cg fun a _ => (map_sum _ _ _).trans (sum_cg fun b _ => ?_)
  --> a : ℕ;  x✝¹ : a < n;  b : ℕ;  x✝ : b < n
  --> ⊢ (B (c a • u a)) (d b • v b) = (fun a b => c a * d b * (B (u a)) (v b)) a b
  simp only [map_smul, LinearMap.smul_apply, smul_eq_mul]; /-> ⊢ d b * (c a * (B (u a)) (v b)) = c a * d b * (B (u a)) (v b) -/ ring
def lc2 (n : ℕ) (c : ℕ → ℕ → ℝ) (v : ℕ → ℕ → V) : V := ∑ a ∈ range n, ∑ b ∈ range n, c a b • v a b
lemma lc2_ap (l : V →ₗ[ℝ] ℝ) (c v) : l (lc2 n c v) = R2 n fun a b => c a b * l (v a b) := by simp only [lc2, R2, map_sum, map_smul, smul_eq_mul]
lemma lc2_ap2 (B : V →ₗ[ℝ] V →ₗ[ℝ] ℝ) (c v w) : B (lc2 n c v) w = R2 n fun a b => c a b * B (v a b) w := lc2_ap (B.flip w) c v
lemma lc2_map {W : Type*} [AddCommGroup W] [Module ℝ W] (l : V →ₗ[ℝ] W) (c v) : l (lc2 n c v) = lc2 n c fun a b => l (v a b) := by simp only [lc2, map_sum, map_smul]
lemma bil_S4 (B : V →ₗ[ℝ] V →ₗ[ℝ] ℝ) (c d u v) : B (lc2 n c u) (lc2 n d v) = S4 n fun p q r s => c p q * d r s * B (u p q) (v r s) := by
  rw [lc2_ap2]; /-> ⊢ (R2 n fun a b => c a b * (B (u a b)) (lc2 n d v)) = S4 n fun p q r s => c p q * d r s * (B (u p q)) (v r s) -/ simp only [lc2_ap, S4, mul_assoc, R2_mul]
lemma PSD.qf {A} (h : PSD n A) (x : ℕ → ℝ) : 0 ≤ R2 n fun a b => A a b * (x a * x b) := (h x).trans_eq (R2_ext fun a b => by ring)
lemma PSD.pair {A G} (h : PSD n A) (k : PSD n G) (s : ∀ a b, G a b = G b a) : 0 ≤ R2 n fun a b => A a b * G a b := by
  have : (Matrix.of fun a b : Fin n => G a b).PosSemidef := by
    refine Matrix.PosSemidef.of_dotProduct_mulVec_nonneg (by ext a b; exact s b a) fun x => ?_
    --> x : Fin n → ℝ  ⊢ 0 ≤ star x ⬝ᵥ (Matrix.of fun a b => G ↑a ↑b).mulVec x
    have := k fun a => if h : a < n then x ⟨a, h⟩ else 0
    --> this : 0 ≤ ∑ i ∈ range n, ∑ j ∈ range n, (if h : i < n then x ⟨i, h⟩ else 0) * G i j * if h : j < n then x ⟨j, h⟩ else 0
    simpa [sum_range, dotProduct, Matrix.mulVec, mul_sum, mul_assoc] using this
  obtain ⟨m, v, e⟩ := Matrix.posSemidef_iff_eq_sum_vecMulVec.1 this
  --> m : ℕ;  v : Fin m → Fin n → ℝ
  --> e : (Matrix.of fun a b => G ↑a ↑b) = ∑ i, Matrix.vecMulVec (v i) (star (v i))
  refine (sum_nonneg (s := univ) fun l _ => h.qf fun a => if h : a < n then v l ⟨a, h⟩ else 0).trans_eq ?_
  --> ⊢ (∑ i, R2 n fun a b => A a b * ((if h : a < n then v i ⟨a, h⟩ else 0) * if h : b < n then v i ⟨b, h⟩ else 0)) = R2 n fun a b => A a b * G a b
  rw [← R2_sum]
  --> ⊢ (R2 n fun a b => ∑ i, …) = R2 n fun a b => A a b * G a b
  refine R2_cg fun a ha b hb => ?_
  --> a : ℕ;  ha : a < n;  b : ℕ;  hb : b < n
  --> ⊢ ∑ i, A a b * ((if h : a < n then v i ⟨a, h⟩ else 0) * if h : b < n then v i ⟨b, h⟩ else 0) = A a b * G a b
  have := congrFun (congrFun e ⟨a, ha⟩) ⟨b, hb⟩
  --> this : Matrix.of (fun a b => G ↑a ↑b) ⟨a, ha⟩ ⟨b, hb⟩ = (∑ i, Matrix.vecMulVec (v i) (star (v i))) ⟨a, ha⟩ ⟨b, hb⟩
  simp [Matrix.sum_apply, Matrix.vecMulVec_apply] at this
  --> this : G a b = ∑ c, v c ⟨a, ha⟩ * v c ⟨b, hb⟩
  simp only [this, ha, hb, dif_pos, mul_sum]
lemma PSD.bil {A} (h : PSD n A) (B : V →ₗ[ℝ] V →ₗ[ℝ] ℝ) (s : ∀ u v, B u v = B v u) (p : ∀ u, 0 ≤ B u u) (v : ℕ → V) : 0 ≤ R2 n fun a b => A a b * B (v a) (v b) :=
  h.pair (fun x => (p _).trans_eq ((bil_R2 B x x v v).trans (R2_ext fun a b => by ring))) fun a b => s _ _
lemma PSD4.bil {A} (h : PSD4 n A) (B : V →ₗ[ℝ] V →ₗ[ℝ] ℝ) (s : ∀ u v, B u v = B v u) (p : ∀ u, 0 ≤ B u u) (v : ℕ → ℕ → V) : 0 ≤ S4 n fun a b c d => A a b c d * B (v a b) (v c d) := by
  refine (PSD.bil h B s p fun x => v (x/n) (x%n)).trans_eq (Eq.trans ?_ (sum_flat n n _))
  --> ⊢ (R2 (n * n) fun a b => A (a / n) (a % n) (b / n) (b % n) * (B (v (a / n) (a % n))) (v (b / n) (b % n))) = ∑ x ∈ range (n * n), R2 n fun r s => (fun a b c d => A a b c d * (B (v a b)) (v c d)) (x / n) (x % n) r s
  exact sum_cg fun x _ => sum_flat n n fun c d => A (x/n) (x%n) c d * B (v (x/n) (x%n)) (v c d)
lemma R2_anti {A G : ℕ → ℕ → ℝ} (a : ∀ p q, A p q = -A q p) (g : ∀ p q, G p q = G q p) : (R2 n fun p q => A p q * G p q) = 0 := by
  have : (R2 n fun p q => A p q * G p q) = R2 n fun p q => -1 * (A p q * G p q) := (R2_comm _).trans (R2_ext fun p q => by rw [a q p, g q p]; /-> p q : ℕ  ⊢ -A p q * G p q = -1 * (A p q * G p q) -/ ring)
  rw [R2_mul] at this; /-> this : (R2 n fun p q => A p q * G p q) = -1 * R2 n fun p q => A p q * G p q -/ linarith only [this]
end
end Q
end

-- ===== part B =====
noncomputable section
open MeasureTheory Real Finset Function
namespace Q
section
variable {α β : Type} [TopologicalSpace α] [TopologicalSpace β]
def BC (α : Type) [TopologicalSpace α] : Type := BoundedContinuousFunction α ℝ
instance : CommRing (BC α) := inferInstanceAs (CommRing (BoundedContinuousFunction α ℝ))
instance : Algebra ℝ (BC α) := inferInstanceAs (Algebra ℝ (BoundedContinuousFunction α ℝ))
def BC.b (u : BC α) : BoundedContinuousFunction α ℝ := u
def BC.f (u : BC α) (x : α) : ℝ := u.b x
@[ext] lemma BC.ext {u v : BC α} (h : ∀ x, u.f x = v.f x) : u = v := BoundedContinuousFunction.ext h
@[simp] lemma BC.add_f (u v : BC α) (x) : (u+v).f x = u.f x + v.f x := rfl
@[simp] lemma BC.sub_f (u v : BC α) (x) : (u-v).f x = u.f x - v.f x := rfl
@[simp] lemma BC.mul_f (u v : BC α) (x) : (u*v).f x = u.f x * v.f x := rfl
@[simp] lemma BC.neg_f (u : BC α) (x) : (-u).f x = -u.f x := rfl
@[simp] lemma BC.one_f (x) : (1 : BC α).f x = 1 := rfl
@[simp] lemma BC.zero_f (x) : (0 : BC α).f x = 0 := rfl
@[simp] lemma BC.smul_f (c : ℝ) (u : BC α) (x) : (c • u).f x = c * u.f x := rfl
def BC.ev (x : α) : BC α →ₗ[ℝ] ℝ := ⟨⟨fun u => u.f x, fun _ _ => rfl⟩, fun _ _ => rfl⟩
@[simp] lemma BC.sum_f {ι : Type*} (s : Finset ι) (u : ι → BC α) (x) : (∑ i ∈ s, u i).f x = ∑ i ∈ s, (u i).f x := map_sum (BC.ev x) u s
@[simp] lemma BC.lc2_f (n c) (u : ℕ → ℕ → BC α) (x) : (lc2 n c u).f x = R2 n fun a b => c a b * (u a b).f x := lc2_ap (BC.ev x) c u
@[fun_prop] lemma BC.ct (u : BC α) : Continuous u.f := u.b.continuous
lemma BC.bd (u : BC α) : ∃ C, ∀ x, |u.f x| ≤ C := ⟨_, u.b.norm_coe_le_norm⟩
def BC.mk (f : α → ℝ) (c : Continuous f) (b : ∃ C, ∀ x, |f x| ≤ C) : BC α := BoundedContinuousFunction.ofNormedAddCommGroup f c b.choose b.choose_spec
@[simp] lemma BC.mk_f (f : α → ℝ) (c b x) : (BC.mk f c b).f x = f x := rfl
def BC.comp (T : α → β) (c : Continuous T) : BC β →ₐ[ℝ] BC α :=
  .ofLinearMap ⟨⟨fun u => BC.mk (fun x => u.f (T x)) (u.ct.comp c) (u.bd.imp fun _ h _ => h _), fun _ _ => BC.ext fun _ => rfl⟩, fun _ _ => BC.ext fun _ => rfl⟩ (BC.ext fun _ => rfl) fun _ _ => BC.ext fun _ => rfl
variable [MeasurableSpace α] [OpensMeasurableSpace α] (μ : Measure α) [IsFiniteMeasure μ]
lemma BC.int (u : BC α) : Integrable u.f μ := u.b.integrable μ
lemma BC.int' (u : BC β) {T : α → β} (c : Continuous T) : Integrable (fun x => u.f (T x)) μ := (BC.comp T c u).int μ
def BC.E : BC α →ₗ[ℝ] ℝ := ⟨⟨fun u => ∫ x, u.f x ∂μ, fun u v => integral_add (u.int μ) (v.int μ)⟩, fun c _ => integral_const_mul c _⟩
end
lemma ex_w0 : ∃ w : Space → ℝ, Continuous w ∧ (∀ x, 0 < w x) ∧ HI volume (fun x => w x^2) 1 ∧ ∀ f, Env f → ∃ C, ∀ x, |f x / w x| ≤ C := by
  let v := fun x : Space => ((1+‖x‖)^4)⁻¹
  have p : ∀ x, 0 < v x := fun x => by positivity
  have e : Env v := ⟨Continuous.inv₀ (by fun_prop) fun x => by positivity, 1, fun x => by rw [abs_of_pos (p x)]; /-> x : Space  ⊢ v x * (1 + ‖x‖) ^ 4 ≤ 1 -/ exact inv_mul_le_one⟩
  have i : Integrable fun x => v x * v x := (e.mul e).int
  have N : 0 < ∫ x, v x * v x := integral_pos_of_integrable_nonneg_nonzero (x := 0) (e.1.mul e.1) i (fun x => mul_self_nonneg _) (mul_pos (p 0) (p 0)).ne'
  obtain ⟨c, c0, hc⟩ : ∃ c : ℝ, 0 < c ∧ c^2 * ∫ x, v x * v x = 1 := ⟨√_, sqrt_pos.2 (inv_pos.2 N), by rw [sq_sqrt (inv_pos.2 N).le, inv_mul_cancel₀ N.ne']⟩
  refine ⟨fun x => v x * c, e.1.mul continuous_const, fun x => mul_pos (p x) c0, (HI.mul ⟨i, rfl⟩ (c^2)).cg (fun x => by ring) hc, fun f ⟨_, C, h⟩ => ⟨C/c, fun x => ?_⟩⟩
  --> f : Space → ℝ;  x✝ : Env f;  left✝ : Continuous f;  C : ℝ
  --> h : ∀ (x : Space), |f x| * (1 + ‖x‖) ^ 4 ≤ C;  x : Space  ⊢ |f x / (fun x => v x * c) x| ≤ C / c
  rw [abs_div, abs_of_pos (mul_pos (p x) c0), ← div_div, div_inv_eq_mul]
  --> ⊢ |f x| * (1 + ‖x‖) ^ 4 / c ≤ C / c
  exact div_le_div_of_nonneg_right (h x) c0.le
def w0 : Space → ℝ := ex_w0.choose
@[fun_prop] lemma w0_ct : Continuous w0 := ex_w0.choose_spec.1
lemma w0_ne (x) : w0 x ≠ 0 := (ex_w0.choose_spec.2.1 x).ne'
lemma w0_hi : HI volume (fun x => w0 x^2) 1 := ex_w0.choose_spec.2.2.1
def mu : Measure Space := volume.withDensity fun x => .ofReal (w0 x^2)
lemma mu_ap {s} (h : MeasurableSet s) : mu s = .ofReal (∫ x in s, w0 x^2) := by
  rw [mu, withDensity_apply _ h, ofReal_integral_eq_lintegral_ofReal w0_hi.1.restrict (ae_of_all _ fun _ => sq_nonneg _)]
instance : IsProbabilityMeasure mu := ⟨by rw [mu_ap .univ, Measure.restrict_univ, w0_hi.2, ENNReal.ofReal_one]⟩
lemma HI.wd {α : Type*} [MeasurableSpace α] {μ : Measure α} {w f : α → ℝ} {v} (m : Measurable w) (h : HI (μ.withDensity fun x => .ofReal (w x^2)) f v) : HI μ (fun x => w x^2 * f x) v := by
  have a := (m.pow_const 2).ennreal_ofReal
  --> a : Measurable fun x => ENNReal.ofReal (w x ^ 2)
  have b : ∀ᵐ x ∂μ, ENNReal.ofReal (w x^2) < ⊤ := ae_of_all _ fun _ => ENNReal.ofReal_lt_top
  have c := (integrable_withDensity_iff_integrable_smul' a b).1 h.1
  --> c : Integrable (fun x => (ENNReal.ofReal (w x ^ 2)).toReal • f x) μ
  have d := (integral_withDensity_eq_integral_toReal_smul a b f).symm.trans h.2
  --> d : ∫ (x : α), (ENNReal.ofReal (w x ^ 2)).toReal • f x ∂μ = v
  simp only [ENNReal.toReal_ofReal (sq_nonneg _)] at c d
  --> c : Integrable (fun x => w x ^ 2 • f x) μ;  d : ∫ (x : α), w x ^ 2 • f x ∂μ = v
  exact ⟨c, d⟩
def WW (x : Cf) : ℝ := ∏ l, w0 (x l)
@[fun_prop] lemma WW_ct : Continuous WW := by unfold WW; /-> ⊢ Continuous fun x => ∏ l, w0 (x l) -/ fun_prop
lemma WW_ne (x) : WW x ≠ 0 := prod_ne_zero_iff.2 fun _ _ => w0_ne _
def PP : Measure Cf := .pi fun _ => mu
instance : IsProbabilityMeasure PP := by unfold PP; /-> ⊢ IsProbabilityMeasure (Measure.pi fun x => mu) -/ infer_instance
lemma PP_eq : PP = volume.withDensity fun x => .ofReal (WW x^2) := by
  refine Measure.pi_eq fun s h => ?_
  --> s : Fin 11 → Set Space;  h : ∀ (i : Fin 11), MeasurableSet (s i)
  --> ⊢ (volume.withDensity fun x => ENNReal.ofReal (WW x ^ 2)) (Set.univ.pi s) = ∏ i, mu (s i)
  rw [withDensity_apply _ (.univ_pi h), volume_pi, Measure.restrict_pi_pi]
  --> ⊢ (∫⁻ (a : Fin 11 → Space), ENNReal.ofReal (WW a ^ 2) ∂Measure.pi fun i => volume.restrict (s i)) = ∏ i, mu (s i)
  simp only [WW, ← prod_pow, mu_ap (h _)]
  --> ⊢ (∫⁻ (a : Fin 11 → Space), ENNReal.ofReal (∏ x, w0 (a x) ^ 2) ∂…) = ∏ x, ENNReal.ofReal (∫ (x : Space) in s x, w0 x ^ 2)
  rw [← ENNReal.ofReal_prod_of_nonneg fun _ _ => integral_nonneg fun _ => sq_nonneg _, ← integral_fintype_prod_eq_prod (fun _ x => w0 x^2),
    ofReal_integral_eq_lintegral_ofReal (Integrable.fintype_prod (f := fun _ x => w0 x^2) fun _ => w0_hi.1.restrict) (ae_of_all _ fun _ => prod_nonneg fun _ _ => sq_nonneg _)]
lemma up_mp (i : Fin 11) : MeasurePreserving (fun z : Cf × Space => update z.1 i z.2) (PP.prod mu) PP := by
  refine ⟨measurable_update', (Measure.pi_eq fun s h => ?_).symm⟩
  --> s : Fin 11 → Set Space;  h : ∀ (i : Fin 11), MeasurableSet (s i)
  --> ⊢ (Measure.map (fun z => update z.1 i z.2) (PP.prod mu)) (Set.univ.pi s) = ∏ i, mu (s i)
  have : (fun z : Cf × Space => update z.1 i z.2) ⁻¹' Set.univ.pi s = Set.univ.pi (update s i .univ) ×ˢ s i := by
    ext z
    --> z : Cf × Space
    --> ⊢ z ∈ (fun z => update z.1 i z.2) ⁻¹' Set.univ.pi s ↔ z ∈ Set.univ.pi (update s i Set.univ) ×ˢ s i
    simp only [Set.mem_preimage, Set.mem_prod, Set.mem_univ_pi]
    --> ⊢ (∀ (i_1 : Fin 11), update z.1 i z.2 i_1 ∈ s i_1) ↔ (∀ (i_1 : Fin 11), z.1 i_1 ∈ update s i Set.univ i_1) ∧ z.2 ∈ s i
    rw [forall_update_iff z.1 fun l y => y ∈ s l, forall_update_iff s fun l t => z.1 l ∈ t]
    --> ⊢ (z.2 ∈ s i ∧ ∀ (x : Fin 11), x ≠ i → z.1 x ∈ s x) ↔ (z.1 i ∈ Set.univ ∧ ∀ (x : Fin 11), x ≠ i → z.1 x ∈ s x) ∧ z.2 ∈ s i
    simp [and_comm]
  rw [Measure.map_apply measurable_update' (.univ_pi h), this, Measure.prod_prod, PP, Measure.pi_pi, ← prod_erase_mul _ _ (mem_univ i), ← prod_erase_mul univ _ (mem_univ i), update_self, measure_univ, mul_one]
  --> ⊢ (∏ x ∈ univ.erase i, mu (update s i Set.univ x)) * mu (s i) = (∏ x ∈ univ.erase i, mu (s x)) * mu (s i)
  exact congrArg (· * _) (prod_congr rfl fun l k => by rw [update_of_ne (ne_of_mem_erase k)])
abbrev BN := BC Cf
abbrev BT := BC (Space × Space)
def Ex : BN →ₗ[ℝ] ℝ := BC.E PP
def E2 : BT →ₗ[ℝ] ℝ := BC.E (mu.prod mu)
lemma Ex_hi (u : BN) : HI volume (fun x => WW x^2 * u.f x) (Ex u) := HI.wd WW_ct.measurable (by rw [← PP_eq]; /-> ⊢ HI PP (BC.f u) (Ex u) -/ exact ⟨u.int PP, rfl⟩)
lemma E2_hi (u : BT) : HI volume (fun z : Space × Space => (w0 z.1 * w0 z.2)^2 * u.f z) (E2 u) := by
  have m := (w0_ct.measurable.pow_const 2).ennreal_ofReal
  --> m : Measurable fun x => ENNReal.ofReal (w0 x ^ 2)
  refine HI.wd (by fun_prop) ?_
  --> ⊢ HI (volume.withDensity fun x => ENNReal.ofReal ((w0 x.1 * w0 x.2) ^ 2)) (BC.f u) (E2 u)
  simp only [mul_pow, ENNReal.ofReal_mul (sq_nonneg _)]
  --> ⊢ HI (volume.withDensity fun x => ENNReal.ofReal (w0 x.1 ^ 2) * ENNReal.ofReal (w0 x.2 ^ 2)) (BC.f u) (E2 u)
  rw [Measure.volume_eq_prod, ← prod_withDensity m m]
  --> ⊢ HI ((volume.withDensity fun x => ENNReal.ofReal (w0 x ^ 2)).prod (volume.withDensity fun x => ENNReal.ofReal (w0 x ^ 2))) (BC.f u) (E2 u)
  exact ⟨u.int (mu.prod mu), rfl⟩
lemma Ex_le {u v : BN} (h : ∀ x, u.f x ≤ v.f x) : Ex u ≤ Ex v := integral_mono (u.int PP) (v.int PP) h
def EB : BN →ₗ[ℝ] BN →ₗ[ℝ] ℝ := (LinearMap.mul ℝ BN).compr₂ Ex
lemma EB_eq (u v) : EB u v = Ex (u*v) := rfl
lemma EB_comm (u v) : EB u v = EB v u := by rw [EB_eq, EB_eq, mul_comm]
lemma EB_nn (u) : 0 ≤ EB u u := integral_nonneg fun x => mul_self_nonneg (u.f x)
section
variable {i j : Fin 11} {u v : BN}
lemma II_ct (i) (u : BN) : Continuous fun x => ∫ z, u.f (update x i z) ∂mu := by
  obtain ⟨C, h⟩ := u.bd
  --> C : ℝ;  h : ∀ (x : Cf), |BC.f u x| ≤ C
  exact continuous_of_dominated (bound := fun _ => C) (fun x => Continuous.aestronglyMeasurable (by fun_prop)) (fun x => ae_of_all _ fun z => h _) (integrable_const _) (ae_of_all _ fun z => by fun_prop)
lemma II_bd (i) (u : BN) : ∃ C, ∀ x, |∫ z, u.f (update x i z) ∂mu| ≤ C := by
  obtain ⟨C, h⟩ := u.bd
  --> C : ℝ;  h : ∀ (x : Cf), |BC.f u x| ≤ C
  exact ⟨_, fun x => norm_integral_le_of_norm_le_const (f := fun z => u.f (update x i z)) (ae_of_all mu fun z => h _)⟩
lemma II_int (i x) (u : BN) : Integrable (fun z => u.f (update x i z)) mu := u.int' mu (by fun_prop)
def II (i : Fin 11) : BN →ₗ[ℝ] BN := ⟨⟨fun u => BC.mk _ (II_ct i u) (II_bd i u), fun u v => BC.ext fun x => integral_add (II_int i x u) (II_int i x v)⟩, fun c u => BC.ext fun x => integral_const_mul c _⟩
lemma II_f (i u x) : (II i u).f x = ∫ z, u.f (update x i z) ∂mu := rfl
lemma II_hi (i u x) : HI volume (fun z => w0 z^2 * BC.f u (update x i z)) ((II i u).f x) := HI.wd w0_ct.measurable ⟨II_int i x u, rfl⟩
lemma Ex_II (i u) : Ex (II i u) = Ex u := by
  have := HI.comp (v := Ex u) ⟨u.int PP, rfl⟩ (up_mp i)
  --> this : HI (PP.prod mu) (fun x => BC.f u (update x.1 i x.2)) (Ex u)
  exact (integral_prod _ this.1).symm.trans this.2
def Ind (i : Fin 11) : Subalgebra ℝ BN where
  carrier := {u | ∀ x z, u.f (update x i z) = u.f x}
  mul_mem' a b x z := by rw [BC.mul_f, BC.mul_f, a, b]
  add_mem' a b x z := by rw [BC.add_f, BC.add_f, a, b]
  algebraMap_mem' _ _ _ := rfl
lemma Ind_f (h : u ∈ Ind i) (x z) : u.f (update x i z) = u.f x := h x z
lemma II_pull (h : v ∈ Ind i) (u) : II i (v*u) = v * II i u := BC.ext fun x => by simp only [II_f, BC.mul_f, Ind_f h, integral_const_mul]
lemma II_II (n : j ≠ i) (u) : II i (II j u) = II j (II i u) := BC.ext fun x => by
  --> ⊢ BC.f ((II i) ((II j) u)) x = BC.f ((II j) ((II i) u)) x
  simp only [II_f, update_comm n]
  --> ⊢ ∫ (z : Space), ∫ (z_1 : Space), BC.f u (update (update x i z) j z_1) ∂mu ∂mu = ∫ (z : Space), ∫ (z_1 : Space), BC.f u (update (update x i z_1) j z) ∂mu ∂mu
  exact integral_integral_swap (u.int' (mu.prod mu) (T := fun z : Space × Space => update (update x i z.1) j z.2) (by fun_prop))
def dv : F1 →ₗ[ℝ] BC Space := ⟨⟨fun f => BC.mk (fun x => f.f x / w0 x) (f.env.1.div w0_ct w0_ne) (ex_w0.choose_spec.2.2.2 _ f.env), fun f g => BC.ext fun x => add_div (f.f x) (g.f x) (w0 x)⟩, fun c f => BC.ext fun x => mul_div_assoc c (f.f x) (w0 x)⟩
def bc : F1 →ₗ[ℝ] BC Space := ⟨⟨fun f => BC.mk f.f f.env.1 f.env.bdd, fun f g => BC.ext fun x => by simp⟩, fun c f => BC.ext fun x => by simp⟩
def At (i : Fin 11) : F1 →ₗ[ℝ] BN := (BC.comp (fun x : Cf => x i) (continuous_apply i)).toLinearMap.comp dv
def Mu (i : Fin 11) : F1 →ₗ[ℝ] BN := (BC.comp (fun x : Cf => x i) (continuous_apply i)).toLinearMap.comp bc
def At2 (i j : Fin 11) : BT →ₐ[ℝ] BN := BC.comp (fun x : Cf => (x i, x j)) (by fun_prop)
def Pm (i j : Fin 11) : BN →ₐ[ℝ] BN := BC.comp (fun x : Cf => x ∘ Equiv.swap i j) (by fun_prop)
def tp : F1 →ₗ[ℝ] F1 →ₗ[ℝ] BT := (LinearMap.mul ℝ BT).compl₁₂ ((BC.comp Prod.fst continuous_fst).toLinearMap.comp dv) ((BC.comp Prod.snd continuous_snd).toLinearMap.comp dv)
def TT (i : Fin 11) : F1 →ₗ[ℝ] BN →ₗ[ℝ] BN := ((LinearMap.mul ℝ BN).comp (At i)).compr₂ (II i)
lemma At_f (i f x) : (At i f).f x = f.f (x i) / w0 (x i) := rfl
lemma Mu_f (i f x) : (Mu i f).f x = f.f (x i) := rfl
lemma At2_f (i j f x) : (At2 i j f).f x = f.f (x i, x j) := rfl
lemma Pm_f (i j u x) : (Pm i j u).f x = u.f (x ∘ Equiv.swap i j) := rfl
lemma tp_f (f g z) : (tp f g).f z = f.f z.1 / w0 z.1 * (g.f z.2 / w0 z.2) := rfl
lemma TT_eq (i f u) : TT i f u = II i (At i f * u) := rfl
lemma At2_tp (i j f g) : At2 i j (tp f g) = At i f * At j g := BC.ext fun x => by simp only [At2_f, tp_f, BC.mul_f, At_f]
lemma At_mul (i g f) : At i (g*f) = Mu i g * At i f := BC.ext fun x => by simp only [BC.mul_f, At_f, Mu_f, F1.mul_f, mul_div]
lemma At_ind (n : j ≠ i) (f) : At j f ∈ Ind i := fun x z => by simp only [At_f, update_of_ne n]
lemma Mu_ind (n : j ≠ i) (f) : Mu j f ∈ Ind i := fun x z => by simp only [Mu_f, update_of_ne n]
lemma TT_self (i f u) : TT i f u ∈ Ind i := fun x z => by simp only [TT_eq, II_f, update_idem]
lemma TT_ind (n : j ≠ i) (f) (h : u ∈ Ind i) : TT j f u ∈ Ind i := fun x z => by
  --> ⊢ BC.f (((TT j) f) u) (update x i z) = BC.f (((TT j) f) u) x
  simp only [TT_eq, II_f, update_comm n.symm, Ind_f (mul_mem (At_ind n f) h)]
lemma lc2_ind {n c} {u : ℕ → ℕ → BN} (h : ∀ a b, u a b ∈ Ind i) : lc2 n c u ∈ Ind i := sum_mem fun a _ => sum_mem fun b _ => Subalgebra.smul_mem _ (h a b) _
lemma TT_pull (h : v ∈ Ind i) (f u) : TT i f (v*u) = v * TT i f u := by rw [TT_eq, TT_eq, mul_left_comm, II_pull h]
lemma TT_comm (n : j ≠ i) (f g u) : TT i f (TT j g u) = TT j g (TT i f u) := by
  simp only [TT_eq]
  --> ⊢ (II i) ((At i) f * (II j) ((At j) g * u)) = (II j) ((At j) g * (II i) ((At i) f * u))
  rw [← II_pull (At_ind n.symm f), ← II_pull (At_ind n g), II_II n, mul_left_comm]
lemma adj (h : v ∈ Ind i) (f u) : EB (At i f * v) u = EB v (TT i f u) := by
  rw [EB_eq, EB_eq, ← TT_pull h, TT_eq, Ex_II, mul_assoc]
lemma TT_sl {f : F1} {x} (h : ∀ z, f.f z = w0 z * u.f (update x i z)) (g) : (TT i g u).f x = ip g f :=
  (II_hi i (At i g * u) x).uq (ip_hi g f) fun z => by have := w0_ne z; simp only [BC.mul_f, At_f, update_self, h]; /-> this : w0 z ≠ 0  ⊢ w0 z ^ 2 * (g.f z / w0 z * BC.f u (update x i z)) = g.f z * (w0 z * BC.f u (update x i z)) -/ field_simp
lemma same (h : u ∈ Ind i) (k : v ∈ Ind i) (f g) : EB (At i f * u) (At i g * v) = ip f g * EB u v := by
  have : v * TT i f (At i g) = ip f g • v := BC.ext fun x => by
    --> x : Cf  ⊢ BC.f (v * ((TT i) f) ((At i) g)) x = BC.f ((ip f) g • v) x
    rw [BC.mul_f, BC.smul_f, mul_comm, TT_sl (f := g) fun z => by rw [At_f, update_self, mul_div_cancel₀ _ (w0_ne z)]]
  rw [adj h, mul_comm _ v, TT_pull k, this, map_smul, smul_eq_mul]
lemma cross (n : j ≠ i) (h : u ∈ Ind i) (k : v ∈ Ind j) (f g) : EB (At i f * u) (At j g * v) = EB (TT j g u) (TT i f v) := by
  rw [adj h, TT_pull (At_ind n g), EB_comm, adj (TT_ind n.symm f k), EB_comm]
lemma same2 (n : j ≠ i) (h : u ∈ Ind i) (k : u ∈ Ind j) (Z) : Ex (u * At2 i j Z) = E2 Z * Ex u := by
  have : u * II i (II j (At2 i j Z)) = E2 Z • u := BC.ext fun x => by
    --> x : Cf  ⊢ BC.f (u * (II i) ((II j) ((At2 i j) Z))) x = BC.f (E2 Z • u) x
    simp only [BC.mul_f, BC.smul_f, II_f, At2_f, update_self, update_of_ne n.symm]
    --> ⊢ BC.f u x * ∫ (z : Space), ∫ (z_1 : Space), BC.f Z (z, z_1) ∂mu ∂mu = E2 Z * BC.f u x
    rw [mul_comm, ← integral_prod _ (Z.int (mu.prod mu))]; /-> ⊢ (∫ (z : Space × Space), BC.f Z z ∂mu.prod mu) * BC.f u x = E2 Z * BC.f u x -/ rfl
  rw [← Ex_II j, II_pull k, ← Ex_II i, II_pull h, this, map_smul, smul_eq_mul]
lemma Ex_Pm (i j u) : Ex (Pm i j u) = Ex u := by
  have m := (measurePreserving_piCongrLeft (fun _ : Fin 11 => mu) (Equiv.swap i j)).symm
  --> m : MeasurePreserving (⇑(MeasurableEquiv.piCongrLeft (fun x => Space) (Equiv.swap i j)).symm) (Measure.pi fun x => mu) (Measure.pi fun i' => mu)
  exact (HI.comp (v := Ex u) ⟨u.int PP, rfl⟩ m).2
lemma Pm_At (i j l f) : Pm i j (At l f) = At (Equiv.swap i j l) f := BC.ext fun x => rfl
lemma Pm_TT (i j l f u) : Pm i j (TT l f u) = TT (Equiv.swap i j l) f (Pm i j u) := BC.ext fun x => by
  --> ⊢ BC.f ((Pm i j) (((TT l) f) u)) x = BC.f (((TT ((Equiv.swap i j) l)) f) ((Pm i j) u)) x
  simp only [Pm_f, TT_eq, II_f, BC.mul_f, At_f, update_self, update_comp_eq_of_injective _ (Equiv.swap i j).injective]
lemma Pm_ind (h : u ∈ Ind i) (k : u ∈ Ind j) : Pm i j u = u := BC.ext fun x => by
  --> ⊢ BC.f ((Pm i j) u) x = BC.f u x
  rw [Pm_f, Equiv.comp_swap_eq_update, Ind_f h, Ind_f k]
def Anti (Ψ : BN) : Prop := ∀ i j : Fin 11, i ≠ j → (i.val < 6 ↔ j.val < 6) → Pm i j Ψ = -Ψ
lemma ex_dv {ψ : Cf → ℝ} (c : Continuous ψ) (s : HasCompactSupport ψ) : ∃ Ψ : BN, ∀ x, ψ x = WW x * Ψ.f x := by
  have c' : Continuous fun x => (WW x)⁻¹ * ψ x := (WW_ct.inv₀ WW_ne).mul c
  exact ⟨BC.mk _ c' (HasCompactSupport.exists_bound_of_continuous s.mul_left c'), fun x => (mul_inv_cancel_left₀ (WW_ne x) _).symm⟩
lemma St.lift {ψ} (h : St ψ) : ∃ Ψ : BN, (∀ x, ψ x = WW x * Ψ.f x) ∧ EB Ψ Ψ = 1 ∧ Anti Ψ ∧ ∀ i, ∃ K : BN, Ex K = EK ψ i ∧ ∀ x, ∃ f : F1, K.f x = Kin f f ∧ ∀ z, f.f z = w0 z * Ψ.f (update x i z) := by
  obtain ⟨Ψ, e⟩ := ex_dv h.d.continuous h.c
  --> Ψ : BN;  e : ∀ (x : Cf), ψ x = WW x * BC.f Ψ x
  refine ⟨Ψ, e, (Ex_hi (Ψ*Ψ)).uq h.n fun x => by rw [e, BC.mul_f]; ring, fun i j a b => BC.ext fun x => mul_left_cancel₀ (WW_ne x) ?_, fun i => ?_⟩
  --> i j : Fin 11;  a : i ≠ j;  b : ↑i < 6 ↔ ↑j < 6;  x : Cf
  --> ⊢ WW x * BC.f ((Pm i j) Ψ) x = WW x * BC.f (-Ψ) x
  · have := h.p i j a b x
    --> this : ψ (x ∘ ⇑(Equiv.swap i j)) = -ψ x
    rw [e, e, show WW (x ∘ Equiv.swap i j) = WW x from Equiv.prod_comp (Equiv.swap i j) fun l => w0 (x l)] at this
    --> this : WW x * BC.f Ψ (x ∘ ⇑(Equiv.swap i j)) = -(WW x * BC.f Ψ x)
    rw [Pm_f, this, BC.neg_f, mul_neg]
  --> i : Fin 11
  choose D hD using fun k => ex_dv ((h.d.continuous_fderiv one_ne_zero).clm_apply continuous_const) (h.c.fderiv_apply ℝ (ev i k))
  --> D : Fin 3 → BN;  hD : ∀ (k : Fin 3) (x : Cf), (fderiv ℝ ψ x) (ev i k) = WW x * BC.f (D k) x
  refine ⟨II i ((1/2:ℝ) • ∑ k, D k * D k), ?_, fun x => ?_⟩
  --> ⊢ Ex ((II i) ((1 / 2) • ∑ k, D k * D k)) = EK ψ i
  · rw [Ex_II]
    --> ⊢ Ex ((1 / 2) • ∑ k, D k * D k) = EK ψ i
    refine (Ex_hi _).uq (h.ek i) fun x => ?_
    --> x : Cf  ⊢ WW x ^ 2 * BC.f ((1 / 2) • ∑ k, D k * D k) x = Tk ψ i x
    simp only [Tk, hD, BC.smul_f, Fin.sum_univ_three, BC.add_f, BC.mul_f]; /-> ⊢ WW x ^ 2 * (1 / 2 * (BC.f (D 0) x * BC.f (D 0) x + BC.f (D 1) x * BC.f (D 1) x + BC.f (D 2) x * BC.f (D 2) x)) = 1 / 2 * ((WW x * BC.f (D 0) x) ^ 2 + (WW x * BC.f (D 1) x) ^ 2 + (WW x * BC.f (D 2) x) ^ 2) -/ ring
  --> x : Cf  ⊢ ∃ f, BC.f ((II i) ((1 / 2) • ∑ k, D k * D k)) x = (Kin f) f ∧ …
  obtain ⟨c, hc⟩ : ∃ c : ℝ, ∀ z, c * WW (update x i z) = w0 z := by
    refine ⟨(∏ l ∈ univ.erase i, w0 (x l))⁻¹, fun z => ?_⟩
    --> z : Space  ⊢ (∏ l ∈ univ.erase i, w0 (x l))⁻¹ * WW (update x i z) = w0 z
    rw [inv_mul_eq_iff_eq_mul₀ (prod_ne_zero_iff.2 fun _ _ => w0_ne _), WW, ← prod_erase_mul _ _ (mem_univ i), update_self]
    --> ⊢ (∏ x_1 ∈ univ.erase i, w0 (update x i z x_1)) * w0 z = (∏ x_1 ∈ univ.erase i, w0 (x x_1)) * w0 z
    exact congrArg (· * _) (prod_congr rfl fun l k => by rw [update_of_ne (ne_of_mem_erase k)])
  have d : ContDiff ℝ 1 fun z => c * ψ (update x i z) := contDiff_const.mul (h.d.comp (contDiff_update 1 x i))
  have s : HasCompactSupport fun z => c * ψ (update x i z) := (h.c.comp_isClosedEmbedding (isClosedEmbedding_update x i)).mul_left
  obtain ⟨f, hf⟩ : ∃ f : F1, f.f = fun z => c * ψ (update x i z) :=
    ⟨F1.mk _ ⟨d.differentiable one_ne_zero, .cpt d.continuous s, fun k => .cpt ((d.continuous_fderiv one_ne_zero).clm_apply continuous_const) (s.fderiv_apply ℝ _)⟩, rfl⟩
  have dk : ∀ k z, Dk k f.f z = w0 z * (D k).f (update x i z) := fun k z => by
    --> k : Fin 3;  z : Space  ⊢ Dk k f.f z = w0 z * BC.f (D k) (update x i z)
    have : HasFDerivAt (fun z => c * ψ (update x i z)) _ z := ((h.d.differentiable one_ne_zero _).hasFDerivAt.comp z (hasFDerivAt_update (𝕜 := ℝ) x (i := i) z)).const_mul c
    --> this : HasFDerivAt (fun z => c * ψ (update x i z)) (c • fderiv ℝ ψ (update x i z) ∘SL ContinuousLinearMap.pi (Pi.single i (ContinuousLinearMap.id ℝ Space))) z
    rw [Dk, hf, this.fderiv, ← hc, mul_assoc, ← hD]
    --> ⊢ (c • fderiv ℝ ψ (update x i z) ∘SL ContinuousLinearMap.pi (Pi.single i (ContinuousLinearMap.id ℝ Space))) (EuclideanSpace.single k 1) = c * (fderiv ℝ ψ (update x i z)) (ev i k)
    refine congrArg (fun v => c * fderiv ℝ ψ (update x i z) v) (funext fun l => ?_)
    --> l : Fin 11  ⊢ ↑(ContinuousLinearMap.pi …) (EuclideanSpace.single k 1) l = ev i k l
    by_cases q : l = i
    --> q : l = i
    · subst q; simp [ev]
    --> q : ¬l = i
    · simp [ev, q]
  refine ⟨f, (II_hi _ _ _).uq (Kin_hi f f) fun z => ?_, fun z => by simp only [hf]; /-> z : Space  ⊢ c * ψ (update x i z) = w0 z * BC.f Ψ (update x i z) -/ rw [e, ← mul_assoc, hc]⟩
  --> z : Space
  --> ⊢ w0 z ^ 2 * BC.f ((1 / 2) • ∑ k, D k * D k) (update x i z) = 1 / 2 * ∑ k, Dk k f.f z * Dk k f.f z
  simp only [dk, BC.smul_f, Fin.sum_univ_three, BC.add_f, BC.mul_f]; /-> ⊢ w0 z ^ 2 * (1 / 2 * (BC.f (D 0) (update x i z) * BC.f (D 0) (update x i z) + BC.f (D 1) (update x i z) * BC.f (D 1) (update x i z) + BC.f (D 2) (update x i z) * BC.f (D 2) (update x i z))) = 1 / 2 * (w0 z * BC.f (D 0) (update x i z) * (w0 z * BC.f (D 0) (update x i z)) + w0 z * BC.f (D 1) (update x i z) * (w0 z * BC.f (D 1) (update x i z)) + w0 z * BC.f (D 2) (update x i z) * (w0 z * BC.f (D 2) (update x i z))) -/ ring
end
end Q
end

-- ===== part G =====
noncomputable section
open MeasureTheory Real Finset Function
namespace Q
section
variable (φ : ℕ → F1) (Ψ : BN) {i j : Fin 11} {M : ℕ}
def bb (i j : Fin 11) (p q : ℕ) : BN := TT j (φ q) (TT i (φ p) Ψ)
def gam (p q : ℕ) : ℝ := ∑ i, EB (TT i (φ p) Ψ) (TT i (φ q) Ψ)
def DD (p q r s : ℕ) : ℝ := S2 fun i j => EB (bb φ Ψ i j p q) (bb φ Ψ i j r s)
def ch (i : Fin 11) (p q : ℕ) : BN := At i (φ p) * TT i (φ q) Ψ
def exc (p q : ℕ) : BN := ∑ i, ch φ Ψ i p q
def Bes (M : ℕ) : Prop := PSD M fun p q => dl p q - ip (φ p) (φ q)
lemma bb_i (n : j ≠ i) (p q) : bb φ Ψ i j p q ∈ Ind i := TT_ind n _ (TT_self _ _ _)
lemma bb_j (i j p q) : bb φ Ψ i j p q ∈ Ind j := TT_self _ _ _
lemma bb_sw (n : j ≠ i) (p q) : bb φ Ψ j i p q = bb φ Ψ i j q p := TT_comm n _ _ _
lemma DD_sw (p q r s) : DD φ Ψ q p s r = DD φ Ψ p q r s := (S2_comm _).trans (S2_cg fun i j n => by simp only [bb_sw φ Ψ n])
lemma gam_comm (p q) : gam φ Ψ p q = gam φ Ψ q p := sum_congr rfl fun _ _ => EB_comm _ _
lemma EB_sums (s : Finset (Fin 11)) (u v : Fin 11 → BN) : EB (∑ i ∈ s, u i) (∑ i ∈ s, v i) = ∑ i ∈ s, EB (u i) (v i) + ∑ i ∈ s, ∑ j ∈ s.erase i, EB (u i) (v j) := by
  rw [LinearMap.map_sum₂, ← sum_add_distrib]
  --> ⊢ ∑ i ∈ s, (EB (u i)) (∑ i ∈ s, v i) = ∑ x ∈ s, ((EB (u x)) (v x) + ∑ j ∈ s.erase x, (EB (u x)) (v j))
  exact sum_congr rfl fun i h => by rw [map_sum, ← add_sum_erase _ _ h]
lemma EB_S2 (u v : Fin 11 → BN) : EB (∑ i, u i) (∑ i, v i) = ∑ i, EB (u i) (v i) + S2 fun i j => EB (u i) (v j) := EB_sums _ _ _
lemma ch_same (p q r s) : ∑ i, EB (ch φ Ψ i p q) (ch φ Ψ i r s) = ip (φ p) (φ r) * gam φ Ψ q s := by
  rw [gam, mul_sum]; /-> ⊢ ∑ i, (EB (ch φ Ψ i p q)) (ch φ Ψ i r s) = ∑ i, (ip (φ p)) (φ r) * (EB (((TT i) (φ q)) Ψ)) (((TT i) (φ s)) Ψ) -/ exact sum_congr rfl fun i _ => same (TT_self _ _ _) (TT_self _ _ _) _ _
lemma ch_cross (n : j ≠ i) (p q r s) : EB (ch φ Ψ i p q) (ch φ Ψ j r s) = EB (bb φ Ψ i j q r) (bb φ Ψ i j p s) := by
  rw [ch, ch, cross n (TT_self _ _ _) (TT_self _ _ _), TT_comm n]; /-> ⊢ (EB (((TT j) (φ r)) (((TT i) (φ q)) Ψ))) (((TT j) (φ s)) (((TT i) (φ p)) Ψ)) = … -/ rfl
lemma G0_eq (p q r s) : EB (exc φ Ψ p q) (exc φ Ψ r s) = ip (φ p) (φ r) * gam φ Ψ q s + DD φ Ψ q r p s := by
  rw [exc, exc, EB_S2, ch_same]; /-> ⊢ ((ip (φ p)) (φ r) * gam φ Ψ q s + S2 fun i j => (EB (ch φ Ψ i p q)) (ch φ Ψ j r s)) = … -/ exact congrArg _ (S2_cg fun i j n => ch_cross φ Ψ n _ _ _ _)
lemma exc_one (p q) : EB (exc φ Ψ p q) Ψ = gam φ Ψ p q := by
  rw [exc, LinearMap.map_sum₂, gam_comm]; /-> ⊢ ∑ i, (EB (ch φ Ψ i p q)) Ψ = gam φ Ψ q p -/ exact sum_congr rfl fun i _ => adj (TT_self _ _ _) _ _
lemma Pm_Pm (i j u) : Pm i j (Pm i j u) = u := BC.ext fun x => by simp only [Pm_f, comp_def, Equiv.swap_apply_self]
lemma EB_Pm (i j u v) : EB (Pm i j u) v = EB u (Pm i j v) := by rw [EB_eq, EB_eq, ← Ex_Pm i j, map_mul, Pm_Pm]
lemma young {U : Finset (Fin 11)} {a} (n : a ∉ U) (u v : BN) (h : ∀ i ∈ U, ∀ j ∈ U, i ≠ j → Pm i j v = -v) :
    EB (u - ∑ i ∈ U, Pm a i u) (v - ∑ i ∈ U, Pm a i v) = (1 + U.card) * EB u (v - ∑ i ∈ U, Pm a i v) := by
  have k : ∀ i ∈ U, EB (Pm a i u) (v - ∑ i ∈ U, Pm a i v) = -EB u (v - ∑ i ∈ U, Pm a i v) := fun i hi => by
    --> i : Fin 11;  hi : i ∈ U
    --> ⊢ (EB ((Pm a i) u)) (v - ∑ i ∈ U, (Pm a i) v) = -(EB u) (v - ∑ i ∈ U, (Pm a i) v)
    have : ∀ j ∈ U.erase i, Pm a i (Pm a j v) = -Pm a j v := fun j hj => by
      --> j : Fin 11;  hj : j ∈ U.erase i  ⊢ (Pm a i) ((Pm a j) v) = -(Pm a j) v
      obtain ⟨ji, hj⟩ := mem_erase.1 hj
      --> ji : j ≠ i;  hj : j ∈ U
      have ia := ne_of_mem_of_not_mem hi n
      --> ia : i ≠ a
      have ja := ne_of_mem_of_not_mem hj n
      --> ja : j ≠ a
      rw [← map_neg, ← h i hi j hj ji.symm]
      --> ⊢ (Pm a i) ((Pm a j) v) = (Pm a j) ((Pm i j) v)
      refine BC.ext fun x => congrArg v.f (funext fun l => congrArg x ?_)
      --> x : Cf;  l : Fin 11  ⊢ (Equiv.swap a i) ((Equiv.swap a j) l) = (Equiv.swap a j) ((Equiv.swap i j) l)
      simp only [Equiv.swap_apply_def]
      --> ⊢ (if (if l = a then j else if l = j then a else l) = a then i else if (if l = a then j else if l = j then a else l) = i then a else if l = a then j else if l = j then a else l) = if (if l = i then j else if l = j then i else l) = a then j else if (if l = i then j else if l = j then i else l) = j then a else if l = i then j else if l = j then i else l
      clear h hi hj n
      --> hj : j ∈ U.erase i
      split_ifs <;> first | rfl | omega
    rw [EB_Pm, ← map_neg]
    --> ⊢ (EB u) ((Pm a i) (v - ∑ i ∈ U, (Pm a i) v)) = (EB u) (-(v - ∑ i ∈ U, (Pm a i) v))
    refine congrArg _ ?_
    --> ⊢ (Pm a i) (v - ∑ i ∈ U, (Pm a i) v) = -(v - ∑ i ∈ U, (Pm a i) v)
    rw [← add_sum_erase _ _ hi, map_sub, map_add, map_sum, sum_congr rfl this, sum_neg_distrib, Pm_Pm]; /-> ⊢ (Pm a i) v - (v + -∑ x ∈ U.erase i, (Pm a x) v) = -(v - ((Pm a i) v + ∑ x ∈ U.erase i, (Pm a x) v)) -/ ring
  rw [LinearMap.map_sub₂, LinearMap.map_sum₂, sum_congr rfl k, sum_const, nsmul_eq_mul]; /-> ⊢ (EB u) (v - ∑ i ∈ U, (Pm a i) v) - ↑(#U) * -(EB u) (v - ∑ i ∈ U, (Pm a i) v) = … -/ ring
lemma bb_Pm (n : j ≠ i) (p q) : TT i (φ q) (TT j (φ p) (Pm i j Ψ)) = bb φ Ψ i j p q := by
  rw [← Pm_ind (bb_i φ Ψ n p q) (bb_j φ Ψ i j p q), bb, Pm_TT, Pm_TT, Equiv.swap_apply_left, Equiv.swap_apply_right]
lemma ch_Pm (n : j ≠ i) (p q r s) : EB (ch φ Ψ i p q) (Pm i j (ch φ Ψ i r s)) = EB (bb φ Ψ i j q r) (bb φ Ψ i j s p) := by
  rw [ch, ch, map_mul (Pm i j), Pm_At, Pm_TT, Equiv.swap_apply_left, cross n (TT_self _ _ _) (TT_self _ _ _), bb_Pm φ Ψ n]; /-> ⊢ (EB (((TT j) (φ r)) (((TT i) (φ q)) Ψ))) (bb φ Ψ i j s p) = (EB (bb φ Ψ i j q r)) (bb φ Ψ i j s p) -/ rfl
lemma G1_nn (an : Anti Ψ) {Z} (h : PSD4 M Z) : 0 ≤ S4 M fun p q r s => Z p q r s * (3/2 * (ip (φ p) (φ r) * gam φ Ψ q s) - DD φ Ψ q r s p - 1/2 * DD φ Ψ q r p s) := by
  let sg := fun i : Fin 11 => if i.val < 6 then (1:ℝ) else -1
  let U := fun a : Fin 11 => (univ.erase a).filter fun i : Fin 11 => ¬(a.val < 6 ↔ i.val < 6)
  have s1 : ∀ i, sg i * sg i = 1 := fun i => by simp only [sg]; /-> i : Fin 11  ⊢ ((if ↑i < 6 then 1 else -1) * if ↑i < 6 then 1 else -1) = 1 -/ split_ifs <;> norm_num
  have A := h.bil EB EB_comm EB_nn fun p q => ∑ i, sg i • ch φ Ψ i p q
  --> A : 0 ≤ S4 M fun a b c d => Z a b c d * (EB (∑ i, sg i • ch φ Ψ i a b)) (∑ i, sg i • ch φ Ψ i c d)
  have B : ∀ a, 0 ≤ S4 M fun p q r s => Z p q r s * EB (ch φ Ψ a p q) (ch φ Ψ a r s - ∑ i ∈ U a, Pm a i (ch φ Ψ a r s)) := fun a => by
    --> a : Fin 11
    --> ⊢ 0 ≤ S4 M fun p q r s => Z p q r s * (EB (ch φ Ψ a p q)) (ch φ Ψ a r s - ∑ i ∈ U a, (Pm a i) (ch φ Ψ a r s))
    refine nonneg_of_mul_nonneg_right (a := 1 + ((U a).card:ℝ)) ?_ (by positivity)
    --> ⊢ 0 ≤ (1 + ↑(#(U a))) * …
    rw [← S4_mul]
    --> ⊢ 0 ≤ S4 M fun a_1 b c d => (1 + ↑(#(U a))) * (Z a_1 b c d * (EB (ch φ Ψ a a_1 b)) (ch φ Ψ a c d - ∑ i ∈ U a, (Pm a i) (ch φ Ψ a c d)))
    refine (h.bil EB EB_comm EB_nn fun p q => ch φ Ψ a p q - ∑ i ∈ U a, Pm a i (ch φ Ψ a p q)).trans_eq (S4_ext fun p q r s => ?_)
    --> p q r s : ℕ
    --> ⊢ Z p q r s * (EB (ch φ Ψ a p q - ∑ i ∈ U a, (Pm a i) (ch φ Ψ a p q))) (ch φ Ψ a r s - ∑ i ∈ U a, (Pm a i) (ch φ Ψ a r s)) = (1 + ↑(#(U a))) * (Z p q r s * (EB (ch φ Ψ a p q)) (ch φ Ψ a r s - ∑ i ∈ U a, (Pm a i) (ch φ Ψ a r s)))
    rw [young (fun k => notMem_erase a _ (mem_filter.1 k).1), mul_left_comm]
    --> ⊢ ∀ i ∈ {i ∈ univ.erase a | ¬(↑a < 6 ↔ ↑i < 6)}, ∀ j ∈ {i ∈ univ.erase a | ¬(↑a < 6 ↔ ↑i < 6)}, i ≠ j → (Pm i j) (ch φ Ψ a r s) = -ch φ Ψ a r s
    intro i hi j hj n
    --> i : Fin 11;  hi : i ∈ {i ∈ univ.erase a | ¬(↑a < 6 ↔ ↑i < 6)};  j : Fin 11
    --> hj : j ∈ {i ∈ univ.erase a | ¬(↑a < 6 ↔ ↑i < 6)};  n : i ≠ j
    obtain ⟨i1, i2⟩ := mem_filter.1 hi
    --> i1 : i ∈ univ.erase a;  i2 : ¬(↑a < 6 ↔ ↑i < 6)
    obtain ⟨j1, j2⟩ := mem_filter.1 hj
    --> j1 : j ∈ univ.erase a;  j2 : ¬(↑a < 6 ↔ ↑j < 6)
    rw [ch, map_mul, Pm_At, Pm_TT, Equiv.swap_apply_of_ne_of_ne (ne_of_mem_erase i1).symm (ne_of_mem_erase j1).symm, an i j n (by omega), map_neg, mul_neg]
  refine (add_nonneg (mul_nonneg one_half_pos.le A) (sum_nonneg (s := univ) fun a _ => B a)).trans_eq ?_
  --> ⊢ ((1 / 2 * S4 M fun a b c d => Z a b c d * (EB (∑ i, sg i • ch φ Ψ i a b)) (∑ i, sg i • ch φ Ψ i c d)) + ∑ i, S4 M fun p q r s => Z p q r s * (EB (ch φ Ψ i p q)) (ch φ Ψ i r s - ∑ i_1 ∈ U i, (Pm i i_1) (ch φ Ψ i r s))) = …
  rw [← S4_mul, ← S4_sum, ← S4_add]
  --> ⊢ (S4 M fun a b c d => 1 / 2 * (Z a b c d * …) + ∑ i, Z a b c d * (EB (ch φ Ψ i a b)) (ch φ Ψ i c d - ∑ i_1 ∈ U i, (Pm i i_1) (ch φ Ψ i c d))) = …
  refine S4_ext fun p q r s => ?_
  --> p q r s : ℕ
  --> ⊢ 1 / 2 * (Z p q r s * (EB (∑ i, sg i • ch φ Ψ i p q)) (∑ i, sg i • ch φ Ψ i r s)) + ∑ i, Z p q r s * (EB (ch φ Ψ i p q)) (ch φ Ψ i r s - ∑ i_1 ∈ U i, (Pm i i_1) (ch φ Ψ i r s)) = …
  have e : 1/2 * (S2 fun i j => EB (sg i • ch φ Ψ i p q) (sg j • ch φ Ψ j r s)) + DD φ Ψ q r s p + 1/2 * DD φ Ψ q r p s = ∑ a, EB (ch φ Ψ a p q) (∑ i ∈ U a, Pm a i (ch φ Ψ a r s)) := by
    rw [DD, DD, ← S2_mul, ← S2_mul, ← S2_add, ← S2_add]
    --> ⊢ (S2 fun i j => 1 / 2 * … + (EB (bb φ Ψ i j q r)) (bb φ Ψ i j s p) + 1 / 2 * (EB (bb φ Ψ i j q r)) (bb φ Ψ i j p s)) = …
    refine sum_congr rfl fun i _ => ?_
    --> i : Fin 11;  x✝ : i ∈ univ
    --> ⊢ ∑ j ∈ univ.erase i, (fun i j => …) i j = (EB (ch φ Ψ i p q)) (∑ i_1 ∈ U i, (Pm i i_1) (ch φ Ψ i r s))
    rw [map_sum, sum_filter]
    --> ⊢ … = ∑ a ∈ univ.erase i, if ¬(↑i < 6 ↔ ↑a < 6) then (EB (ch φ Ψ i p q)) ((Pm i a) (ch φ Ψ i r s)) else 0
    refine sum_congr rfl fun j hj => ?_
    --> j : Fin 11;  hj : j ∈ univ.erase i
    --> ⊢ … = if ¬(↑i < 6 ↔ ↑j < 6) then (EB (ch φ Ψ i p q)) ((Pm i j) (ch φ Ψ i r s)) else 0
    have n := ne_of_mem_erase hj
    --> n : j ≠ i
    simp only [map_smul, LinearMap.smul_apply, smul_eq_mul, ch_Pm φ Ψ n, ch_cross φ Ψ n]
    --> ⊢ 1 / 2 * (sg j * (sg i * …)) + (EB (bb φ Ψ i j q r)) (bb φ Ψ i j s p) + 1 / 2 * (EB (bb φ Ψ i j q r)) (bb φ Ψ i j p s) = if ¬(↑i < 6 ↔ ↑j < 6) then (EB (bb φ Ψ i j q r)) (bb φ Ψ i j s p) else 0
    by_cases c : (i.val < 6 ↔ j.val < 6)
    --> c : ↑i < 6 ↔ ↑j < 6
    · have : bb φ Ψ i j s p = -bb φ Ψ i j p s := by rw [← bb_Pm φ Ψ n, an i j n.symm c, map_neg, map_neg, TT_comm n]; /-> ⊢ -((TT j) (φ s)) (((TT i) (φ p)) Ψ) = -bb φ Ψ i j p s -/ rfl
      rw [if_neg (not_not.2 c), this, map_neg]
      --> ⊢ … + -… + 1 / 2 * (EB (bb φ Ψ i j q r)) (bb φ Ψ i j p s) = 0
      simp only [sg, c]; /-> ⊢ 1 / 2 * ((if ↑j < 6 then 1 else -1) * ((if ↑j < 6 then 1 else -1) * …)) + … + … = 0 -/ split_ifs <;> ring
    --> c : ¬(↑i < 6 ↔ ↑j < 6)
    · rw [if_pos c]; simp only [sg]; /-> ⊢ 1 / 2 * ((if ↑j < 6 then 1 else -1) * ((if ↑i < 6 then 1 else -1) * …)) + … + … = … -/ split_ifs <;> first | omega | ring
  have e2 : ∑ i, EB (sg i • ch φ Ψ i p q) (sg i • ch φ Ψ i r s) = ip (φ p) (φ r) * gam φ Ψ q s := by
    simp only [map_smul, LinearMap.smul_apply, smul_smul, s1, one_smul, ch_same]
  rw [← mul_sum, EB_S2, e2]
  --> ⊢ 1 / 2 * (Z p q r s * ((ip (φ p)) (φ r) * gam φ Ψ q s + S2 fun i j => (EB (sg i • ch φ Ψ i p q)) (sg j • ch φ Ψ j r s))) + Z p q r s * ∑ i, … = …
  simp only [map_sub, sum_sub_distrib, ch_same, ← e]; /-> ⊢ … + Z p q r s * ((ip (φ p)) (φ r) * gam φ Ψ q s - ((1 / 2 * S2 fun i j => (EB (sg i • ch φ Ψ i p q)) (sg j • ch φ Ψ j r s)) + DD φ Ψ q r s p + 1 / 2 * DD φ Ψ q r p s)) = … -/ ring
lemma bessel (h : Bes φ M) (i) (v : BN) : ∑ p ∈ range M, EB (TT i (φ p) v) (TT i (φ p) v) ≤ EB v v := by
  have a := PSD.bil h EB EB_comm EB_nn fun p => TT i (φ p) v
  --> a : 0 ≤ R2 M fun a b => (dl a b - (ip (φ a)) (φ b)) * (EB (((TT i) (φ a)) v)) (((TT i) (φ b)) v)
  simp only [sub_mul, R2_sub, R2_dl] at a
  --> a : 0 ≤ ∑ a ∈ range M, (EB (((TT i) (φ a)) v)) (((TT i) (φ a)) v) - R2 M fun a b => (ip (φ a)) (φ b) * …
  obtain ⟨w, hw⟩ : ∃ w, w = ∑ p ∈ range M, At i (φ p) * TT i (φ p) v := ⟨_, rfl⟩
  have b : EB w v = ∑ p ∈ range M, EB (TT i (φ p) v) (TT i (φ p) v) := by
    rw [hw, LinearMap.map_sum₂]; /-> ⊢ ∑ i_1 ∈ range M, (EB ((At i) (φ i_1) * ((TT i) (φ i_1)) v)) v = … -/ exact sum_cg fun p _ => adj (TT_self _ _ _) _ _
  have c : EB w w = R2 M fun p q => ip (φ p) (φ q) * EB (TT i (φ p) v) (TT i (φ q) v) := by
    rw [hw, LinearMap.map_sum₂]; /-> ⊢ ∑ i_1 ∈ range M, (EB ((At i) (φ i_1) * ((TT i) (φ i_1)) v)) (∑ p ∈ range M, (At i) (φ p) * ((TT i) (φ p)) v) = … -/ exact sum_cg fun p _ => (map_sum _ _ _).trans (sum_cg fun q _ => same (TT_self _ _ _) (TT_self _ _ _) _ _)
  have d := EB_nn (v - w)
  --> d : 0 ≤ (EB (v - w)) (v - w)
  simp only [map_sub, LinearMap.sub_apply, EB_comm v w] at d
  --> d : 0 ≤ (EB v) v - (EB w) v - ((EB w) v - (EB w) w)
  linarith only [a, b, c, d]
lemma X_nn (h : Bes φ M) {Z} (z : PSD M Z) : (S4 M fun a b c d => Z a c * dl b d * DD φ Ψ a b c d) ≤ 10 * R2 M fun a c => Z a c * gam φ Ψ a c := by
  have k : ∀ i j, 0 ≤ R2 M fun a c => Z a c * (EB (TT i (φ a) Ψ) (TT i (φ c) Ψ) - ∑ b ∈ range M, EB (bb φ Ψ i j a b) (bb φ Ψ i j c b)) := fun i j => by
    --> i j : Fin 11
    --> ⊢ 0 ≤ R2 M fun a c => Z a c * ((EB (((TT i) (φ a)) Ψ)) (((TT i) (φ c)) Ψ) - ∑ b ∈ range M, (EB (bb φ Ψ i j a b)) (bb φ Ψ i j c b))
    have e : ∀ u v, (EB - ∑ b ∈ range M, EB.compl₁₂ (TT j (φ b)) (TT j (φ b))) u v = EB u v - ∑ b ∈ range M, EB (TT j (φ b) u) (TT j (φ b) v) := fun u v => by
      --> u v : BN
      --> ⊢ ((EB - ∑ b ∈ range M, EB.compl₁₂ ((TT j) (φ b)) ((TT j) (φ b))) u) v = (EB u) v - ∑ b ∈ range M, (EB (((TT j) (φ b)) u)) (((TT j) (φ b)) v)
      simp only [LinearMap.sub_apply, LinearMap.sum_apply, LinearMap.compl₁₂_apply]
    have := z.bil (EB - ∑ b ∈ range M, EB.compl₁₂ (TT j (φ b)) (TT j (φ b))) (fun u v => by rw [e, e, EB_comm u v]; /-> u v : BN  ⊢ (EB v) u - ∑ b ∈ range M, (EB (((TT j) (φ b)) u)) (((TT j) (φ b)) v) = (EB v) u - ∑ b ∈ range M, (EB (((TT j) (φ b)) v)) (((TT j) (φ b)) u) -/ exact congrArg _ (sum_cg fun _ _ => EB_comm _ _))
      (fun u => by rw [e]; exact sub_nonneg.2 (bessel φ h j u)) fun a => TT i (φ a) Ψ
    --> this : 0 ≤ R2 M fun a b => Z a b * ((EB - ∑ b ∈ range M, EB.compl₁₂ ((TT j) (φ b)) ((TT j) (φ b))) (((TT i) (φ a)) Ψ)) (((TT i) (φ b)) Ψ)
    simp only [e] at this; /-> this : 0 ≤ R2 M fun a b => Z a b * ((EB (((TT i) (φ a)) Ψ)) (((TT i) (φ b)) Ψ) - ∑ b_1 ∈ range M, (EB (((TT j) (φ b_1)) (((TT i) (φ a)) Ψ))) (((TT j) (φ b_1)) (((TT i) (φ b)) Ψ))) -/ exact this
  have e : (S4 M fun a b c d => Z a c * dl b d * DD φ Ψ a b c d) = R2 M fun a c => Z a c * ∑ b ∈ range M, DD φ Ψ a b c b := by
    rw [S4_23]; /-> ⊢ (S4 M fun a b c d => Z a b * dl c d * DD φ Ψ a c b d) = R2 M fun a c => Z a c * ∑ b ∈ range M, DD φ Ψ a b c b -/ simp only [S4, mul_assoc, R2_mul, R2_dl]
  rw [e, ← sub_nonneg, ← R2_mul, ← R2_sub]
  --> ⊢ 0 ≤ R2 M fun a b => 10 * (Z a b * gam φ Ψ a b) - Z a b * ∑ b_1 ∈ range M, DD φ Ψ a b_1 b b_1
  refine (sum_nonneg (s := univ) fun i _ => sum_nonneg (s := univ.erase i) fun j _ => k i j).trans_eq ?_
  --> ⊢ (∑ i, ∑ i_1 ∈ univ.erase i, R2 M fun a c => Z a c * ((EB (((TT i) (φ a)) Ψ)) (((TT i) (φ c)) Ψ) - ∑ b ∈ range M, (EB (bb φ Ψ i i_1 a b)) (bb φ Ψ i i_1 c b))) = …
  simp only [← R2_sum]
  --> ⊢ (R2 M fun a b => ∑ i, ∑ i_1 ∈ univ.erase i, Z a b * ((EB (((TT i) (φ a)) Ψ)) (((TT i) (φ b)) Ψ) - ∑ b_1 ∈ range M, (EB (bb φ Ψ i i_1 a b_1)) (bb φ Ψ i i_1 b b_1))) = …
  refine R2_ext fun a c => ?_
  --> a c : ℕ
  --> ⊢ ∑ i, ∑ i_1 ∈ univ.erase i, Z a c * ((EB (((TT i) (φ a)) Ψ)) (((TT i) (φ c)) Ψ) - ∑ b ∈ range M, (EB (bb φ Ψ i i_1 a b)) (bb φ Ψ i i_1 c b)) = 10 * (Z a c * gam φ Ψ a c) - Z a c * ∑ b ∈ range M, DD φ Ψ a b c b
  rw [mul_left_comm, gam, ← S2_one]
  --> ⊢ … = (Z a c * S2 fun i x => (EB (((TT i) (φ a)) Ψ)) (((TT i) (φ c)) Ψ)) - …
  simp only [DD, S2, ← mul_sum, sum_sub_distrib, sum_comm (t := range M), mul_sub]
structure Cert (M : ℕ) (S hh : ℕ → ℕ → ℝ) (K WA : ℕ → ℕ → ℕ → ℕ → ℝ) (z0 : ℝ) (z ZX : ℕ → ℕ → ℝ) (Z0 Z1 Zt ZP : ℕ → ℕ → ℕ → ℕ → ℝ) : Prop where
    (x : PSD M ZX) (g0 : PSD4 M Z0) (g1 : PSD4 M Z1) (t : ∀ p q r s, Zt p q r s = Z0 p q r s + z p q * z r s + WA p q r s / 2)
    (e : ∀ a b c d, ZP a b c d = K a b c d - Zt c a b d + Z1 c a b d / 2 + Z1 d a b c + ZX a c * dl b d)
    (p : PSD4 M fun a b c d => ZP a b c d + ZP b a d c)
    (o : PSD M fun q s => hh q s - 2 * z0 * z q s - 10 * ZX q s - R2 M fun p r => S p r * (Zt p q r s + 3/2 * Z1 p q r s))
lemma sdp (an : Anti Ψ) (n1 : EB Ψ Ψ = 1) (be : Bes φ M) {hh K WA z0 z ZX Z0 Z1 Zt ZP} (h : Cert M (fun p q => ip (φ p) (φ q)) hh K WA z0 z ZX Z0 Z1 Zt ZP) :
    (S4 M fun p q r s => WA p q r s * EB (exc φ Ψ p q) (exc φ Ψ r s)) / 2 ≤ z0^2 + (R2 M fun p q => hh p q * gam φ Ψ p q) + S4 M fun p q r s => K p q r s * DD φ Ψ p q r s := by
  have x := X_nn φ Ψ be h.x
  --> x : (S4 M fun a b c d => ZX a c * dl b d * DD φ Ψ a b c d) ≤ 10 * R2 M fun a c => ZX a c * gam φ Ψ a c
  have g0 := h.g0.bil EB EB_comm EB_nn (exc φ Ψ)
  --> g0 : 0 ≤ S4 M fun a b c d => Z0 a b c d * (EB (exc φ Ψ a b)) (exc φ Ψ c d)
  have g1 := G1_nn φ Ψ an h.g1
  --> g1 : 0 ≤ S4 M fun p q r s => Z1 p q r s * (3 / 2 * ((ip (φ p)) (φ r) * gam φ Ψ q s) - DD φ Ψ q r s p - 1 / 2 * DD φ Ψ q r p s)
  have sq := EB_nn (z0 • Ψ + lc2 M z (exc φ Ψ))
  --> sq : 0 ≤ (EB (z0 • Ψ + lc2 M z (exc φ Ψ))) (z0 • Ψ + lc2 M z (exc φ Ψ))
  simp only [map_add, map_smul, LinearMap.add_apply, LinearMap.smul_apply, smul_eq_mul, n1, EB_comm Ψ (lc2 _ _ _)] at sq
  --> sq : 0 ≤ z0 * (z0 * 1 + (EB (lc2 M z (exc φ Ψ))) Ψ) + (z0 * (EB (lc2 M z (exc φ Ψ))) Ψ + (EB (lc2 M z (exc φ Ψ))) (lc2 M z (exc φ Ψ)))
  rw [bil_S4] at sq
  --> sq : 0 ≤ … + (z0 * (EB (lc2 M z (exc φ Ψ))) Ψ + S4 M fun p q r s => z p q * z r s * (EB (exc φ Ψ p q)) (exc φ Ψ r s))
  simp only [lc2_ap2, exc_one] at sq
  --> sq : 0 ≤ z0 * (z0 * 1 + R2 M fun a b => z a b * gam φ Ψ a b) + ((z0 * R2 M fun a b => z a b * gam φ Ψ a b) + …)
  have t : (S4 M fun p q r s => Zt p q r s * (ip (φ p) (φ r) * gam φ Ψ q s) + Zt p q r s * DD φ Ψ q r p s) = S4 M fun p q r s => Z0 p q r s * EB (exc φ Ψ p q) (exc φ Ψ r s) + z p q * z r s * EB (exc φ Ψ p q) (exc φ Ψ r s) + 1/2 * (WA p q r s * EB (exc φ Ψ p q) (exc φ Ψ r s)) :=
    S4_ext fun p q r s => by rw [G0_eq, h.t]; /-> p q r s : ℕ  ⊢ (Z0 p q r s + z p q * z r s + WA p q r s / 2) * ((ip (φ p)) (φ r) * gam φ Ψ q s) + (Z0 p q r s + z p q * z r s + WA p q r s / 2) * DD φ Ψ q r p s = Z0 p q r s * ((ip (φ p)) (φ r) * gam φ Ψ q s + DD φ Ψ q r p s) + z p q * z r s * ((ip (φ p)) (φ r) * gam φ Ψ q s + DD φ Ψ q r p s) + 1 / 2 * (WA p q r s * ((ip (φ p)) (φ r) * gam φ Ψ q s + DD φ Ψ q r p s)) -/ ring
  have p : 0 ≤ S4 M fun a b c d => (ZP a b c d + ZP b a d c) * DD φ Ψ a b c d := by
    simp only [DD, S2, mul_sum, S4_sum]
    --> ⊢ 0 ≤ ∑ x, ∑ i ∈ univ.erase x, S4 M fun a b c d => (ZP a b c d + ZP b a d c) * (EB (bb φ Ψ x i a b)) (bb φ Ψ x i c d)
    exact sum_nonneg fun i _ => sum_nonneg fun j _ => h.p.bil EB EB_comm EB_nn (bb φ Ψ i j)
  have p2 : (S4 M fun a b c d => ZP b a d c * DD φ Ψ a b c d) = S4 M fun a b c d => ZP a b c d * DD φ Ψ a b c d := by
    rw [S4_12, S4_34]; /-> ⊢ (S4 M fun a b c d => ZP a b c d * DD φ Ψ b a d c) = S4 M fun a b c d => ZP a b c d * DD φ Ψ a b c d -/ exact S4_ext fun a b c d => by rw [DD_sw]
  have p3 : (S4 M fun a b c d => ZP a b c d * DD φ Ψ a b c d) = S4 M fun a b c d => K a b c d * DD φ Ψ a b c d - Zt c a b d * DD φ Ψ a b c d + 1/2 * (Z1 c a b d * DD φ Ψ a b c d) + Z1 d a b c * DD φ Ψ a b c d + ZX a c * dl b d * DD φ Ψ a b c d :=
    S4_ext fun a b c d => by rw [h.e]; /-> a b c d : ℕ  ⊢ (K a b c d - Zt c a b d + Z1 c a b d / 2 + Z1 d a b c + ZX a c * dl b d) * DD φ Ψ a b c d = K a b c d * DD φ Ψ a b c d - Zt c a b d * DD φ Ψ a b c d + 1 / 2 * (Z1 c a b d * DD φ Ψ a b c d) + Z1 d a b c * DD φ Ψ a b c d + ZX a c * dl b d * DD φ Ψ a b c d -/ ring
  have r1 : ∀ Z : ℕ → ℕ → ℕ → ℕ → ℝ, (S4 M fun p q r s => Z p q r s * DD φ Ψ q r p s) = S4 M fun a b c d => Z c a b d * DD φ Ψ a b c d := fun Z => (S4_12 _).trans (S4_23 _)
  have r2 : (S4 M fun p q r s => Z1 p q r s * DD φ Ψ q r s p) = S4 M fun a b c d => Z1 d a b c * DD φ Ψ a b c d := ((S4_12 _).trans (S4_23 _)).trans (S4_34 _)
  have o := sum_nonneg (s := univ) fun i _ => h.o.bil EB EB_comm EB_nn fun p => TT i (φ p) Ψ
  --> o : 0 ≤ ∑ i, R2 M fun a b => (hh a b - 2 * z0 * z a b - 10 * ZX a b - R2 M fun p r => (ip (φ p)) (φ r) * (Zt p a r b + 3 / 2 * Z1 p a r b)) * (EB (((TT i) (φ a)) Ψ)) (((TT i) (φ b)) Ψ)
  rw [← R2_sum] at o
  --> o : 0 ≤ R2 M fun a b => ∑ i, …
  have o1 : 0 ≤ R2 M fun q s => hh q s * gam φ Ψ q s - 2*z0 * (z q s * gam φ Ψ q s) - 10 * (ZX q s * gam φ Ψ q s) - R2 M fun p r => ip (φ p) (φ r) * (Zt p q r s + 3/2 * Z1 p q r s) * gam φ Ψ q s :=
    o.trans_eq (R2_ext fun q s => by rw [← mul_sum, R2_mulr, gam]; /-> q s : ℕ  ⊢ (long) -/ ring)
  have o2 : (R2 M fun q s => R2 M fun p r => ip (φ p) (φ r) * (Zt p q r s + 3/2 * Z1 p q r s) * gam φ Ψ q s) = S4 M fun p q r s => Zt p q r s * (ip (φ p) (φ r) * gam φ Ψ q s) + 3/2 * (Z1 p q r s * (ip (φ p) (φ r) * gam φ Ψ q s)) :=
    (((S4_23 _).trans (S4_12 _)).trans (S4_34 _)).trans (S4_ext fun p q r s => by ring)
  simp only [R2_sub, R2_mul, o2] at o1
  --> o1 : 0 ≤ (((R2 M fun a b => hh a b * gam φ Ψ a b) - 2 * z0 * R2 M fun a b => z a b * gam φ Ψ a b) - 10 * R2 M fun a b => ZX a b * gam φ Ψ a b) - S4 M fun p q r s => Zt p q r s * ((ip (φ p)) (φ r) * gam φ Ψ q s) + 3 / 2 * (Z1 p q r s * ((ip (φ p)) (φ r) * gam φ Ψ q s))
  simp only [mul_sub, mul_left_comm _ (3/2:ℝ), mul_left_comm _ (1/2:ℝ)] at g1
  --> g1 : 0 ≤ S4 M fun p q r s => 3 / 2 * (Z1 p q r s * ((ip (φ p)) (φ r) * gam φ Ψ q s)) - Z1 p q r s * DD φ Ψ q r s p - 1 / 2 * (Z1 p q r s * DD φ Ψ q r p s)
  simp only [add_mul] at p
  --> p : 0 ≤ S4 M fun a b c d => ZP a b c d * DD φ Ψ a b c d + ZP b a d c * DD φ Ψ a b c d
  simp only [S4_add, S4_sub, S4_mul] at t p p3 o1 g1
  --> t : ((S4 M fun a b c d => Zt a b c d * ((ip (φ a)) (φ c) * gam φ Ψ b d)) + S4 M fun a b c d => Zt a b c d * DD φ Ψ b c a d) = ((S4 M fun a b c d => Z0 a b c d * (EB (exc φ Ψ a b)) (exc φ Ψ c d)) + S4 M fun a b c d => z a b * z c d * (EB (exc φ Ψ a b)) (exc φ Ψ c d)) + 1 / 2 * S4 M fun a b c d => WA a b c d * (EB (exc φ Ψ a b)) (exc φ Ψ c d)
  --> p : 0 ≤ (S4 M fun a b c d => ZP a b c d * DD φ Ψ a b c d) + S4 M fun a b c d => ZP b a d c * DD φ Ψ a b c d
  --> p3 : … = ((((S4 M fun a b c d => K a b c d * DD φ Ψ a b c d) - S4 M fun a b c d => Zt c a b d * DD φ Ψ a b c d) + 1 / 2 * S4 M fun a b c d => Z1 c a b d * DD φ Ψ a b c d) + S4 M fun a b c d => Z1 d a b c * DD φ Ψ a b c d) + S4 M fun a b c d => ZX a c * dl b d * DD φ Ψ a b c d
  --> o1 : 0 ≤ … - ((S4 M fun a b c d => Zt a b c d * ((ip (φ a)) (φ c) * gam φ Ψ b d)) + 3 / 2 * S4 M fun a b c d => Z1 a b c d * ((ip (φ a)) (φ c) * gam φ Ψ b d))
  --> g1 : 0 ≤ ((3 / 2 * S4 M fun a b c d => Z1 a b c d * ((ip (φ a)) (φ c) * gam φ Ψ b d)) - S4 M fun a b c d => Z1 a b c d * DD φ Ψ b c d a) - 1 / 2 * S4 M fun a b c d => Z1 a b c d * DD φ Ψ b c a d
  linear_combination x + g0 + g1 + sq - t + 1/2*p + 1/2*p2 + p3 + o1 + r1 Zt - 1/2 * r1 Z1 - r2
end
end Q
end

-- ===== part G2 =====
noncomputable section
open MeasureTheory Real Finset Function
namespace Q
section
variable (φ : ℕ → F1) (Ψ : BN) {i j : Fin 11} (M nm : ℕ) (Φ : ℕ → ℕ → ℕ → ℝ)
def be (i j : Fin 11) (m : ℕ) : BN := lc2 M (Φ m) (bb φ Ψ i j)
lemma be_i (n : j ≠ i) (m) : be φ Ψ M Φ i j m ∈ Ind i := lc2_ind (bb_i φ Ψ n)
lemma be_j (i j m) : be φ Ψ M Φ i j m ∈ Ind j := lc2_ind (bb_j φ Ψ i j)
def yy (i : Fin 11) (h : ℕ → F1) : BN := ∑ j ∈ univ.erase i, ∑ m ∈ range nm, At j (h m) * be φ Ψ M Φ i j m
lemma yy_i (i h) : yy φ Ψ M nm Φ i h ∈ Ind i := sum_mem fun j n => sum_mem fun m _ => mul_mem (At_ind (ne_of_mem_erase n) _) (be_i φ Ψ M Φ (ne_of_mem_erase n) m)
def Bes2 : Prop := PSD nm fun a b => dl a b - R2 M fun p q => Φ a p q * Φ b p q
lemma bes_fin (h : Bes2 M nm Φ) (b : ℕ → ℕ → ℝ) (c : ℕ → ℝ) (hc : ∀ m, c m = R2 M fun p q => Φ m p q * b p q) : ∑ m ∈ range nm, c m * c m ≤ R2 M fun p q => b p q * b p q := by
  have a := PSD.qf h c
  --> a : 0 ≤ R2 nm fun a b => (dl a b - R2 M fun p q => Φ a p q * Φ b p q) * (c a * c b)
  simp only [sub_mul, R2_sub, R2_dl] at a
  --> a : 0 ≤ ∑ a ∈ range nm, c a * c a - R2 nm fun a b => (R2 M fun p q => Φ a p q * Φ b p q) * (c a * c b)
  have d : 0 ≤ R2 M fun p q => b p q * b p q - 2 * ∑ m ∈ range nm, c m * (Φ m p q * b p q) + R2 nm fun k l => Φ k p q * Φ l p q * (c k * c l) :=
    sum_nonneg fun p _ => sum_nonneg fun q _ => by
      --> p : ℕ;  x✝¹ : p ∈ range M;  q : ℕ;  x✝ : q ∈ range M
      --> ⊢ 0 ≤ (fun p q => b p q * b p q - 2 * ∑ m ∈ range nm, c m * (Φ m p q * b p q) + R2 nm fun k l => Φ k p q * Φ l p q * (c k * c l)) p q
      have : (R2 nm fun k l => Φ k p q * Φ l p q * (c k * c l)) = (∑ m ∈ range nm, c m * Φ m p q) * ∑ m ∈ range nm, c m * Φ m p q := by
        rw [sum_mul_sum]; /-> ⊢ … = ∑ i ∈ range nm, ∑ j ∈ range nm, c i * Φ i p q * (c j * Φ j p q) -/ exact R2_ext fun k l => by ring
      simp only [this, ← mul_assoc _ _ (b p q), ← sum_mul]
      --> ⊢ 0 ≤ b p q * b p q - (2 * ∑ i ∈ range nm, c i * Φ i p q) * b p q + (∑ m ∈ range nm, c m * Φ m p q) * ∑ m ∈ range nm, c m * Φ m p q
      linear_combination sq_nonneg (b p q - ∑ m ∈ range nm, c m * Φ m p q)
  rw [R2_add, R2_sub, R2_mul, R2_sum, R2_R2] at d
  --> d : 0 ≤ ((R2 M fun p q => b p q * b p q) - 2 * ∑ i ∈ range nm, R2 M fun p q => c i * (Φ i p q * b p q)) + R2 nm fun c_1 d => R2 M fun a b => Φ c_1 a b * Φ d a b * (c c_1 * c d)
  simp only [R2_mul, R2_mulr, ← hc] at d
  --> d : 0 ≤ (R2 M fun p q => b p q * b p q) - 2 * ∑ x ∈ range nm, c x * c x + R2 nm fun c_1 d => (R2 M fun a b => Φ c_1 a b * Φ d a b) * (c c_1 * c d)
  linarith only [a, d]
lemma bessel2 (b1 : Bes φ M) (b2 : Bes2 M nm Φ) (i j) : ∑ m ∈ range nm, EB (be φ Ψ M Φ i j m) (be φ Ψ M Φ i j m) ≤ EB Ψ Ψ := by
  refine le_trans ?_ ((sum_le_sum fun p _ => bessel φ b1 j (TT i (φ p) Ψ)).trans (bessel φ b1 i Ψ))
  --> ⊢ … ≤ ∑ i_1 ∈ range M, ∑ p ∈ range M, (EB (((TT j) (φ p)) (((TT i) (φ i_1)) Ψ))) (((TT j) (φ p)) (((TT i) (φ i_1)) Ψ))
  simp only [EB_eq, ← map_sum]
  --> ⊢ Ex (∑ x ∈ range nm, be φ Ψ M Φ i j x * be φ Ψ M Φ i j x) ≤ Ex (∑ x ∈ range M, ∑ x_1 ∈ range M, ((TT j) (φ x_1)) (((TT i) (φ x)) Ψ) * ((TT j) (φ x_1)) (((TT i) (φ x)) Ψ))
  refine Ex_le fun x => ?_
  --> x : Cf  ⊢ BC.f … x ≤ BC.f … x
  simp only [BC.sum_f, BC.mul_f]
  --> ⊢ ∑ i_1 ∈ range nm, BC.f (be φ Ψ M Φ i j i_1) x * BC.f (be φ Ψ M Φ i j i_1) x ≤ ∑ i_1 ∈ range M, ∑ i_2 ∈ range M, BC.f (((TT j) (φ i_2)) (((TT i) (φ i_1)) Ψ)) x * BC.f (((TT j) (φ i_2)) (((TT i) (φ i_1)) Ψ)) x
  exact bes_fin M nm Φ b2 (fun p q => (bb φ Ψ i j p q).f x) _ fun m => BC.lc2_f _ _ _ _
lemma be_TT {l} (a : i ≠ l) (b : j ≠ l) (f m) : TT l f (be φ Ψ M Φ i j m) = be φ (TT l f Ψ) M Φ i j m := by
  rw [be, lc2_map]; simp only [bb, TT_comm a, TT_comm b]; /-> ⊢ (lc2 M (Φ m) fun a b => ((TT j) (φ b)) (((TT i) (φ a)) (((TT l) f) Ψ))) = be φ (((TT l) f) Ψ) M Φ i j m -/ rfl
def Db (a b : ℕ) : ℝ := S2 fun i j => EB (be φ Ψ M Φ i j a) (be φ Ψ M Φ i j b)
lemma EB_R2 {n} (u v : ℕ → BN) : EB (∑ a ∈ range n, u a) (∑ a ∈ range n, v a) = R2 n fun a b => EB (u a) (v b) := by
  rw [LinearMap.map_sum₂]; /-> ⊢ ∑ i ∈ range n, (EB (u i)) (∑ a ∈ range n, v a) = R2 n fun a b => (EB (u a)) (v b) -/ exact sum_cg fun a _ => map_sum _ _ _
lemma yy_le (b1 : Bes φ M) (b2 : Bes2 M nm Φ) (h : ℕ → F1) : ∑ i, EB (yy φ Ψ M nm Φ i h) (yy φ Ψ M nm Φ i h) ≤
    (R2 nm fun a b => ip (h a) (h b) * Db φ Ψ M Φ a b) + 90 * ∑ i, ∑ m ∈ range nm, EB (TT i (h m) Ψ) (TT i (h m) Ψ) := by
  obtain ⟨R, hR⟩ : ∃ R : Fin 11 → ℝ, ∀ i, ∑ m ∈ range nm, EB (TT i (h m) Ψ) (TT i (h m) Ψ) = R i := ⟨_, fun _ => rfl⟩
  have k : ∀ i j l, i ≠ l → j ≠ l → (R2 nm fun a b => EB (TT l (h a) (be φ Ψ M Φ i j b)) (TT l (h a) (be φ Ψ M Φ i j b))) ≤ R l := fun i j l a b => by
    --> i j l : Fin 11;  a : i ≠ l;  b : j ≠ l
    --> ⊢ (R2 nm fun a b => (EB (((TT l) (h a)) (be φ Ψ M Φ i j b))) (((TT l) (h a)) (be φ Ψ M Φ i j b))) ≤ R l
    simp only [be_TT φ Ψ M Φ a b, ← hR]
    --> ⊢ (R2 nm fun a b => (EB (be φ (((TT l) (h a)) Ψ) M Φ i j b)) (be φ (((TT l) (h a)) Ψ) M Φ i j b)) ≤ ∑ m ∈ range nm, (EB (((TT l) (h m)) Ψ)) (((TT l) (h m)) Ψ)
    exact sum_le_sum fun m _ => bessel2 φ _ M nm Φ b1 b2 i j
  have c : 90 * ∑ i, R i = ∑ i : Fin 11, ∑ j ∈ univ.erase i, ∑ l ∈ (univ.erase i).erase j, (1/2 * R j + 1/2 * R l) := by
    rw [sum_congr rfl fun i _ => sum_congr rfl fun j hj => sum_erase_eq_sub (f := fun l => 1/2 * R j + 1/2 * R l) hj]
    --> ⊢ 90 * ∑ i, R i = ∑ i, ∑ j ∈ univ.erase i, (∑ x ∈ univ.erase i, (1 / 2 * R j + 1 / 2 * R x) - (1 / 2 * R j + 1 / 2 * R j))
    simp only [sum_erase_eq_sub (mem_univ _), sum_add_distrib, sum_sub_distrib, ← mul_sum, sum_const, card_univ, Fintype.card_fin, nsmul_eq_mul]
    --> ⊢ 90 * ∑ i, R i = 1 / 2 * (↑11 * (↑11 * ∑ i, R i)) + 1 / 2 * (↑11 * (↑11 * ∑ i, R i)) - (1 / 2 * (↑11 * ∑ i, R i) + 1 / 2 * (↑11 * ∑ i, R i)) - (1 / 2 * (↑11 * ∑ i, R i) + 1 / 2 * (↑11 * ∑ i, R i)) - (1 / 2 * (↑11 * ∑ i, R i) + 1 / 2 * (↑11 * ∑ i, R i) - (1 / 2 * ∑ i, R i + 1 / 2 * ∑ i, R i) - (1 / 2 * ∑ i, R i + 1 / 2 * ∑ i, R i))
    push_cast; /-> ⊢ 90 * ∑ i, R i = 1 / 2 * (11 * (11 * ∑ i, R i)) + 1 / 2 * (11 * (11 * ∑ i, R i)) - (1 / 2 * (11 * ∑ i, R i) + 1 / 2 * (11 * ∑ i, R i)) - (1 / 2 * (11 * ∑ i, R i) + 1 / 2 * (11 * ∑ i, R i)) - (1 / 2 * (11 * ∑ i, R i) + 1 / 2 * (11 * ∑ i, R i) - … - …) -/ ring
  simp only [hR]
  --> ⊢ … ≤ … + 90 * ∑ x, R x
  rw [c]
  --> ⊢ … ≤ … + ∑ i, ∑ j ∈ univ.erase i, ∑ l ∈ (univ.erase i).erase j, (1 / 2 * R j + 1 / 2 * R l)
  simp only [Db, S2, mul_sum, R2_sum]
  --> ⊢ … ≤ (∑ x, ∑ i ∈ univ.erase x, R2 nm fun a b => (ip (h a)) (h b) * (EB (be φ Ψ M Φ x i a)) (be φ Ψ M Φ x i b)) + …
  rw [← sum_add_distrib]
  --> ⊢ … ≤ ∑ x, ((∑ i ∈ univ.erase x, …) + ∑ j ∈ univ.erase x, ∑ l ∈ (univ.erase x).erase j, (1 / 2 * R j + 1 / 2 * R l))
  refine sum_le_sum fun i _ => ?_
  --> i : Fin 11;  x✝ : i ∈ univ
  --> ⊢ … ≤ (∑ i_1 ∈ univ.erase i, R2 nm fun a b => (ip (h a)) (h b) * (EB (be φ Ψ M Φ i i_1 a)) (be φ Ψ M Φ i i_1 b)) + ∑ j ∈ univ.erase i, ∑ l ∈ (univ.erase i).erase j, (1 / 2 * R j + 1 / 2 * R l)
  rw [yy, EB_sums]
  --> ⊢ ∑ i_1 ∈ univ.erase i, (EB (∑ m ∈ range nm, (At i_1) (h m) * be φ Ψ M Φ i i_1 m)) (∑ m ∈ range nm, (At i_1) (h m) * be φ Ψ M Φ i i_1 m) + ∑ i_1 ∈ univ.erase i, ∑ j ∈ (univ.erase i).erase i_1, (EB (∑ m ∈ range nm, (At i_1) (h m) * be φ Ψ M Φ i i_1 m)) (∑ m ∈ range nm, (At j) (h m) * be φ Ψ M Φ i j m) ≤ …
  refine add_le_add (sum_le_sum fun j hj => ?_) (sum_le_sum fun j hj => sum_le_sum fun l hl => ?_)
  --> j : Fin 11;  hj : j ∈ univ.erase i
  --> ⊢ (EB …) (∑ m ∈ range nm, (At j) (h m) * be φ Ψ M Φ i j m) ≤ R2 nm fun a b => (ip (h a)) (h b) * (EB (be φ Ψ M Φ i j a)) (be φ Ψ M Φ i j b)
  · rw [EB_R2]; /-> ⊢ (R2 nm fun a b => (EB ((At j) (h a) * be φ Ψ M Φ i j a)) ((At j) (h b) * be φ Ψ M Φ i j b)) ≤ … -/ exact (R2_ext fun a b => same (be_j φ Ψ M Φ i j a) (be_j φ Ψ M Φ i j b) _ _).le
  --> j : Fin 11;  hj : j ∈ univ.erase i;  l : Fin 11;  hl : l ∈ (univ.erase i).erase j
  --> ⊢ (EB …) (∑ m ∈ range nm, (At l) (h m) * be φ Ψ M Φ i l m) ≤ 1 / 2 * R j + 1 / 2 * R l
  have lj := ne_of_mem_erase hl
  --> lj : l ≠ j
  have k1 := k i j l (ne_of_mem_erase (mem_of_mem_erase hl)).symm lj.symm
  --> k1 : (R2 nm fun a b => (EB (((TT l) (h a)) (be φ Ψ M Φ i j b))) (((TT l) (h a)) (be φ Ψ M Φ i j b))) ≤ R l
  have k2 := k i l j (ne_of_mem_erase hj).symm lj
  --> k2 : (R2 nm fun a b => (EB (((TT j) (h a)) (be φ Ψ M Φ i l b))) (((TT j) (h a)) (be φ Ψ M Φ i l b))) ≤ R j
  rw [R2_comm] at k1
  --> k1 : (R2 nm fun a b => (EB (((TT l) (h b)) (be φ Ψ M Φ i j a))) (((TT l) (h b)) (be φ Ψ M Φ i j a))) ≤ R l
  have k3 : 0 ≤ R2 nm fun a b => EB (TT l (h b) (be φ Ψ M Φ i j a) - TT j (h a) (be φ Ψ M Φ i l b)) (TT l (h b) (be φ Ψ M Φ i j a) - TT j (h a) (be φ Ψ M Φ i l b)) := sum_nonneg fun _ _ => sum_nonneg fun _ _ => EB_nn _
  simp only [map_sub, LinearMap.sub_apply, R2_sub, EB_comm (TT j _ _) (TT l _ _)] at k3
  --> k3 : 0 ≤ ((R2 nm fun a b => (EB (((TT l) (h b)) (be φ Ψ M Φ i j a))) (((TT l) (h b)) (be φ Ψ M Φ i j a))) - R2 nm fun a b => (EB (((TT l) (h b)) (be φ Ψ M Φ i j a))) (((TT j) (h a)) (be φ Ψ M Φ i l b))) - ((R2 nm fun a b => (EB (((TT l) (h b)) (be φ Ψ M Φ i j a))) (((TT j) (h a)) (be φ Ψ M Φ i l b))) - R2 nm fun a b => (EB (((TT j) (h a)) (be φ Ψ M Φ i l b))) (((TT j) (h a)) (be φ Ψ M Φ i l b)))
  simp only [EB_R2, cross lj (be_j φ Ψ M Φ i j _) (be_j φ Ψ M Φ i l _)]
  --> ⊢ (R2 nm fun a b => (EB (((TT l) (h b)) (be φ Ψ M Φ i j a))) (((TT j) (h a)) (be φ Ψ M Φ i l b))) ≤ 1 / 2 * R j + 1 / 2 * R l
  linarith only [k1, k2, k3]
lemma Gam_le (b1 : Bes φ M) (b2 : Bes2 M nm Φ) {L Γ} (g : PSD L Γ) (h : ℕ → ℕ → F1) :
    ∑ i, (R2 L fun k l => Γ k l * EB (yy φ Ψ M nm Φ i (h · k)) (yy φ Ψ M nm Φ i (h · l))) ≤
    (R2 nm fun a b => (R2 L fun k l => Γ k l * ip (h a k) (h b l)) * Db φ Ψ M Φ a b) + 90 * ∑ i, ∑ m ∈ range nm, R2 L fun k l => Γ k l * EB (TT i (h m k) Ψ) (TT i (h m l) Ψ) := by
  have := g.pair (G := fun k l => (R2 nm fun a b => ip (h a k) (h b l) * Db φ Ψ M Φ a b) + 90 * ∑ i, ∑ m ∈ range nm, EB (TT i (h m k) Ψ) (TT i (h m l) Ψ) - ∑ i, EB (yy φ Ψ M nm Φ i (h · k)) (yy φ Ψ M nm Φ i (h · l))) ?_ ?_
  rotate_left
  --> ⊢ PSD L fun k l => (R2 nm fun a b => (ip (h a k)) (h b l) * Db φ Ψ M Φ a b) + 90 * ∑ i, ∑ m ∈ range nm, … - ∑ i, (EB (yy φ Ψ M nm Φ i fun x => h x k)) (yy φ Ψ M nm Φ i fun x => h x l)
  · intro x
    have e : ∀ i, yy φ Ψ M nm Φ i (fun m => ∑ k ∈ range L, x k • h m k) = ∑ k ∈ range L, x k • yy φ Ψ M nm Φ i (h · k) := fun i => by
      --> i : Fin 11
      --> ⊢ (yy φ Ψ M nm Φ i fun m => ∑ k ∈ range L, x k • h m k) = ∑ k ∈ range L, x k • yy φ Ψ M nm Φ i fun x => h x k
      simp only [yy, map_sum, map_smul, sum_mul, smul_sum, smul_mul_assoc, sum_comm (t := range L)]
    have := sub_nonneg.2 (yy_le φ Ψ M nm Φ b1 b2 fun m => ∑ k ∈ range L, x k • h m k)
    --> this : 0 ≤ (R2 nm fun a b => (ip (∑ k ∈ range L, x k • h a k)) (∑ k ∈ range L, x k • h b k) * Db φ Ψ M Φ a b) + 90 * ∑ i, ∑ m ∈ range nm, (EB (((TT i) (∑ k ∈ range L, x k • h m k)) Ψ)) (((TT i) (∑ k ∈ range L, x k • h m k)) Ψ) - ∑ i, (EB (yy φ Ψ M nm Φ i fun m => ∑ k ∈ range L, x k • h m k)) (yy φ Ψ M nm Φ i fun m => ∑ k ∈ range L, x k • h m k)
    have e2 : ∀ i m, TT i (∑ k ∈ range L, x k • h m k) Ψ = ∑ k ∈ range L, x k • TT i (h m k) Ψ := fun i m => by simp only [LinearMap.map_sum₂, LinearMap.map_smul₂]
    simp only [e, e2, bil_R2, ← R2_sum, ← R2_mulr] at this
    --> this : 0 ≤ ((R2 nm fun a b => R2 L fun a_1 b_1 => x a_1 * x b_1 * (ip (h a a_1)) (h b b_1) * Db φ Ψ M Φ a b) + 90 * R2 L fun a b => ∑ i, ∑ i_1 ∈ range nm, x a * x b * (EB (((TT i) (h i_1 a)) Ψ)) (((TT i) (h i_1 b)) Ψ)) - R2 L fun a b => ∑ i, x a * x b * (EB (yy φ Ψ M nm Φ i fun x => h x a)) (yy φ Ψ M nm Φ i fun x => h x b)
    rw [R2_R2, ← R2_mul, ← R2_add, ← R2_sub] at this
    --> this : 0 ≤ R2 L fun a b => (R2 nm fun a_1 b_1 => x a * x b * (ip (h a_1 a)) (h b_1 b) * Db φ Ψ M Φ a_1 b_1) + 90 * … - …
    refine this.trans_eq (R2_ext fun k l => ?_)
    --> k l : ℕ  ⊢ (long)
    simp only [← mul_sum, mul_assoc (x k * x l), R2_mul]; /-> ⊢ (x k * x l * R2 nm …) + 90 * (x k * x l * ∑ i, ∑ i_1 ∈ range nm, (EB (((TT i) (h i_1 k)) Ψ)) (((TT i) (h i_1 l)) Ψ)) - x k * x l * … = x k * ((R2 nm fun a b => (ip (h a k)) (h b l) * Db φ Ψ M Φ a b) + 90 * ∑ i, ∑ m ∈ range nm, (EB (((TT i) (h m k)) Ψ)) (((TT i) (h m l)) Ψ) - ∑ i, (EB (yy φ Ψ M nm Φ i fun x => h x k)) (yy φ Ψ M nm Φ i fun x => h x l)) * x l -/ ring
  · intro k l
    --> k l : ℕ
    --> ⊢ (R2 nm fun a b => (ip (h a k)) (h b l) * Db φ Ψ M Φ a b) + 90 * ∑ i, ∑ m ∈ range nm, … - ∑ i, (EB (yy φ Ψ M nm Φ i fun x => h x k)) (yy φ Ψ M nm Φ i fun x => h x l) = (R2 nm fun a b => (ip (h a l)) (h b k) * Db φ Ψ M Φ a b) + 90 * ∑ i, ∑ m ∈ range nm, (EB (((TT i) (h m l)) Ψ)) (((TT i) (h m k)) Ψ) - ∑ i, (EB (yy φ Ψ M nm Φ i fun x => h x l)) (yy φ Ψ M nm Φ i fun x => h x k)
    refine congrArg₂ _ (congrArg₂ _ ((R2_comm _).trans (R2_ext fun a b => congrArg₂ _ (ip_comm _ _) (S2_cg fun _ _ _ => EB_comm _ _))) (congrArg _ ?_)) (sum_congr rfl fun _ _ => EB_comm _ _)
    --> ⊢ ∑ i, ∑ m ∈ range nm, (EB (((TT i) (h m k)) Ψ)) (((TT i) (h m l)) Ψ) = ∑ i, ∑ m ∈ range nm, (EB (((TT i) (h m l)) Ψ)) (((TT i) (h m k)) Ψ)
    exact sum_congr rfl fun _ _ => sum_cg fun _ _ => EB_comm _ _
  --> this : 0 ≤ R2 L fun a b => Γ a b * ((R2 nm fun a_1 b_1 => (ip (h a_1 a)) (h b_1 b) * Db φ Ψ M Φ a_1 b_1) + 90 * ∑ i, ∑ m ∈ range nm, (EB (((TT i) (h m a)) Ψ)) (((TT i) (h m b)) Ψ) - ∑ i, (EB (yy φ Ψ M nm Φ i fun x => h x a)) (yy φ Ψ M nm Φ i fun x => h x b))
  rw [← sub_nonneg]
  --> ⊢ 0 ≤ (… + …) - ∑ i, R2 L fun k l => Γ k l * (EB (yy φ Ψ M nm Φ i fun x => h x k)) (yy φ Ψ M nm Φ i fun x => h x l)
  simp only [← R2_sum, ← R2_mulr]
  --> ⊢ 0 ≤ ((R2 nm fun a b => R2 L fun a_1 b_1 => Γ a_1 b_1 * (ip (h a a_1)) (h b b_1) * Db φ Ψ M Φ a b) + 90 * R2 L fun a b => ∑ i, ∑ i_1 ∈ range nm, Γ a b * (EB (((TT i) (h i_1 a)) Ψ)) (((TT i) (h i_1 b)) Ψ)) - R2 L fun a b => ∑ i, Γ a b * (EB (yy φ Ψ M nm Φ i fun x => h x a)) (yy φ Ψ M nm Φ i fun x => h x b)
  rw [R2_R2, ← R2_mul, ← R2_add, ← R2_sub]
  --> ⊢ 0 ≤ R2 L fun a b => (R2 nm fun a_1 b_1 => Γ a b * (ip (h a_1 a)) (h b_1 b) * Db φ Ψ M Φ a_1 b_1) + 90 * … - …
  refine this.trans_eq (R2_ext fun k l => ?_)
  --> k l : ℕ  ⊢ (long)
  simp only [← mul_sum, mul_assoc (Γ k l), R2_mul]; ring
lemma Db_eq (d : ℕ → ℕ → ℝ) : (R2 nm fun a b => d a b * Db φ Ψ M Φ a b) = S4 M fun p q r s => tr2 nm (Φ · p q) (Φ · r s) d * DD φ Ψ p q r s := by
  have : ∀ a b, Db φ Ψ M Φ a b = S4 M fun p q r s => Φ a p q * Φ b r s * DD φ Ψ p q r s := fun a b => by simp only [Db, be, bil_S4, DD, S2, mul_sum, S4_sum]
  simp only [this, ← S4_mul, R2, ← S4_sum]
  --> ⊢ (S4 M fun a b c d_1 => ∑ i ∈ range nm, ∑ i_1 ∈ range nm, d i i_1 * (Φ i a b * Φ i_1 c d_1 * DD φ Ψ a b c d_1)) = …
  refine S4_ext fun p q r s => ?_
  --> p q r s : ℕ  ⊢ ∑ i ∈ range nm, ∑ i_1 ∈ range nm, d i i_1 * (Φ i p q * Φ i_1 r s * DD φ Ψ p q r s) = …
  simp only [tr2, mul_sum, sum_mul]
  --> ⊢ … = ∑ x ∈ range nm, ∑ i ∈ range nm, Φ x p q * (Φ i r s * d x i) * DD φ Ψ p q r s
  exact R2_ext fun a b => by ring
def Q2 (q : BT) : BT →ₗ[ℝ] BT →ₗ[ℝ] ℝ := (LinearMap.mul ℝ BT).compr₂ (E2.comp (LinearMap.mulLeft ℝ q))
lemma Q2_eq (q a b) : Q2 q a b = E2 (q * (a*b)) := rfl
def ZZ (L : ℕ) (Y : ℕ → ℕ → ℕ → ℕ → ℝ) (sg : ℕ → ℝ) (u : ℕ → F1) (h : ℕ → ℕ → F1) (p q : ℕ) : BT :=
  lc2 M (Y p q) (fun r s => tp (φ r) (φ s)) + ∑ m ∈ range nm, Φ m p q • ∑ k ∈ range L, (tp (u k) (h m k) + sg m • tp (h m k) (u k))
def zb (Z : ℕ → ℕ → BT) (i j : Fin 11) : BN := lc2 M (fun _ _ => 1) fun p q => At2 i j (Z p q) * bb φ Ψ i j p q
lemma zb_sq (qq Z) : (S2 fun i j => Ex (At2 i j qq * (zb φ Ψ M Z i j * zb φ Ψ M Z i j))) = S4 M fun p q r s => Q2 qq (Z p q) (Z r s) * DD φ Ψ p q r s := by
  simp only [DD, S2, mul_sum, S4_sum]
  --> ⊢ ∑ x, ∑ x_1 ∈ univ.erase x, Ex ((At2 x x_1) qq * (zb φ Ψ M Z x x_1 * zb φ Ψ M Z x x_1)) = ∑ x, ∑ i ∈ univ.erase x, S4 M fun a b c d => ((Q2 qq) (Z a b)) (Z c d) * (EB (bb φ Ψ x i a b)) (bb φ Ψ x i c d)
  refine S2_cg fun i j n => ?_
  --> i j : Fin 11;  n : j ≠ i
  --> ⊢ Ex ((At2 i j) qq * (zb φ Ψ M Z i j * zb φ Ψ M Z i j)) = S4 M fun a b c d => ((Q2 qq) (Z a b)) (Z c d) * (EB (bb φ Ψ i j a b)) (bb φ Ψ i j c d)
  refine (bil_S4 ((LinearMap.mul ℝ BN).compr₂ (Ex.comp (LinearMap.mulLeft ℝ (At2 i j qq)))) _ _ _ _).trans (S4_ext fun p q r s => ?_)
  --> p q r s : ℕ
  --> ⊢ 1 * 1 * (((LinearMap.mul ℝ BN).compr₂ (Ex ∘ₗ LinearMap.mulLeft ℝ ((At2 i j) qq))) ((At2 i j) (Z p q) * bb φ Ψ i j p q)) ((At2 i j) (Z r s) * bb φ Ψ i j r s) = ((Q2 qq) (Z p q)) (Z r s) * (EB (bb φ Ψ i j p q)) (bb φ Ψ i j r s)
  rw [Q2_eq, EB_eq, ← same2 n (mul_mem (bb_i φ Ψ n _ _) (bb_i φ Ψ n _ _)) (mul_mem (bb_j φ Ψ _ _ _ _) (bb_j φ Ψ _ _ _ _))]
  --> ⊢ … = Ex (bb φ Ψ i j p q * bb φ Ψ i j r s * (At2 i j) (qq * (Z p q * Z r s)))
  simp only [one_mul, LinearMap.compr₂_apply, LinearMap.mul_apply', LinearMap.comp_apply, LinearMap.mulLeft_apply, map_mul]
  --> ⊢ Ex ((At2 i j) qq * ((At2 i j) (Z p q) * bb φ Ψ i j p q * …)) = Ex (bb φ Ψ i j p q * bb φ Ψ i j r s * ((At2 i j) qq * ((At2 i j) (Z p q) * (At2 i j) (Z r s))))
  exact congrArg _ (by ring)
lemma zb_lin (L Y sg u h) (s : ∀ m p q, Φ m p q * sg m = Φ m q p) : (S2 fun i j => EB (zb φ Ψ M (ZZ φ M nm Φ L Y sg u h) i j) Ψ) =
    (S4 M fun p q r s => Y p q r s * DD φ Ψ p q r s) + 2 * ∑ i, ∑ k ∈ range L, EB (yy φ Ψ M nm Φ i (h · k)) (TT i (u k) Ψ) := by
  let F := fun i j => ∑ m ∈ range nm, ∑ k ∈ range L, EB (At i (u k) * At j (h m k) * be φ Ψ M Φ i j m) Ψ
  have a : ∑ i, ∑ k ∈ range L, EB (yy φ Ψ M nm Φ i (h · k)) (TT i (u k) Ψ) = S2 F := sum_congr rfl fun i _ => by
    --> i : Fin 11;  x✝ : i ∈ univ
    --> ⊢ ∑ k ∈ range L, (EB (yy φ Ψ M nm Φ i fun x => h x k)) (((TT i) (u k)) Ψ) = ∑ j ∈ univ.erase i, F i j
    simp only [← adj (yy_i φ Ψ M nm Φ i _)]
    --> ⊢ ∑ x ∈ range L, (EB ((At i) (u x) * yy φ Ψ M nm Φ i fun x_1 => h x_1 x)) Ψ = ∑ j ∈ univ.erase i, F i j
    simp only [F, yy, mul_sum, LinearMap.map_sum₂, sum_comm (t := range L), mul_assoc]
  have b : ∀ v i j m, EB (v * be φ Ψ M Φ i j m) Ψ = R2 M fun p q => Φ m p q * EB (v * bb φ Ψ i j p q) Ψ := fun v i j m => lc2_ap ((EB.flip Ψ).comp (LinearMap.mulLeft ℝ v)) _ _
  have c : (S4 M fun p q r s => Y p q r s * DD φ Ψ p q r s) = S2 fun i j => S4 M fun p q r s => Y p q r s * EB (bb φ Ψ i j p q) (bb φ Ψ i j r s) := by simp only [DD, S2, mul_sum, S4_sum]
  rw [a, c, show 2 * S2 F = S2 F + S2 fun i j => F j i by rw [← S2_comm F, two_mul], ← S2_add, ← S2_add]
  --> ⊢ … = S2 fun i j => (S4 M fun p q r s => Y p q r s * (EB (bb φ Ψ i j p q)) (bb φ Ψ i j r s)) + (F i j + F j i)
  refine S2_cg fun i j n => ?_
  --> i j : Fin 11;  n : j ≠ i
  --> ⊢ (EB (zb φ Ψ M (ZZ φ M nm Φ L Y sg u h) i j)) Ψ = (S4 M fun p q r s => Y p q r s * (EB (bb φ Ψ i j p q)) (bb φ Ψ i j r s)) + (F i j + F j i)
  have d : ∀ v m, EB (v * be φ Ψ M Φ j i m) Ψ = R2 M fun p q => Φ m p q * (sg m * EB (v * bb φ Ψ i j p q) Ψ) := fun v m => by
    --> v : BN;  m : ℕ
    --> ⊢ (EB (v * be φ Ψ M Φ j i m)) Ψ = R2 M fun p q => Φ m p q * (sg m * (EB (v * bb φ Ψ i j p q)) Ψ)
    rw [b, R2_comm]; /-> ⊢ (R2 M fun a b => Φ m b a * (EB (v * bb φ Ψ j i b a)) Ψ) = … -/ exact R2_ext fun p q => by rw [bb_sw φ Ψ n, ← mul_assoc, s]
  simp only [F, d]
  --> ⊢ … = … + (∑ m ∈ range nm, ∑ k ∈ range L, (EB ((At i) (u k) * (At j) (h m k) * be φ Ψ M Φ i j m)) Ψ + ∑ x ∈ range nm, ∑ x_1 ∈ range L, R2 M fun p q => Φ x p q * (sg x * (EB ((At j) (u x_1) * (At i) (h x x_1) * bb φ Ψ i j p q)) Ψ))
  simp only [b, ← R2_sum, S4, ← R2_add, zb, lc2_ap2, one_mul]
  --> ⊢ (R2 M fun a b => (EB ((At2 i j) (ZZ φ M nm Φ L Y sg u h a b) * bb φ Ψ i j a b)) Ψ) = R2 M fun a b => (R2 M fun r s => Y a b r s * (EB (bb φ Ψ i j a b)) (bb φ Ψ i j r s)) + (∑ i_1 ∈ range nm, ∑ i_2 ∈ range L, Φ i_1 a b * (EB ((At i) (u i_2) * (At j) (h i_1 i_2) * bb φ Ψ i j a b)) Ψ + ∑ i_1 ∈ range nm, ∑ i_2 ∈ range L, Φ i_1 a b * (sg i_1 * (EB ((At j) (u i_2) * (At i) (h i_1 i_2) * bb φ Ψ i j a b)) Ψ))
  refine R2_ext fun p q => ?_
  --> p q : ℕ
  --> ⊢ (EB ((At2 i j) (ZZ φ M nm Φ L Y sg u h p q) * bb φ Ψ i j p q)) Ψ = (R2 M fun r s => Y p q r s * (EB (bb φ Ψ i j p q)) (bb φ Ψ i j r s)) + (∑ i_1 ∈ range nm, ∑ i_2 ∈ range L, Φ i_1 p q * (EB ((At i) (u i_2) * (At j) (h i_1 i_2) * bb φ Ψ i j p q)) Ψ + ∑ i_1 ∈ range nm, ∑ i_2 ∈ range L, Φ i_1 p q * (sg i_1 * (EB ((At j) (u i_2) * (At i) (h i_1 i_2) * bb φ Ψ i j p q)) Ψ))
  have e : ∀ r s, EB (At i (φ r) * At j (φ s) * bb φ Ψ i j p q) Ψ = EB (bb φ Ψ i j p q) (bb φ Ψ i j r s) := fun r s => by
    --> r s : ℕ
    --> ⊢ (EB ((At i) (φ r) * (At j) (φ s) * bb φ Ψ i j p q)) Ψ = (EB (bb φ Ψ i j p q)) (bb φ Ψ i j r s)
    rw [mul_assoc, adj (mul_mem (At_ind n _) (bb_i φ Ψ n _ _)), adj (bb_j φ Ψ _ _ _ _)]; /-> ⊢ (EB (bb φ Ψ i j p q)) (((TT j) (φ s)) (((TT i) (φ r)) Ψ)) = (EB (bb φ Ψ i j p q)) (bb φ Ψ i j r s) -/ rfl
  simp only [ZZ, lc2, R2, map_add, map_sum, map_smul, At2_tp, add_mul, sum_mul, smul_mul_assoc, LinearMap.add_apply, LinearMap.sum_apply, LinearMap.smul_apply, smul_eq_mul, e, mul_sum, mul_add, sum_add_distrib, mul_comm (At j (u _))]
lemma ons_lin (g : F1) {A : ℕ → ℕ → ℝ} (a : ∀ p q, A p q = -A q p) : EB (lc2 M A (exc φ Ψ)) (∑ i, Mu i g * Ψ) = ∑ i, ∑ q ∈ range M, EB (TT i (φ q) Ψ) (TT i (∑ p ∈ range M, A p q • (g * φ p)) Ψ) := by
  have e : ∀ p q, EB (exc φ Ψ p q) (∑ i, Mu i g * Ψ) = ∑ i, EB (TT i (φ q) Ψ) (TT i (g * φ p) Ψ) + S2 fun i j => Ex (Mu j g * (TT i (φ q) Ψ * TT i (φ p) Ψ)) := fun p q => by
    --> p q : ℕ
    --> ⊢ (EB (exc φ Ψ p q)) (∑ i, (Mu i) g * Ψ) = ∑ i, (EB (((TT i) (φ q)) Ψ)) (((TT i) (g * φ p)) Ψ) + S2 fun i j => Ex ((Mu j) g * (((TT i) (φ q)) Ψ * ((TT i) (φ p)) Ψ))
    rw [exc, EB_S2]
    --> ⊢ (∑ i, (EB (ch φ Ψ i p q)) ((Mu i) g * Ψ) + S2 fun i j => (EB (ch φ Ψ i p q)) ((Mu j) g * Ψ)) = …
    refine congrArg₂ _ (sum_congr rfl fun i _ => ?_) (S2_cg fun i j n => ?_)
    --> i : Fin 11;  x✝ : i ∈ univ
    --> ⊢ (EB (ch φ Ψ i p q)) ((Mu i) g * Ψ) = (EB (((TT i) (φ q)) Ψ)) (((TT i) (g * φ p)) Ψ)
    · rw [← adj (TT_self _ _ _), At_mul, ch, EB_eq, EB_eq]; /-> ⊢ Ex ((At i) (φ p) * ((TT i) (φ q)) Ψ * ((Mu i) g * Ψ)) = Ex ((Mu i) g * (At i) (φ p) * ((TT i) (φ q)) Ψ * Ψ) -/ exact congrArg _ (by ring)
    --> i j : Fin 11;  n : j ≠ i
    --> ⊢ (EB (ch φ Ψ i p q)) ((Mu j) g * Ψ) = Ex ((Mu j) g * (((TT i) (φ q)) Ψ * ((TT i) (φ p)) Ψ))
    · rw [ch, adj (TT_self _ _ _), TT_pull (Mu_ind n g), EB_eq, mul_left_comm]
  simp only [lc2_ap2, e, mul_add, R2_add]
  --> ⊢ ((R2 M fun a b => A a b * ∑ i, (EB (((TT i) (φ b)) Ψ)) (((TT i) (g * φ a)) Ψ)) + R2 M fun a b => A a b * S2 fun i j => Ex ((Mu j) g * (((TT i) (φ b)) Ψ * ((TT i) (φ a)) Ψ))) = …
  rw [R2_anti a (G := fun p q => S2 _) fun p q => S2_cg fun i j _ => by rw [mul_comm (TT i (φ q) Ψ)], add_zero]
  --> ⊢ (R2 M fun a b => A a b * ∑ i, (EB (((TT i) (φ b)) Ψ)) (((TT i) (g * φ a)) Ψ)) = ∑ i, ∑ q ∈ range M, (EB (((TT i) (φ q)) Ψ)) (((TT i) (∑ p ∈ range M, A p q • (g * φ p))) Ψ)
  simp only [mul_sum, R2_sum, map_sum, map_smul, LinearMap.sum_apply, LinearMap.smul_apply, smul_eq_mul]
  --> ⊢ (∑ i, R2 M fun a b => A a b * …) = ∑ x, ∑ x_1 ∈ range M, ∑ x_2 ∈ range M, A x_2 x_1 * (EB (((TT x) (φ x_1)) Ψ)) (((TT x) (g * φ x_2)) Ψ)
  exact sum_congr rfl fun i _ => sum_comm
def Ons (S : ℕ) (g : ℕ → F1) (W : ℕ → ℕ → ℝ) (w : BT) (w00 : ℝ) : Prop := ∀ (x : Cf) (t : ℝ) (y : ℕ → ℝ), 2 * ∑ s ∈ range S, y s * ∑ i, (g s).f (x i) * t ≤ (S2 fun i j => w.f (x i, x j) * (t*t)) + 11 * w00 * (t*t) + R2 S fun a b => W a b * (y a * y b)
def rho (S : ℕ) (g : ℕ → F1) (A : ℕ → ℕ → ℕ → ℝ) (q : ℕ) : F1 := ∑ s ∈ range S, ∑ p ∈ range M, A s p q • (g s * φ p)
lemma ons (n1 : EB Ψ Ψ = 1) {S g W w w00} (h : Ons S g W w w00) (c : ℕ → ℝ) {A : ℕ → ℕ → ℕ → ℝ} (a : ∀ s p q, A s p q = -A s q p) :
    2 * (∑ i, Ex (Mu i (∑ s ∈ range S, c s • g s) * (Ψ*Ψ)) + ∑ i, ∑ q ∈ range M, EB (TT i (φ q) Ψ) (TT i (rho φ M S g A q) Ψ)) ≤
    (S2 fun i j => Ex (At2 i j w * (Ψ*Ψ))) + 11 * w00 + (tr2 S c c W + S4 M fun p q r s => tr2 S (A · p q) (A · r s) W * EB (exc φ Ψ p q) (exc φ Ψ r s)) := by
  obtain ⟨y, hy⟩ : ∃ y : ℕ → BN, ∀ s, y s = c s • Ψ + lc2 M (A s) (exc φ Ψ) := ⟨_, fun _ => rfl⟩
  have k := Ex_le (u := (2:ℝ) • ∑ s ∈ range S, y s * ∑ i, Mu i (g s) * Ψ) (v := ∑ i, ∑ j ∈ univ.erase i, At2 i j w * (Ψ*Ψ) + (11 * w00) • (Ψ*Ψ) + lc2 S W fun a b => y a * y b) fun x => by
    --> x : Cf
    --> ⊢ BC.f (2 • ∑ s ∈ range S, y s * ∑ i, (Mu i) (g s) * Ψ) x ≤ BC.f (∑ i, ∑ j ∈ univ.erase i, (At2 i j) w * (Ψ * Ψ) + (11 * w00) • (Ψ * Ψ) + lc2 S W fun a b => y a * y b) x
    simp only [BC.smul_f, BC.sum_f, BC.mul_f, BC.add_f, BC.lc2_f, Mu_f, At2_f]; /-> ⊢ 2 * ∑ i ∈ range S, BC.f (y i) x * ∑ i_1, (g i).f (x i_1) * BC.f Ψ x ≤ ∑ i, ∑ i_1 ∈ univ.erase i, BC.f w (x i, x i_1) * (BC.f Ψ x * BC.f Ψ x) + 11 * w00 * (BC.f Ψ x * BC.f Ψ x) + R2 S fun a b => W a b * (BC.f (y a) x * BC.f (y b) x) -/ exact h x _ _
  --> k : Ex (2 • ∑ s ∈ range S, y s * ∑ i, (Mu i) (g s) * Ψ) ≤ Ex (∑ i, ∑ j ∈ univ.erase i, (At2 i j) w * (Ψ * Ψ) + (11 * w00) • (Ψ * Ψ) + lc2 S W fun a b => y a * y b)
  simp only [map_add, map_sum, map_smul, lc2_ap, smul_eq_mul] at k
  --> k : 2 * ∑ x ∈ range S, Ex (y x * ∑ i, (Mu i) (g x) * Ψ) ≤ ∑ x, ∑ x_1 ∈ univ.erase x, Ex ((At2 x x_1) w * (Ψ * Ψ)) + 11 * w00 * Ex (Ψ * Ψ) + R2 S fun a b => W a b * Ex (y a * y b)
  refine le_trans (congrArg _ ?_).le (k.trans_eq (congrArg₂ _ (by rw [← EB_eq Ψ Ψ, n1, mul_one]; rfl) ?_))
  --> ⊢ … + … = ∑ x ∈ range S, Ex (y x * ∑ i, (Mu i) (g x) * Ψ)
  · simp only [← EB_eq (y _)]
    --> ⊢ … = ∑ x ∈ range S, (EB (y x)) (∑ i, (Mu i) (g x) * Ψ)
    simp only [hy, LinearMap.map_add₂, ons_lin φ Ψ M _ (a _), sum_add_distrib]
    --> ⊢ … = ∑ x ∈ range S, (EB (c x • Ψ)) (∑ i, (Mu i) (g x) * Ψ) + ∑ x ∈ range S, ∑ i, ∑ q ∈ range M, (EB (((TT i) (φ q)) Ψ)) (((TT i) (∑ p ∈ range M, A x p q • (g x * φ p))) Ψ)
    refine congrArg₂ _ ?_ ?_
    --> ⊢ ∑ i, Ex ((Mu i) (∑ s ∈ range S, c s • g s) * (Ψ * Ψ)) = ∑ x ∈ range S, (EB (c x • Ψ)) (∑ i, (Mu i) (g x) * Ψ)
    · simp only [map_sum, map_smul, sum_mul, smul_mul_assoc, LinearMap.smul_apply, EB_eq, sum_comm (t := range S), mul_left_comm Ψ (Mu _ _)]
    --> ⊢ ∑ i, ∑ q ∈ range M, (EB (((TT i) (φ q)) Ψ)) (((TT i) (rho φ M S g A q)) Ψ) = ∑ x ∈ range S, ∑ i, ∑ q ∈ range M, (EB (((TT i) (φ q)) Ψ)) (((TT i) (∑ p ∈ range M, A x p q • (g x * φ p))) Ψ)
    · simp only [rho, LinearMap.map_sum₂ (t := range S), map_sum (s := range S), LinearMap.sum_apply (range S), sum_comm (t := range S)]
  --> ⊢ (R2 S fun a b => W a b * Ex (y a * y b)) = tr2 S c c W + …
  have z : ∀ s, EB (lc2 M (A s) (exc φ Ψ)) Ψ = 0 := fun s => by simp only [lc2_ap2, exc_one]; /-> s : ℕ  ⊢ (R2 M fun a b => A s a b * gam φ Ψ a b) = 0 -/ exact R2_anti (a s) (gam_comm φ Ψ)
  simp only [← EB_eq, hy, map_add, map_smul, LinearMap.add_apply, LinearMap.smul_apply, smul_eq_mul, n1, EB_comm Ψ (lc2 _ _ _), z, bil_S4, mul_zero, add_zero, zero_add, mul_add, R2_add]
  --> ⊢ ((R2 S fun a b => W a b * (c b * (c a * 1))) + R2 S fun a b => W a b * S4 M fun p q r s => A a p q * A b r s * (EB (exc φ Ψ p q)) (exc φ Ψ r s)) = …
  refine congrArg₂ _ ?_ ?_
  --> ⊢ (R2 S fun a b => W a b * (c b * (c a * 1))) = tr2 S c c W
  · simp only [tr2, mul_sum]; /-> ⊢ (R2 S fun a b => W a b * (c b * (c a * 1))) = ∑ x ∈ range S, ∑ i ∈ range S, c x * (c i * W x i) -/ exact R2_ext fun a b => by ring
  --> ⊢ (R2 S fun a b => W a b * S4 M fun p q r s => A a p q * A b r s * (EB (exc φ Ψ p q)) (exc φ Ψ r s)) = S4 M fun p q r s => tr2 S (fun x => A x p q) (fun x => A x r s) W * (EB (exc φ Ψ p q)) (exc φ Ψ r s)
  simp only [← S4_mul, R2, ← S4_sum]
  --> ⊢ (S4 M fun a b c d => ∑ i ∈ range S, ∑ i_1 ∈ range S, W i i_1 * (A i a b * A i_1 c d * (EB (exc φ Ψ a b)) (exc φ Ψ c d))) = …
  refine S4_ext fun p q r s => ?_
  --> p q r s : ℕ
  --> ⊢ ∑ i ∈ range S, ∑ i_1 ∈ range S, W i i_1 * (A i p q * A i_1 r s * (EB (exc φ Ψ p q)) (exc φ Ψ r s)) = …
  simp only [tr2, mul_sum, sum_mul]
  --> ⊢ … = ∑ x ∈ range S, ∑ i ∈ range S, A x p q * (A i r s * W x i) * (EB (exc φ Ψ p q)) (exc φ Ψ r s)
  exact R2_ext fun a b => by ring
def OB (L : ℕ) (e kap : ℝ) (V : F1) (ρ u : ℕ → F1) (h : ℕ → ℕ → F1) (Γ hh : ℕ → ℕ → ℝ) : Prop := ∀ (f : F1) (y : ℕ → ℝ), (R2 M fun p q => hh p q * (ip (φ p) f * ip (φ q) f)) + 90 * ∑ m ∈ range nm, (R2 L fun k l => Γ k l * (ip (h m k) f * ip (h m l) f)) ≤ e * Kin f f - ip V (f*f) + kap * ip f f + ∑ q ∈ range M, ip (φ q) f * ip (ρ q) f + 2 * ∑ k ∈ range L, y k * ip (u k) f + R2 L fun k l => Γ k l * (y k * y l)
def Ker (w q : BT) (E1 : ℝ) : Prop := ∀ x y : Space, x ≠ y → ∀ a b : ℝ, 2*a*b ≤ (1/‖x - y‖ - w.f (x,y) + E1) * a^2 + q.f (x,y) * b^2
lemma ae_ne2 (n : j ≠ i) : ∀ᵐ x : Cf, x i ≠ x j := by
  have := Measure.addHaar_submodule (volume : Measure Cf) (LinearMap.eqLocus (LinearMap.proj (R := ℝ) (φ := fun _ : Fin 11 => Space) i) (LinearMap.proj j)) fun h => by
    --> h : (LinearMap.proj i).eqLocus (LinearMap.proj j) = ⊤  ⊢ False
    have : ev i 0 i = ev i 0 j := Submodule.eq_top_iff'.1 h (ev i 0)
    simp [ev, n] at this
  --> this : volume ↑((LinearMap.proj i).eqLocus (LinearMap.proj j)) = 0
  exact measure_eq_zero_iff_ae_notMem.1 this
variable {φ M nm Φ}
theorem mb {t E e kap w00 E1 z0 : ℝ} {L S Γ g W w qq c A sg u h Y hh z ZX Z0 Z1 Zt ZP} {C0 ep : ℕ → ℝ} {Vn : ℕ → F1}
    (nu : ∀ a < 5, 0 ≤ ep a ∧ ∀ x, Zn a * (1/‖x - t • Rn a‖) ≤ C0 a + (Vn a).f x + ep a * (1/‖x - t • Rn a‖^2)) (he : e = 1 - 8 * ∑ a ∈ range 5, ep a)
    (b1 : Bes φ M) (b2 : Bes2 M nm Φ) (gp : PSD L Γ) (ons0 : Ons S g W w w00) (ke : Ker w qq E1) (aA : ∀ s p q, A s p q = -A s q p) (sy : ∀ m p q, Φ m p q * sg m = Φ m q p)
    (ob : OB φ M nm L e kap (∑ a ∈ range 5, Vn a - ∑ s ∈ range S, c s • g s) (rho φ M S g A) u h Γ hh)
    (ce : Cert M (fun p q => ip (φ p) (φ q)) hh (fun p q r s => Y p q r s - Q2 qq (ZZ φ M nm Φ L Y sg u h p q) (ZZ φ M nm Φ L Y sg u h r s) / 2 - tr2 nm (Φ · p q) (Φ · r s) fun a b => R2 L fun k l => Γ k l * ip (h a k) (h b l))
      (fun p q r s => tr2 S (A · p q) (A · r s) W) z0 z ZX Z0 Z1 Zt ZP)
    (hE : E ≤ vnn t - 11 * (∑ a ∈ range 5, C0 a + kap + w00/2) - 55*E1 - tr2 S c c W / 2 - z0^2) : LB t E := by
  refine LB_of fun ψ st => ?_
  --> ψ : Cf → ℝ;  st : St ψ
  --> ⊢ E ≤ ∑ i, (EK ψ i - ∑ a ∈ range 5, Zn a * EN ψ i (t • Rn a)) + ∑ i, ∑ j < i, EE ψ i j + vnn t
  obtain ⟨Ψ, eq, n1, an, sl⟩ := st.lift
  --> Ψ : BN;  eq : ∀ (x : Cf), ψ x = WW x * BC.f Ψ x;  n1 : (EB Ψ) Ψ = 1;  an : Anti Ψ
  --> sl : ∀ (i : Fin 11), ∃ K, Ex K = EK ψ i ∧ ∀ (x : Cf), ∃ f, BC.f K x = (Kin f) f ∧ ∀ (z : Space), f.f z = w0 z * BC.f Ψ (update x i z)
  have n2 : Ex (Ψ*Ψ) = 1 := n1
  have h1 := sdp φ Ψ an n1 b1 ce
  --> h1 : (S4 M fun p q r s => tr2 S (fun x => A x p q) (fun x => A x r s) W * (EB (exc φ Ψ p q)) (exc φ Ψ r s)) / 2 ≤ (z0 ^ 2 + R2 M fun p q => hh p q * gam φ Ψ p q) + S4 M fun p q r s => (Y p q r s - ((Q2 qq) (ZZ φ M nm Φ L Y sg u h p q)) (ZZ φ M nm Φ L Y sg u h r s) / 2 - tr2 nm (fun x => Φ x p q) (fun x => Φ x r s) fun a b => R2 L fun k l => Γ k l * (ip (h a k)) (h b l)) * DD φ Ψ p q r s
  have h2 := ons φ Ψ M n1 ons0 c aA
  --> h2 : 2 * (∑ i, Ex ((Mu i) (∑ s ∈ range S, c s • g s) * (Ψ * Ψ)) + ∑ i, ∑ q ∈ range M, (EB (((TT i) (φ q)) Ψ)) (((TT i) (rho φ M S g A q)) Ψ)) ≤ (S2 fun i j => Ex ((At2 i j) w * (Ψ * Ψ))) + 11 * w00 + (tr2 S c c W + S4 M fun p q r s => tr2 S (fun x => A x p q) (fun x => A x r s) W * (EB (exc φ Ψ p q)) (exc φ Ψ r s))
  have h3 := Gam_le φ Ψ M nm Φ b1 b2 gp h
  --> h3 : (∑ i, R2 L fun k l => Γ k l * (EB (yy φ Ψ M nm Φ i fun x => h x k)) (yy φ Ψ M nm Φ i fun x => h x l)) ≤ (R2 nm fun a b => (R2 L fun k l => Γ k l * (ip (h a k)) (h b l)) * Db φ Ψ M Φ a b) + 90 * ∑ i, ∑ m ∈ range nm, R2 L fun k l => Γ k l * (EB (((TT i) (h m k)) Ψ)) (((TT i) (h m l)) Ψ)
  rw [Db_eq] at h3
  --> h3 : … ≤ (S4 M fun p q r s => (tr2 nm (fun x => Φ x p q) (fun x => Φ x r s) fun a b => R2 L …) * DD φ Ψ p q r s) + …
  have h4 := zb_lin φ Ψ M nm Φ L Y sg u h sy
  --> h4 : (S2 fun i j => (EB (zb φ Ψ M (ZZ φ M nm Φ L Y sg u h) i j)) Ψ) = (S4 M fun p q r s => Y p q r s * DD φ Ψ p q r s) + 2 * ∑ i, ∑ k ∈ range L, (EB (yy φ Ψ M nm Φ i fun x => h x k)) (((TT i) (u k)) Ψ)
  generalize ZZ φ M nm Φ L Y sg u h = Z at h1 h4
  --> Z : ℕ → ℕ → BT
  --> h1 : … ≤ … + S4 M fun p q r s => (Y p q r s - ((Q2 qq) (Z p q)) (Z r s) / 2 - …) * DD φ Ψ p q r s
  --> h4 : (S2 fun i j => (EB (zb φ Ψ M Z i j)) Ψ) = …
  generalize rho φ M S g A = ρ at h2 ob
  --> ρ : ℕ → F1;  h2 : 2 * (… + ∑ i, ∑ q ∈ range M, (EB (((TT i) (φ q)) Ψ)) (((TT i) (ρ q)) Ψ)) ≤ …
  --> ob : OB φ M nm L e kap (∑ a ∈ range 5, Vn a - ∑ s ∈ range S, c s • g s) ρ u h Γ hh
  generalize ∑ s ∈ range S, c s • g s = Vc at h2 ob
  --> Vc : F1;  h2 : 2 * (∑ i, Ex ((Mu i) Vc * (Ψ * Ψ)) + …) ≤ …
  --> ob : OB φ M nm L e kap (∑ a ∈ range 5, Vn a - Vc) ρ u h Γ hh
  have h5 := zb_sq φ Ψ M qq Z
  --> h5 : (S2 fun i j => Ex ((At2 i j) qq * (zb φ Ψ M Z i j * zb φ Ψ M Z i j))) = S4 M fun p q r s => ((Q2 qq) (Z p q)) (Z r s) * DD φ Ψ p q r s
  have h6 : (S2 fun i j => 2 * EB (zb φ Ψ M Z i j) Ψ + Ex (At2 i j w * (Ψ*Ψ))) ≤ S2 fun i j => EE ψ i j + E1 * 1 + Ex (At2 i j qq * (zb φ Ψ M Z i j * zb φ Ψ M Z i j)) := by
    refine sum_le_sum fun i _ => sum_le_sum fun j hj => ?_
    --> i : Fin 11;  x✝ : i ∈ univ;  j : Fin 11;  hj : j ∈ univ.erase i
    --> ⊢ (fun i j => …) i j ≤ (fun i j => …) i j
    have n := ne_of_mem_erase hj
    --> n : j ≠ i
    have a := ((Ex_hi (zb φ Ψ M Z i j * Ψ)).mul 2).add (Ex_hi (At2 i j w * (Ψ*Ψ)))
    --> a : HI volume (fun x => 2 * (WW x ^ 2 * BC.f (zb φ Ψ M Z i j * Ψ) x) + WW x ^ 2 * BC.f ((At2 i j) w * (Ψ * Ψ)) x) (2 * Ex (zb φ Ψ M Z i j * Ψ) + Ex ((At2 i j) w * (Ψ * Ψ)))
    have b := ((st.ee n).add (st.n.mul E1)).add (Ex_hi (At2 i j qq * (zb φ Ψ M Z i j * zb φ Ψ M Z i j)))
    --> b : HI volume (fun x => 1 / ‖x i - x j‖ * ψ x ^ 2 + E1 * ψ x ^ 2 + WW x ^ 2 * BC.f ((At2 i j) qq * (zb φ Ψ M Z i j * zb φ Ψ M Z i j)) x) (EE ψ i j + E1 * 1 + Ex ((At2 i j) qq * (zb φ Ψ M Z i j * zb φ Ψ M Z i j)))
    refine (a.2.symm.trans_le (integral_mono_ae a.1 b.1 ((ae_ne2 n).mono fun x hx => ?_))).trans_eq b.2
    --> x : Cf;  hx : x i ≠ x j
    --> ⊢ (fun x => 2 * (WW x ^ 2 * BC.f (zb φ Ψ M Z i j * Ψ) x) + WW x ^ 2 * BC.f ((At2 i j) w * (Ψ * Ψ)) x) x ≤ (fun x => 1 / ‖x i - x j‖ * ψ x ^ 2 + E1 * ψ x ^ 2 + WW x ^ 2 * BC.f … x) x
    simp only [BC.mul_f, At2_f, eq]
    --> ⊢ 2 * (WW x ^ 2 * (BC.f (zb φ Ψ M Z i j) x * BC.f Ψ x)) + WW x ^ 2 * (BC.f w (x i, x j) * (BC.f Ψ x * BC.f Ψ x)) ≤ 1 / ‖x i - x j‖ * (WW x * BC.f Ψ x) ^ 2 + E1 * (WW x * BC.f Ψ x) ^ 2 + WW x ^ 2 * (BC.f qq (x i, x j) * (BC.f (zb φ Ψ M Z i j) x * BC.f (zb φ Ψ M Z i j) x))
    linear_combination WW x^2 * ke _ _ hx (Ψ.f x) ((zb φ Ψ M Z i j).f x)
  simp only [S2_add] at h6
  --> h6 : ((S2 fun i j => 2 * (EB (zb φ Ψ M Z i j)) Ψ) + S2 fun i j => Ex ((At2 i j) w * (Ψ * Ψ))) ≤ (S2 (EE ψ) + S2 fun i j => E1 * 1) + S2 fun i j => …
  rw [S2_mul, S2_one fun _ => E1 * 1, S2_Iio (EE ψ) fun i j => by simp only [EE, norm_sub_rev]] at h6
  --> h6 : ((2 * S2 fun i j => (EB (zb φ Ψ M Z i j)) Ψ) + …) ≤ 2 * ∑ i, ∑ j < i, EE ψ i j + 10 * ∑ i, E1 * 1 + …
  have h7 : ∀ i, ∑ a ∈ range 5, Zn a * EN ψ i (t • Rn a) ≤ ∑ a ∈ range 5, C0 a + Ex (Mu i (∑ a ∈ range 5, Vn a) * (Ψ*Ψ)) + (∑ a ∈ range 5, ep a) * (8 * EK ψ i) := fun i => by
    --> i : Fin 11
    --> ⊢ … ≤ ∑ a ∈ range 5, C0 a + Ex ((Mu i) (∑ a ∈ range 5, Vn a) * (Ψ * Ψ)) + (∑ a ∈ range 5, ep a) * (8 * EK ψ i)
    simp only [map_sum, sum_mul, ← sum_add_distrib]
    --> ⊢ … ≤ ∑ x ∈ range 5, (C0 x + Ex ((Mu i) (Vn x) * (Ψ * Ψ)) + ep x * (8 * EK ψ i))
    refine sum_le_sum fun a ha => ?_
    --> a : ℕ;  ha : a ∈ range 5
    --> ⊢ Zn a * EN ψ i (t • Rn a) ≤ C0 a + Ex ((Mu i) (Vn a) * (Ψ * Ψ)) + ep a * (8 * EK ψ i)
    obtain ⟨p, k⟩ := nu a (mem_range.1 ha)
    --> p : 0 ≤ ep a
    --> k : ∀ (x : Space), Zn a * (1 / ‖x - t • Rn a‖) ≤ C0 a + (Vn a).f x + ep a * (1 / ‖x - t • Rn a‖ ^ 2)
    obtain ⟨v, v1, v2⟩ := st.hardy i (t • Rn a)
    --> v : ℝ;  v1 : v ≤ 8 * EK ψ i;  v2 : HI volume (fun x => 1 / ‖x i - t • Rn a‖ ^ 2 * ψ x ^ 2) v
    have := ((st.en i (t • Rn a)).mul (Zn a)).le (((st.n.mul (C0 a)).add (Ex_hi (Mu i (Vn a) * (Ψ*Ψ)))).add (v2.mul (ep a))) fun x => by
      --> x : Cf
      --> ⊢ Zn a * (1 / ‖x i - t • Rn a‖ * ψ x ^ 2) ≤ C0 a * ψ x ^ 2 + WW x ^ 2 * BC.f ((Mu i) (Vn a) * (Ψ * Ψ)) x + ep a * (1 / ‖x i - t • Rn a‖ ^ 2 * ψ x ^ 2)
      simp only [BC.mul_f, Mu_f, eq]
      --> ⊢ Zn a * (1 / ‖x i - t • Rn a‖ * (WW x * BC.f Ψ x) ^ 2) ≤ C0 a * (WW x * BC.f Ψ x) ^ 2 + WW x ^ 2 * ((Vn a).f (x i) * (BC.f Ψ x * BC.f Ψ x)) + ep a * (1 / ‖x i - t • Rn a‖ ^ 2 * (WW x * BC.f Ψ x) ^ 2)
      linear_combination (WW x * Ψ.f x)^2 * k (x i)
    --> this : Zn a * EN ψ i (t • Rn a) ≤ C0 a * 1 + Ex ((Mu i) (Vn a) * (Ψ * Ψ)) + ep a * v
    linear_combination this + ep a * v1
  generalize ∑ a ∈ range 5, Vn a = V at h7 ob
  --> V : F1;  h7 : ∀ (i : Fin 11), … ≤ ∑ a ∈ range 5, C0 a + Ex ((Mu i) V * (Ψ * Ψ)) + …
  --> ob : OB φ M nm L e kap (V - Vc) ρ u h Γ hh
  have h8 : ∀ i, (R2 M fun p q => hh p q * EB (TT i (φ p) Ψ) (TT i (φ q) Ψ)) + 90 * ∑ m ∈ range nm, (R2 L fun k l => Γ k l * EB (TT i (h m k) Ψ) (TT i (h m l) Ψ)) ≤ e * EK ψ i - Ex (Mu i (V - Vc) * (Ψ*Ψ)) + kap * Ex (Ψ*Ψ) +
      ∑ q ∈ range M, EB (TT i (φ q) Ψ) (TT i (ρ q) Ψ) + 2 * ∑ k ∈ range L, EB (yy φ Ψ M nm Φ i (h · k)) (TT i (u k) Ψ) + R2 L fun k l => Γ k l * EB (yy φ Ψ M nm Φ i (h · k)) (yy φ Ψ M nm Φ i (h · l)) := fun i => by
    --> i : Fin 11  ⊢ (long)
    obtain ⟨K, k1, k2⟩ := sl i
    --> K : BN;  k1 : Ex K = EK ψ i
    --> k2 : ∀ (x : Cf), ∃ f, BC.f K x = (Kin f) f ∧ ∀ (z : Space), f.f z = w0 z * BC.f Ψ (update x i z)
    --> ⊢ (long)
    rw [← k1, ← Ex_II i (Ψ*Ψ), ← Ex_II i (Mu i _ * _)]
    have m : ∀ (c : ℝ) v, c * Ex v = Ex (c • v) := fun c v => (map_smul Ex c v).symm
    simp only [EB_eq, ← lc2_ap Ex]
    simp only [m, ← map_sum Ex, ← map_add Ex, ← map_sub Ex]
    refine Ex_le fun x => ?_
    --> x : Cf  ⊢ (long)
    obtain ⟨f, f1, f2⟩ := k2 x
    --> f : F1;  f1 : BC.f K x = (Kin f) f;  f2 : ∀ (z : Space), f.f z = w0 z * BC.f Ψ (update x i z)
    --> ⊢ (long)
    have a : (II i (Ψ*Ψ)).f x = ip f f := (II_hi _ _ _).uq (ip_hi _ _) fun z => by rw [f2, BC.mul_f]; /-> ce : Cert M (fun p q => (ip (φ p)) (φ q)) hh … … z0 z✝ ZX Z0 Z1 Zt ZP;  z : Space  ⊢ w0 z ^ 2 * (BC.f Ψ (update x i z) * BC.f Ψ (update x i z)) = w0 z * BC.f Ψ (update x i z) * (w0 z * BC.f Ψ (update x i z)) -/ ring
    have b : ∀ V, (II i (Mu i V * (Ψ*Ψ))).f x = ip V (f*f) := fun V => (II_hi _ _ _).uq (ip_hi _ _) fun z => by simp only [f2, BC.mul_f, F1.mul_f, Mu_f, update_self]; /-> ce : Cert M (fun p q => (ip (φ p)) (φ q)) hh … … z0 z✝ ZX Z0 Z1 Zt ZP;  h7 : ∀ (i : Fin 11), … ≤ ∑ a ∈ range 5, C0 a + Ex ((Mu i) V✝ * (Ψ * Ψ)) + …;  ob : OB φ M nm L e kap (V✝ - Vc) ρ u h Γ hh;  z : Space  ⊢ w0 z ^ 2 * (V.f z * (BC.f Ψ (update x i z) * BC.f Ψ (update x i z))) = V.f z * (w0 z * BC.f Ψ (update x i z) * (w0 z * BC.f Ψ (update x i z))) -/ ring
    simp only [BC.add_f, BC.sub_f, BC.smul_f, BC.sum_f, BC.lc2_f, BC.mul_f, TT_sl f2, a, b, f1]
    exact ob f _
  have h9 := sum_le_sum (s := univ) fun i _ => h8 i
  have h10 := sum_le_sum (s := univ) fun i _ => h7 i
  --> h10 : ∑ i, ∑ a ∈ range 5, Zn a * EN ψ i (t • Rn a) ≤ ∑ i, (∑ a ∈ range 5, C0 a + Ex ((Mu i) V * (Ψ * Ψ)) + (∑ a ∈ range 5, ep a) * (8 * EK ψ i))
  generalize ∑ a ∈ range 5, ep a = eps at h10 he
  --> eps : ℝ;  h10 : … ≤ ∑ i, (… + eps * (8 * EK ψ i));  he : e = 1 - 8 * eps
  simp only [map_sub, sub_mul, n2, sum_add_distrib, sum_sub_distrib, ← mul_sum, sum_const, card_univ, Fintype.card_fin, nsmul_eq_mul, Nat.cast_ofNat, he] at h9 h10 h6 ⊢
  --> h10 : … ≤ 11 * ∑ a ∈ range 5, C0 a + ∑ x, Ex ((Mu x) V * (Ψ * Ψ)) + eps * (8 * ∑ i, EK ψ i)
  --> h6 : … ≤ 2 * ∑ i, ∑ j < i, EE ψ i j + 10 * (E1 * (11 * 1)) + …
  --> ⊢ E ≤ ∑ x, EK ψ x - ∑ x, ∑ a ∈ range 5, Zn a * EN ψ x (t • Rn a) + ∑ i, ∑ j < i, EE ψ i j + vnn t
  have dv : ∀ a b : ℝ, a / 2 * b = 1/2 * (a*b) := fun a b => by ring
  simp only [gam, mul_sum, R2_sum, sub_mul, S4_sub, dv (Q2 _ _ _), S4_mul] at h1
  --> h1 : … ≤ (z0 ^ 2 + ∑ i, R2 M fun a b => hh a b * (EB (((TT i) (φ a)) Ψ)) (((TT i) (φ b)) Ψ)) + (((S4 M fun a b c d => Y a b c d * DD φ Ψ a b c d) - 1 / 2 * S4 M fun a b c d => ((Q2 qq) (Z a b)) (Z c d) * DD φ Ψ a b c d) - S4 M fun a b c d => (tr2 nm (fun x => Φ x a b) (fun x => Φ x c d) …) * DD φ Ψ a b c d)
  linear_combination hE + h1 + 1/2*h2 + h3 - h4 + 1/2*h5 + 1/2*h6 + h9 + h10
end
end Q
end

-- ===== part F0 =====
noncomputable section
open MeasureTheory Real Finset Function
namespace Q
section
variable {α β : Type} [MeasureSpace α] [MeasureSpace β]
def Bdm (f : α → ℝ) : Prop := Measurable f ∧ ∃ C, ∀ x, |f x| ≤ C
lemma Bdm.mul {f g : α → ℝ} (a : Bdm f) (b : Bdm g) : Bdm fun x => f x * g x := by
  obtain ⟨a, C, c⟩ := a; obtain ⟨b, D, d⟩ := b
  exact ⟨a.mul b, C*D, fun x => by rw [abs_mul]; exact mul_le_mul (c x) (d x) (abs_nonneg _) ((abs_nonneg _).trans (c x))⟩
lemma Bdm.add {f g : α → ℝ} (a : Bdm f) (b : Bdm g) : Bdm fun x => f x + g x := by
  obtain ⟨a, C, c⟩ := a; obtain ⟨b, D, d⟩ := b
  exact ⟨a.add b, C+D, fun x => (abs_add_le _ _).trans (add_le_add (c x) (d x))⟩
lemma Bdm.const (c : ℝ) : Bdm fun _ : α => c := ⟨measurable_const, |c|, fun _ => le_rfl⟩
lemma Bdm.comp {f : α → ℝ} (a : Bdm f) (T : β → α) (m : Measurable T) : Bdm fun x => f (T x) := ⟨a.1.comp m, a.2.imp fun _ h _ => h _⟩
structure Wt (w : α → ℝ) : Prop where (p : ∀ x, 0 ≤ w x) (m : Measurable w) (i : HI volume w 1)
def Av (w f : α → ℝ) : ℝ := ∫ x, w x * f x
lemma Wt.hi {w f : α → ℝ} (h : Wt w) (b : Bdm f) : HI volume (fun x => w x * f x) (Av w f) := by
  obtain ⟨a, C, c⟩ := b
  --> a : Measurable f;  C : ℝ;  c : ∀ (x : α), |f x| ≤ C
  exact ⟨h.i.1.mul_bdd a.aestronglyMeasurable (ae_of_all _ c), rfl⟩
def wp (w : α → ℝ) (v : β → ℝ) (p : α × β) : ℝ := w p.1 * v p.2
def Poi (w f G : α → ℝ) : Prop := Av w (fun x => f x * f x) ≤ Av w f * Av w f + Av w G
variable [SFinite (volume : Measure α)] [SFinite (volume : Measure β)] {w : α → ℝ} {v : β → ℝ}
lemma Wt.prod (h : Wt w) (k : Wt v) : Wt (wp w v) :=
  ⟨fun x => mul_nonneg (h.p _) (k.p _), (h.m.comp measurable_fst).mul (k.m.comp measurable_snd), (h.i.pm k.i).cg (fun _ => rfl) (one_mul 1)⟩
lemma Av_prod (h : Wt w) (k : Wt v) {f : α × β → ℝ} (b : Bdm f) : Av (wp w v) f = Av w fun x => Av v fun y => f (x,y) := by
  refine (integral_prod _ ((h.prod k).hi b).1).trans ?_
  --> ⊢ ∫ (x : α) (y : β), wp w v (x, y) * f (x, y) = Av w fun x => Av v fun y => f (x, y)
  simp only [Av, wp, mul_assoc, integral_const_mul]
lemma Av_swap (f : α × β → ℝ) : Av (wp v w) (fun p => f p.swap) = Av (wp w v) f := by
  refine Eq.trans ?_ (integral_prod_swap _)
  --> ⊢ (Av (wp v w) fun p => f p.swap) = ∫ (z : β × α), wp w v z.swap * f z.swap ∂volume.prod volume
  simp only [Av, wp, mul_comm (v _)]; /-> ⊢ ∫ (x : β × α), w x.2 * v x.1 * f x.swap = ∫ (z : β × α), w z.swap.1 * v z.swap.2 * f z.swap ∂volume.prod volume -/ rfl
lemma poi_half (h : Wt w) (k : Wt v) {f G : α × β → ℝ} (b : Bdm f) (c : Bdm G) (p : ∀ x, Poi v (fun y => f (x,y)) fun y => G (x,y)) :
    ∃ a, Bdm a ∧ Av w a = Av (wp w v) f ∧ Av (wp w v) (fun p => f p * a p.1) = Av w (fun x => a x * a x) ∧ Av (wp w v) (fun p => f p * f p) ≤ Av w (fun x => a x * a x) + Av (wp w v) G := by
  have B : ∀ {f : α × β → ℝ}, Bdm f → Bdm fun x => Av v fun y => f (x,y) := by
    rintro f ⟨m, C, c⟩
    --> b : Bdm f✝;  p : ∀ (x : α), Poi v (fun y => f✝ (x, y)) fun y => G (x, y);  m : Measurable f;  C : ℝ
    --> c : ∀ (x : α × β), |f x| ≤ C
    refine ⟨(StronglyMeasurable.integral_prod_right' (f := fun p : α × β => v p.2 * f p) ((k.m.comp measurable_snd).mul m).stronglyMeasurable).measurable, C*1, fun x => ?_⟩
    --> x : α  ⊢ |(fun x => Av v fun y => f (x, y)) x| ≤ C * 1
    rw [← (k.i.mul C).2, ← Real.norm_eq_abs]
    --> ⊢ ‖(fun x => Av v fun y => f (x, y)) x‖ ≤ ∫ (x : β), (fun x => C * v x) x
    refine norm_integral_le_of_norm_le (k.i.mul C).1 (ae_of_all _ fun y => ?_)
    --> y : β  ⊢ ‖v y * (fun y => f (x, y)) y‖ ≤ C * v y
    rw [Real.norm_eq_abs, abs_mul, abs_of_nonneg (k.p y), mul_comm]; /-> ⊢ |(fun y => f (x, y)) y| * v y ≤ C * v y -/ exact mul_le_mul_of_nonneg_right (c _) (k.p y)
  refine ⟨_, B b, (Av_prod h k b).symm, ?_, ?_⟩
  --> ⊢ (Av (wp w v) fun p => f p * Av v fun y => f (p.1, y)) = Av w fun x => (Av v fun y => f (x, y)) * Av v fun y => f (x, y)
  · rw [Av_prod h k (b.mul ((B b).comp _ measurable_fst))]
    --> ⊢ (Av w fun x => Av v fun y => f (x, y) * Av v fun y_1 => f ((x, y).1, y_1)) = …
    congr 1; funext x; /-> x : α  ⊢ (Av v fun y => f (x, y) * Av v fun y_1 => f ((x, y).1, y_1)) = (Av v fun y => f (x, y)) * Av v fun y => f (x, y) -/ simp only [Av, ← mul_assoc, integral_mul_const]
  --> ⊢ (Av (wp w v) fun p => f p * f p) ≤ (Av w fun x => (Av v fun y => f (x, y)) * Av v fun y => f (x, y)) + Av (wp w v) G
  · rw [Av_prod h k (b.mul b), Av_prod h k c]
    --> ⊢ (Av w fun x => Av v fun y => f (x, y) * f (x, y)) ≤ … + Av w fun x => Av v fun y => G (x, y)
    exact (h.hi (B (b.mul b))).le ((h.hi ((B b).mul (B b))).add (h.hi (B c))) fun x => by rw [← mul_add]; /-> x : α  ⊢ (w x * Av v fun y => f (x, y) * f (x, y)) ≤ w x * (((Av v fun y => f (x, y)) * Av v fun y => f (x, y)) + Av v fun y => G (x, y)) -/ exact mul_le_mul_of_nonneg_left (p x) (h.p x)
lemma poi_prod (h : Wt w) (k : Wt v) {f G H : α × β → ℝ} (b : Bdm f) (c : Bdm G) (d : Bdm H) (p : ∀ x, Poi v (fun y => f (x,y)) fun y => G (x,y)) (q : ∀ y, Poi w (fun x => f (x,y)) fun x => H (x,y)) :
    Poi (wp w v) f fun p => H p + G p := by
  obtain ⟨A, a1, a2, a3, a4⟩ := poi_half h k b c p
  --> A : α → ℝ;  a1 : Bdm A;  a2 : Av w A = Av (wp w v) f
  --> a3 : (Av (wp w v) fun p => f p * A p.1) = Av w fun x => A x * A x
  --> a4 : (Av (wp w v) fun p => f p * f p) ≤ (Av w fun x => A x * A x) + Av (wp w v) G
  obtain ⟨B, b1, b2, b3, b4⟩ := poi_half k h (b.comp _ measurable_swap) (d.comp _ measurable_swap) q
  --> B : β → ℝ;  b1 : Bdm B;  b2 : Av v B = Av (wp v w) fun x => f x.swap
  --> b3 : (Av (wp v w) fun p => f p.swap * B p.1) = Av v fun x => B x * B x
  --> b4 : (Av (wp v w) fun p => f p.swap * f p.swap) ≤ (Av v fun x => B x * B x) + Av (wp v w) fun x => H x.swap
  rw [Av_swap] at b2
  --> b2 : Av v B = Av (wp w v) f
  replace b3 := (Av_swap (w := w) (v := v) fun p => f p * B p.2).symm.trans b3
  --> b3 : (Av (wp w v) fun p => f p * B p.2) = Av v fun x => B x * B x
  rw [Av_swap H, Av_swap fun p => f p * f p] at b4
  --> b4 : (Av (wp w v) fun p => f p * f p) ≤ (Av v fun x => B x * B x) + Av (wp w v) H
  have W := h.prod k
  --> W : Wt (wp w v)
  have e := (W.hi (d.add c)).uq ((W.hi d).add (W.hi c)) fun _ => mul_add _ _ _
  --> e : (Av (wp w v) fun x => H x + G x) = Av (wp w v) H + Av (wp w v) G
  obtain ⟨m, hm⟩ : ∃ m, Av (wp w v) f = m := ⟨_, rfl⟩
  have l := ((((W.hi (b.mul (a1.comp _ measurable_fst))).add (W.hi (b.mul (b1.comp _ measurable_snd)))).add ((((h.hi a1).pm k.i).add (h.i.pm (k.hi b1))).mul m)).mul 2).le
    ((((((W.hi (b.mul b)).add ((W.hi b).mul (2*m))).add ((h.hi (a1.mul a1)).pm k.i)).add (h.i.pm (k.hi (b1.mul b1)))).add (((h.hi a1).pm (k.hi b1)).mul 2)).add (W.i.mul (m^2))) fun x => by
      --> x : α × β
      --> ⊢ 2 * (wp w v x * (f x * A x.1) + wp w v x * (f x * B x.2) + m * (w x.1 * A x.1 * v x.2 + w x.1 * (v x.2 * B x.2))) ≤ wp w v x * (f x * f x) + 2 * m * (wp w v x * f x) + w x.1 * (A x.1 * A x.1) * v x.2 + w x.1 * (v x.2 * (B x.2 * B x.2)) + 2 * (w x.1 * A x.1 * (v x.2 * B x.2)) + m ^ 2 * wp w v x
      have := mul_nonneg (W.p x) (sq_nonneg (f x - A x.1 - B x.2 + m))
      --> this : 0 ≤ wp w v x * (f x - A x.1 - B x.2 + m) ^ 2
      simp only [wp] at this ⊢; /-> this : 0 ≤ w x.1 * v x.2 * (f x - A x.1 - B x.2 + m) ^ 2  ⊢ 2 * (w x.1 * v x.2 * (f x * A x.1) + w x.1 * v x.2 * (f x * B x.2) + …) ≤ w x.1 * v x.2 * (f x * f x) + 2 * m * (w x.1 * v x.2 * f x) + w x.1 * (A x.1 * A x.1) * v x.2 + w x.1 * (v x.2 * (B x.2 * B x.2)) + … + m ^ 2 * (w x.1 * v x.2) -/ linear_combination this
  --> l : 2 * (((Av (wp w v) fun x => f x * A x.1) + Av (wp w v) fun x => f x * B x.2) + m * (Av w A * 1 + 1 * Av v B)) ≤ ((Av (wp w v) fun x => f x * f x) + 2 * m * Av (wp w v) f + (Av w fun x => A x * A x) * 1 + 1 * Av v fun x => B x * B x) + 2 * (Av w A * Av v B) + m ^ 2 * 1
  rw [a2, b2, a3, b3, hm] at l
  --> l : 2 * (((Av w fun x => A x * A x) + Av v fun x => B x * B x) + m * (m * 1 + 1 * m)) ≤ ((Av (wp w v) fun x => f x * f x) + 2 * m * m + (Av w fun x => A x * A x) * 1 + 1 * Av v fun x => B x * B x) + 2 * (m * m) + m ^ 2 * 1
  rw [Poi, e, hm]; /-> ⊢ (Av (wp w v) fun x => f x * f x) ≤ m * m + (Av (wp w v) H + Av (wp w v) G) -/ linear_combination l + a4 + b4
end
def w1 (s x : ℝ) : ℝ := exp (-s⁻¹ * x^2) / √(π*s)
lemma w1_wt {s : ℝ} (hs : 0 < s) : Wt (w1 s) := by
  unfold w1
  --> ⊢ Wt fun x => rexp (-s⁻¹ * x ^ 2) / √(π * s)
  refine ⟨fun x => by positivity, by fun_prop, (integrable_exp_neg_mul_sq (inv_pos.2 hs)).div_const _, ?_⟩
  --> ⊢ ∫ (x : ℝ), (fun x => rexp (-s⁻¹ * x ^ 2) / √(π * s)) x = 1
  rw [integral_div, integral_gaussian, div_inv_eq_mul, div_self (by positivity)]
lemma poi1 {s : ℝ} (hs : 0 < s) {f g : ℝ → ℝ} (d : ∀ x, HasDerivAt f (g x) x) (a : Bdm f) (b : Bdm g) : Poi (w1 s) f fun x => s/2 * (g x * g x) := by
  have W := w1_wt hs
  --> W : Wt (w1 s)
  have I := (((W.hi ((Bdm.const (s/2)).mul (b.mul b))).sub (W.hi (a.mul a))).add ((W.hi a).mul (2 * f 0))).sub (W.i.mul (f 0^2))
  --> I : HI volume (fun x => w1 s x * (s / 2 * (g x * g x)) - w1 s x * (f x * f x) + 2 * f 0 * (w1 s x * f x) - f 0 ^ 2 * w1 s x) (((Av (w1 s) fun x => s / 2 * (g x * g x)) - Av (w1 s) fun x => f x * f x) + 2 * f 0 * Av (w1 s) f - f 0 ^ 2 * 1)
  replace I := I.cg (g := fun x => w1 s x * (s/2 * g x^2 - (f x - f 0)^2)) (fun x => by ring) rfl
  --> I : HI volume (fun x => w1 s x * (s / 2 * g x ^ 2 - (f x - f 0) ^ 2)) …
  have dw : ∀ x, HasDerivAt (w1 s) (-2*x/s * w1 s x) x := fun x => ((((hasDerivAt_pow 2 x).const_mul (-s⁻¹)).exp).div_const _).congr_deriv (by simp only [w1]; norm_num; /-> x : ℝ  ⊢ -(rexp (-(s⁻¹ * x ^ 2)) * (s⁻¹ * (2 * x))) / √(π * s) = -(2 * x) / s * (rexp (-(s⁻¹ * x ^ 2)) / √(π * s)) -/ ring)
  have ct : Continuous fun x => s/2 * ((f x - f 0) * (f x - f 0) * w1 s x / x) := by
    have cf : Continuous f := continuous_iff_continuousAt.2 fun x => (d x).continuousAt
    have cw : Continuous (w1 s) := continuous_iff_continuousAt.2 fun x => (dw x).continuousAt
    have cd : Continuous (dslope f 0) := continuousOn_univ.1 ((continuousOn_dslope Filter.univ_mem).2 ⟨cf.continuousOn, (d 0).differentiableAt⟩)
    refine Continuous.congr (f := fun x => s/2 * ((f x - f 0) * dslope f 0 x * w1 s x)) (by fun_prop) fun x => ?_
    --> x : ℝ
    --> ⊢ s / 2 * ((f x - f 0) * dslope f 0 x * w1 s x) = s / 2 * ((f x - f 0) * (f x - f 0) * w1 s x / x)
    by_cases h : x = 0
    --> h : x = 0
    · simp [h]
    --> h : ¬x = 0
    · simp only [dslope_of_ne _ h, slope_def_field]; /-> ⊢ s / 2 * ((f x - f 0) * ((f x - f 0) / (x - 0)) * w1 s x) = s / 2 * ((f x - f 0) * (f x - f 0) * w1 s x / x) -/ ring
  have k := fun (p q : ℝ) (l : p ≤ q) (n : ∀ x ∈ Set.Ioo p q, x ≠ 0) => intervalIntegral.sub_le_integral_of_hasDeriv_right_of_le l ct.continuousOn
    (g' := fun x => w1 s x * (s/2 * g x^2 - (f x - f 0)^2) - w1 s x * (s/2 * (g x - (f x - f 0)/x)^2))
    (fun x hx => (((((((d x).sub_const (f 0)).fun_mul ((d x).sub_const (f 0))).fun_mul (dw x)).fun_div (hasDerivAt_id' x) (n x hx)).const_mul (s/2)).congr_deriv (by have := n x hx; field_simp; ring)).hasDerivWithinAt)
    I.1.integrableOn fun x _ => sub_le_self _ (mul_nonneg (W.p x) (by positivity))
  --> k : ∀ (p q : ℝ), p ≤ q → (∀ x ∈ Set.Ioo p q, x ≠ 0) → s / 2 * ((f q - f 0) * (f q - f 0) * w1 s q / q) - s / 2 * ((f p - f 0) * (f p - f 0) * w1 s p / p) ≤ ∫ (y : ℝ) in p..q, w1 s y * (s / 2 * g y ^ 2 - (f y - f 0) ^ 2)
  have z := ge_of_tendsto (b := (0:ℝ)) (intervalIntegral_tendsto_integral I.1 Filter.tendsto_neg_atTop_atBot Filter.tendsto_id) (by
    --> ⊢ ∀ᶠ (c : ℝ) in Filter.atTop, 0 ≤ ∫ (x : ℝ) in -c..id c, w1 s x * (s / 2 * g x ^ 2 - (f x - f 0) ^ 2)
    filter_upwards [Filter.eventually_ge_atTop 0] with R r
    --> R : ℝ;  r : 0 ≤ R  ⊢ 0 ≤ ∫ (x : ℝ) in -R..id R, w1 s x * (s / 2 * g x ^ 2 - (f x - f 0) ^ 2)
    have k1 := k (-R) 0 (by linarith) fun x h => h.2.ne
    --> k1 : s / 2 * ((f 0 - f 0) * (f 0 - f 0) * w1 s 0 / 0) - s / 2 * ((f (-R) - f 0) * (f (-R) - f 0) * w1 s (-R) / -R) ≤ ∫ (y : ℝ) in -R..0, w1 s y * (s / 2 * g y ^ 2 - (f y - f 0) ^ 2)
    have k2 := k 0 R r fun x h => h.1.ne'
    --> k2 : s / 2 * ((f R - f 0) * (f R - f 0) * w1 s R / R) - s / 2 * ((f 0 - f 0) * (f 0 - f 0) * w1 s 0 / 0) ≤ ∫ (y : ℝ) in 0..R, w1 s y * (s / 2 * g y ^ 2 - (f y - f 0) ^ 2)
    rw [← intervalIntegral.integral_add_adjacent_intervals (b := 0) I.1.intervalIntegrable I.1.intervalIntegrable]
    --> ⊢ 0 ≤ (∫ (x : ℝ) in -R..0, …) + ∫ (x : ℝ) in 0..id R, w1 s x * (s / 2 * g x ^ 2 - (f x - f 0) ^ 2)
    have p := fun x => mul_nonneg (half_pos hs).le (div_nonneg (mul_nonneg (mul_self_nonneg (f x - f 0)) (W.p x)) r)
    --> p : ∀ (x : ℝ), 0 ≤ s / 2 * ((f x - f 0) * (f x - f 0) * w1 s x / R)
    simp only [div_zero, div_neg, id] at k1 k2 ⊢
    --> k1 : s / 2 * 0 - s / 2 * -(… / R) ≤ …;  k2 : … - s / 2 * 0 ≤ …  ⊢ 0 ≤ … + ∫ (x : ℝ) in 0..R, …
    linear_combination k1 + k2 + p R + p (-R))
  --> z : 0 ≤ ∫ (x : ℝ), w1 s x * (s / 2 * g x ^ 2 - (f x - f 0) ^ 2) ∂volume
  rw [I.2] at z
  --> z : 0 ≤ ((Av (w1 s) fun x => s / 2 * (g x * g x)) - Av (w1 s) fun x => f x * f x) + 2 * f 0 * Av (w1 s) f - f 0 ^ 2 * 1
  rw [Poi]; /-> ⊢ (Av (w1 s) fun x => f x * f x) ≤ Av (w1 s) f * Av (w1 s) f + Av (w1 s) fun x => s / 2 * (g x * g x) -/ linear_combination z + sq_nonneg (Av (w1 s) f - f 0)
lemma poin (g : Ga) (hm : 0 < g.m) (f : F1) : ∃ v, HI volume (fun x => g.s * g.f x * (1/2 * ∑ k, Dk k f.f x * Dk k f.f x)) v ∧ ip g.F (f*f) ≤ ip g.F f ^ 2 / g.m + v := by
  have W := w1_wt g.hs
  --> W : Wt (w1 g.s)
  let T : ℝ × ℝ × ℝ → Space := fun p => g.z + p.1 • EuclideanSpace.single 0 1 + p.2.1 • EuclideanSpace.single 1 1 + p.2.2 • EuclideanSpace.single 2 1
  have mT : Measurable T := Continuous.measurable (by fun_prop)
  have B : ∀ {h}, Env h → Bdm fun p => h (T p) := fun e => Bdm.comp ⟨e.1.measurable, e.bdd⟩ T mT
  have b := B f.env
  --> b : Bdm fun p => f.f (T p)
  have bd := fun k => B (f.denv k)
  --> bd : ∀ (k : Fin 3), Bdm fun p => Dk k f.f (T p)
  have bG := fun k => (Bdm.const (g.s/2)).mul ((bd k).mul (bd k))
  --> bG : ∀ (k : Fin 3), Bdm fun x => g.s / 2 * (Dk k f.f (T x) * Dk k f.f (T x))
  have D : ∀ k (c : ℝ → ℝ × ℝ × ℝ) (z : Space), Measurable c → (∀ x, T (c x) = z + x • EuclideanSpace.single k 1) → Poi (w1 g.s) (fun x => f.f (T (c x))) fun x => g.s/2 * (Dk k f.f (T (c x)) * Dk k f.f (T (c x))) := fun k c z m e => by
    --> k : Fin 3;  c : ℝ → ℝ × ℝ × ℝ;  z : Space;  m : Measurable c
    --> e : ∀ (x : ℝ), T (c x) = z + x • EuclideanSpace.single k 1
    --> ⊢ Poi (w1 g.s) (fun x => f.f (T (c x))) fun x => g.s / 2 * (Dk k f.f (T (c x)) * Dk k f.f (T (c x)))
    refine poi1 g.hs (fun x => ?_) (b.comp c m) ((bd k).comp c m)
    --> x : ℝ  ⊢ HasDerivAt (fun x => f.f (T (c x))) (Dk k f.f (T (c x))) x
    simp only [e]
    --> ⊢ HasDerivAt (fun x => f.f (z + x • EuclideanSpace.single k 1)) (Dk k f.f (z + x • EuclideanSpace.single k 1)) x
    exact (f.good.1 _).hasFDerivAt.comp_hasDerivAt x ((((hasDerivAt_id' x).smul_const _).const_add z).congr_deriv (one_smul _ _))
  have P := poi_prod W (W.prod W) b ((bG 1).add (bG 2)) (bG 0) (fun x => poi_prod W W (b.comp (fun y => (x,y)) (by fun_prop)) ((bG 2).comp (fun y => (x,y)) (by fun_prop)) ((bG 1).comp (fun y => (x,y)) (by fun_prop))
    (fun y => D 2 (fun z => (x,y,z)) (T (x,y,0)) (by fun_prop) fun _ => by simp only [T]; /-> x y x✝ : ℝ  ⊢ g.z + x • EuclideanSpace.single 0 1 + y • EuclideanSpace.single 1 1 + x✝ • EuclideanSpace.single 2 1 = g.z + x • EuclideanSpace.single 0 1 + y • EuclideanSpace.single 1 1 + 0 • EuclideanSpace.single 2 1 + x✝ • EuclideanSpace.single 2 1 -/ module)
    (fun z => D 1 (fun y => (x,y,z)) (T (x,0,z)) (by fun_prop) fun _ => by simp only [T]; /-> x z x✝ : ℝ  ⊢ g.z + x • EuclideanSpace.single 0 1 + x✝ • EuclideanSpace.single 1 1 + z • EuclideanSpace.single 2 1 = g.z + x • EuclideanSpace.single 0 1 + 0 • EuclideanSpace.single 1 1 + z • EuclideanSpace.single 2 1 + x✝ • EuclideanSpace.single 1 1 -/ module))
    (fun y => D 0 (fun x => (x,y)) (T (0,y)) (by fun_prop) fun _ => by simp only [T]; /-> y : ℝ × ℝ;  x✝ : ℝ  ⊢ g.z + x✝ • EuclideanSpace.single 0 1 + y.1 • EuclideanSpace.single 1 1 + y.2 • EuclideanSpace.single 2 1 = g.z + 0 • EuclideanSpace.single 0 1 + y.1 • EuclideanSpace.single 1 1 + y.2 • EuclideanSpace.single 2 1 + x✝ • EuclideanSpace.single 0 1 -/ module)
  --> P : Poi (wp (w1 g.s) (wp (w1 g.s) (w1 g.s))) (fun p => f.f (T p)) fun p => g.s / 2 * (Dk 0 f.f (T p) * Dk 0 f.f (T p)) + (g.s / 2 * (Dk 1 f.f (T p) * Dk 1 f.f (T p)) + g.s / 2 * (Dk 2 f.f (T p) * Dk 2 f.f (T p)))
  have mp : MeasurePreserving (fun x : Space => (x 0 - g.z 0, x 1 - g.z 1, x 2 - g.z 2)) volume volume :=
    (((MeasurePreserving.id volume).prod (volume_preserving_finTwoArrow ℝ)).comp (volume_preserving_piFinSuccAbove (fun _ : Fin 3 => ℝ) 0)).comp ((PiLp.volume_preserving_ofLp (Fin 3)).comp (measurePreserving_sub_right volume g.z))
  have tr : ∀ h : Space → ℝ, Bdm (fun p => h (T p)) → HI volume (fun x => g.f x * h x) (g.m * Av (wp (w1 g.s) (wp (w1 g.s) (w1 g.s))) fun p => h (T p)) := fun h b => by
    --> h : Space → ℝ;  b : Bdm fun p => h (T p)
    --> ⊢ HI volume (fun x => g.f x * h x) (g.m * Av (wp (w1 g.s) (wp (w1 g.s) (w1 g.s))) fun p => h (T p))
    refine ((((W.prod (W.prod W)).hi b).comp mp).mul g.m).cg (fun x => ?_) rfl
    --> x : Space
    --> ⊢ g.m * (wp (w1 g.s) (wp (w1 g.s) (w1 g.s)) (x.ofLp 0 - g.z.ofLp 0, x.ofLp 1 - g.z.ofLp 1, x.ofLp 2 - g.z.ofLp 2) * h (T (x.ofLp 0 - g.z.ofLp 0, x.ofLp 1 - g.z.ofLp 1, x.ofLp 2 - g.z.ofLp 2))) = g.f x * h x
    have : T (x 0 - g.z 0, x 1 - g.z 1, x 2 - g.z 2) = x := by ext k; /-> k : Fin 3  ⊢ (T (x.ofLp 0 - g.z.ofLp 0, x.ofLp 1 - g.z.ofLp 1, x.ofLp 2 - g.z.ofLp 2)).ofLp k = x.ofLp k -/ fin_cases k <;> simp [T]
    simp only [this, ← mul_assoc g.m _ (h x), Ga.f]; congr 2
    --> ⊢ … = NN g.s (d2 x g.z)
    simp only [wp, w1, NN, d2, div_mul_div_comm, ← exp_add]
    --> ⊢ rexp (-g.s⁻¹ * (x.ofLp 0 - g.z.ofLp 0) ^ 2 + (-g.s⁻¹ * (x.ofLp 1 - g.z.ofLp 1) ^ 2 + -g.s⁻¹ * (x.ofLp 2 - g.z.ofLp 2) ^ 2)) / (√(π * g.s) * (√(π * g.s) * √(π * g.s))) = rexp (-((x.ofLp 0 - g.z.ofLp 0) ^ 2 + (x.ofLp 1 - g.z.ofLp 1) ^ 2 + (x.ofLp 2 - g.z.ofLp 2) ^ 2) / g.s) / (π * g.s * √(π * g.s))
    rw [← mul_assoc (√_), mul_self_sqrt (mul_pos pi_pos g.hs).le]; congr 2; /-> ⊢ … + … = … / g.s -/ ring
  refine ⟨_, (tr (fun x => g.s/2 * (Dk 0 f.f x * Dk 0 f.f x) + (g.s/2 * (Dk 1 f.f x * Dk 1 f.f x) + g.s/2 * (Dk 2 f.f x * Dk 2 f.f x))) ((bG 0).add ((bG 1).add (bG 2)))).cg (fun x => by rw [Fin.sum_univ_three]; ring) rfl, ?_⟩
  --> ⊢ (ip g.F) (f * f) ≤ (ip g.F) f ^ 2 / g.m + g.m * Av (wp (w1 g.s) (wp (w1 g.s) (w1 g.s))) fun p => g.s / 2 * (Dk 0 f.f (T p) * Dk 0 f.f (T p)) + (g.s / 2 * (Dk 1 f.f (T p) * Dk 1 f.f (T p)) + g.s / 2 * (Dk 2 f.f (T p) * Dk 2 f.f (T p)))
  rw [(ip_hi g.F f).uq (tr _ b) fun _ => rfl, (ip_hi g.F (f*f)).uq (tr (fun x => f.f x * f.f x) (b.mul b)) fun _ => rfl]
  --> ⊢ (g.m * Av … fun p => f.f (T p) * f.f (T p)) ≤ (g.m * Av (wp (w1 g.s) (wp (w1 g.s) (w1 g.s))) fun p => f.f (T p)) ^ 2 / g.m + g.m * Av (wp (w1 g.s) (wp (w1 g.s) (w1 g.s))) …
  refine (mul_le_mul_of_nonneg_left P hm.le).trans_eq ?_
  --> ⊢ g.m * (((Av … fun p => f.f (T p)) * …) + …) = (g.m * Av (wp (w1 g.s) (wp (w1 g.s) (w1 g.s))) fun p => f.f (T p)) ^ 2 / g.m + g.m * Av (wp (w1 g.s) (wp (w1 g.s) (w1 g.s))) fun p => g.s / 2 * (Dk 0 f.f (T p) * Dk 0 f.f (T p)) + (g.s / 2 * (Dk 1 f.f (T p) * Dk 1 f.f (T p)) + g.s / 2 * (Dk 2 f.f (T p) * Dk 2 f.f (T p)))
  rw [mul_add]; congr 1; /-> ⊢ g.m * ((Av (wp (w1 g.s) (wp (w1 g.s) (w1 g.s))) fun p => f.f (T p)) * Av (wp (w1 g.s) (wp (w1 g.s) (w1 g.s))) fun p => f.f (T p)) = (g.m * Av (wp (w1 g.s) (wp (w1 g.s) (w1 g.s))) fun p => f.f (T p)) ^ 2 / g.m -/ field_simp
lemma frame {n : ℕ} {F : ℕ → Ga} {V : F1} {kap δ : ℝ} (hm : ∀ k < n, 0 < (F k).m) (h1 : ∀ x, V.f x ≤ kap + ∑ k ∈ range n, (F k).f x) (h2 : ∀ x, ∑ k ∈ range n, (F k).s * (F k).f x ≤ δ) (f : F1) :
    ip V (f*f) ≤ kap * ip f f + δ * Kin f f + ∑ k ∈ range n, ip (F k).F f ^ 2 / (F k).m := by
  choose! v a b using fun k (h : k ∈ range n) => poin (F k) (hm k (mem_range.1 h)) f
  --> v : ℕ → ℝ
  --> a : ∀ k ∈ range n, HI volume (fun x => (F k).s * (F k).f x * (1 / 2 * ∑ k, Dk k f.f x * Dk k f.f x)) (v k)
  --> b : ∀ k ∈ range n, (ip (F k).F) (f * f) ≤ (ip (F k).F) f ^ 2 / (F k).m + v k
  have l1 := (HI.sum _ a).le ((Kin_hi f f).mul δ) fun x => by
    --> x : Space
    --> ⊢ ∑ i ∈ range n, (F i).s * (F i).f x * (1 / 2 * ∑ k, Dk k f.f x * Dk k f.f x) ≤ δ * (1 / 2 * ∑ k, Dk k f.f x * Dk k f.f x)
    rw [← sum_mul]; /-> ⊢ (∑ i ∈ range n, (F i).s * (F i).f x) * … ≤ … -/ exact mul_le_mul_of_nonneg_right (h2 x) (mul_nonneg (by norm_num) (sum_nonneg fun _ _ => mul_self_nonneg _))
  --> l1 : ∑ i ∈ range n, v i ≤ δ * (Kin f) f
  have l2 := (ip_hi V (f*f)).le (((ip_hi f f).mul kap).add (HI.sum (range n) fun k _ => ip_hi (F k).F (f*f))) fun x => by
    --> x : Space  ⊢ V.f x * (f * f).f x ≤ kap * (f.f x * f.f x) + ∑ i ∈ range n, (F i).F.f x * (f * f).f x
    rw [← sum_mul, F1.mul_f, ← add_mul]; /-> ⊢ V.f x * (f.f x * f.f x) ≤ (kap + ∑ i ∈ range n, (F i).F.f x) * (f.f x * f.f x) -/ exact mul_le_mul_of_nonneg_right (h1 x) (mul_self_nonneg _)
  --> l2 : (ip V) (f * f) ≤ kap * (ip f) f + ∑ i ∈ range n, (ip (F i).F) (f * f)
  have l3 := sum_le_sum b
  --> l3 : ∑ i ∈ range n, (ip (F i).F) (f * f) ≤ ∑ i ∈ range n, ((ip (F i).F) f ^ 2 / (F i).m + v i)
  rw [sum_add_distrib] at l3; /-> l3 : ∑ i ∈ range n, (ip (F i).F) (f * f) ≤ ∑ x ∈ range n, (ip (F x).F) f ^ 2 / (F x).m + ∑ x ∈ range n, v x -/ linarith
lemma proj {X : Type} [AddCommGroup X] [Module ℝ X] (B : X →ₗ[ℝ] X →ₗ[ℝ] ℝ) (c : ∀ a b, B a b = B b a) (p : ∀ a, 0 ≤ B a a) (g : ℕ → X) (n : ℕ) (f : X) :
    ∃ (b : ℕ → ℝ) (e : X), f = ∑ i ∈ range n, b i • g i + e ∧ ∀ i < n, B (g i) e = 0 := by
  induction n generalizing f with
  --> ⊢ ∃ b e, f = ∑ i ∈ range 0, b i • g i + e ∧ ∀ i < 0, (B (g i)) e = 0
  | zero => exact ⟨0, f, by simp, by simp⟩
  | succ n ih =>
    --> ih : ∀ (f : X), ∃ b e, f = ∑ i ∈ range n, b i • g i + e ∧ ∀ i < n, (B (g i)) e = 0
    --> ⊢ ∃ b e, f = ∑ i ∈ range (n + 1), b i • g i + e ∧ ∀ i < n + 1, (B (g i)) e = 0
    obtain ⟨b, e, h, o⟩ := ih f
    --> b : ℕ → ℝ;  e : X;  h : f = ∑ i ∈ range n, b i • g i + e;  o : ∀ i < n, (B (g i)) e = 0
    obtain ⟨b', u, h', o'⟩ := ih (g n)
    --> b' : ℕ → ℝ;  u : X;  h' : g n = ∑ i ∈ range n, b' i • g i + u;  o' : ∀ i < n, (B (g i)) u = 0
    obtain ⟨t, ht⟩ : ∃ t, B u e = t * B u u := by
      by_cases z : B u u = 0
      --> z : (B u) u = 0
      · refine ⟨0, ?_⟩
        --> ⊢ (B u) e = 0 * (B u) u
        have := discrim_le_zero (a := 0) (b := 2 * B u e) (c := B e e) fun x => by
          --> x : ℝ  ⊢ 0 ≤ 0 * (x * x) + 2 * (B u) e * x + (B e) e
          have := p (x • u + e)
          --> this : 0 ≤ (B (x • u + e)) (x • u + e)
          simp only [map_add, map_smul, LinearMap.add_apply, LinearMap.smul_apply, smul_eq_mul, z, c e u] at this; /-> this : 0 ≤ x * (x * 0 + (B u) e) + (x * (B u) e + (B e) e) -/ linear_combination this
        --> this : discrim 0 (2 * (B u) e) ((B e) e) ≤ 0
        simpa [discrim] using this
      --> z : ¬(B u) u = 0
      · exact ⟨_, (div_mul_cancel₀ _ z).symm⟩
    have o2 : ∀ i < n, B (g i) (e - t • u) = 0 := fun i l => by simp [o i l, o' i l]
    refine ⟨fun i => if i < n then b i - t * b' i else t, e - t • u, ?_, fun i l => ?_⟩
    --> ⊢ f = ∑ i ∈ range (n + 1), (fun i => if i < n then b i - t * b' i else t) i • g i + (e - t • u)
    · rw [sum_range_succ, sum_congr rfl fun i l => by beta_reduce; rw [if_pos (mem_range.1 l)], h, h']
      --> ⊢ ∑ i ∈ range n, b i • g i + e = ∑ i ∈ range n, (b i - t * b' i) • g i + … n • (∑ i ∈ range n, b' i • g i + u) + (e - t • u)
      simp only [lt_irrefl, if_false, sub_smul, mul_smul, sum_sub_distrib, ← smul_sum]; /-> ⊢ ∑ i ∈ range n, b i • g i + e = ∑ x ∈ range n, b x • g x - t • ∑ x ∈ range n, b' x • g x + t • (∑ i ∈ range n, b' i • g i + u) + (e - t • u) -/ module
    --> i : ℕ;  l : i < n + 1  ⊢ (B (g i)) (e - t • u) = 0
    · rcases Nat.lt_succ_iff_lt_or_eq.1 l with l | rfl
      --> l : i < n
      · exact o2 i l
      --> ih : ∀ (f : X), ∃ b e, f = ∑ i ∈ range i, b i • g i + e ∧ ∀ i_1 < i, (B (g i_1)) e = 0
      --> h : f = ∑ i ∈ range i, b i • g i + e;  o : ∀ i_1 < i, (B (g i_1)) e = 0
      --> h' : g i = ∑ i ∈ range i, b' i • g i + u;  o' : ∀ i_1 < i, (B (g i_1)) u = 0
      --> o2 : ∀ i_1 < i, (B (g i_1)) (e - t • u) = 0;  l : i < i + 1
      · rw [h', LinearMap.map_add₂, LinearMap.map_sum₂, sum_eq_zero fun k l => by rw [LinearMap.map_smul₂, o2 k (mem_range.1 l), smul_zero]]
        --> ⊢ 0 + (B u) (e - t • u) = 0
        simp [ht]
end Q
end

-- ===== part F =====
noncomputable section
open MeasureTheory Real Finset
namespace Q
def bl (k m : ℕ) (p q : ℕ → ℝ) (A : ℕ → ℕ → ℝ) : ℝ := ∑ a ∈ range k, p a * ∑ b ∈ range m, q b * A a b
def emb (o k o' k' : ℕ) (A : ℕ → ℕ → ℝ) (x y : ℕ) : ℝ := if o ≤ x ∧ x < o+k ∧ o' ≤ y ∧ y < o'+k' then A (x-o) (y-o') else 0
def Blk (N : ℕ) (v : ℕ → ℝ) (o k : ℕ) (y : ℕ → ℝ) : Prop := o+k ≤ N ∧ ∀ i < k, v (o+i) = y i
theorem Blk.sum {N v o k y} (h : Blk N v o k y) (f : ℕ → ℝ) : ∑ x ∈ range N, v x * (if o ≤ x ∧ x < o+k then f (x-o) else 0) = ∑ i ∈ range k, y i * f i := by
  obtain ⟨r, rfl⟩ := Nat.exists_eq_add_of_le h.1
  --> r : ℕ;  h : Blk (o + k + r) v o k y
  --> ⊢ (∑ x ∈ range (o + k + r), v x * if o ≤ x ∧ x < o + k then f (x - o) else 0) = ∑ i ∈ range k, y i * f i
  rw [sum_range_add, sum_range_add, sum_eq_zero (s := range o), sum_eq_zero (s := range r), zero_add, add_zero]
  --> ⊢ (∑ x ∈ range k, v (o + x) * if o ≤ o + x ∧ o + x < o + k then f (o + x - o) else 0) = ∑ i ∈ range k, y i * f i
  · exact sum_cg fun i hi => by rw [if_pos (by omega), h.2 i hi, Nat.add_sub_cancel_left]
  --> ⊢ ∀ x ∈ range r, (v (o + k + x) * if o ≤ o + k + x ∧ o + k + x < o + k then f (o + k + x - o) else 0) = 0
  · intro x hx; /-> x : ℕ;  hx : x ∈ range r -/ rw [if_neg (by omega), mul_zero]
  --> ⊢ ∀ x ∈ range o, (v x * if o ≤ x ∧ x < o + k then f (x - o) else 0) = 0
  · intro x hx; /-> x : ℕ;  hx : x ∈ range o -/ rw [if_neg (by have := mem_range.1 hx; omega), mul_zero]
theorem Blk.tr {N v o k y o' k' y'} (h : Blk N v o k y) (h' : Blk N v o' k' y') (A) : tr2 N v v (emb o k o' k' A) = bl k k' y y' A := by
  rw [bl, ← h.sum]
  --> ⊢ tr2 N v v (emb o k o' k' A) = ∑ x ∈ range N, v x * if o ≤ x ∧ x < o + k then ∑ b ∈ range k', y' b * A (x - o) b else 0
  refine sum_cg fun x _ => ?_
  --> x : ℕ;  x✝ : x < N  ⊢ v x * ∑ b ∈ range N, v b * emb o k o' k' A x b = …
  congr 1
  --> ⊢ ∑ b ∈ range N, v b * emb o k o' k' A x b = if o ≤ x ∧ x < o + k then ∑ b ∈ range k', y' b * A (x - o) b else 0
  split_ifs with c
  --> c : o ≤ x ∧ x < o + k
  --> ⊢ ∑ b ∈ range N, v b * emb o k o' k' A x b = ∑ b ∈ range k', y' b * A (x - o) b
  · rw [← h'.sum]; /-> ⊢ … = ∑ x_1 ∈ range N, v x_1 * if o' ≤ x_1 ∧ x_1 < o' + k' then A (x - o) (x_1 - o') else 0 -/ simp only [emb, c, true_and]
  --> c : ¬(o ≤ x ∧ x < o + k)  ⊢ ∑ b ∈ range N, v b * emb o k o' k' A x b = 0
  · exact sum_eq_zero fun y _ => by rw [emb, if_neg (by omega), mul_zero]
theorem Blk.all (N v) : Blk N v 0 N v := ⟨by omega, by simp⟩
theorem tr_add (n p q) (A B : ℕ → ℕ → ℝ) : (tr2 n p q fun a b => A a b + B a b) = tr2 n p q A + tr2 n p q B := by
  simp only [tr2, mul_add, sum_add_distrib]
theorem tr_sub (n p q) (A B : ℕ → ℕ → ℝ) : (tr2 n p q fun a b => A a b - B a b) = tr2 n p q A - tr2 n p q B := by
  simp only [tr2, mul_sub, sum_sub_distrib]
theorem tr_R2 (n p q A) : tr2 n p q A = R2 n fun a b => A a b * (p a * q b) := by
  simp only [tr2, mul_sum]; /-> ⊢ ∑ x ∈ range n, ∑ i ∈ range n, p x * (q i * A x i) = R2 n fun a b => A a b * (p a * q b) -/ exact sum_cg fun _ _ => sum_cg fun _ _ => by ring
theorem tr_mul (n p q) (c : ℝ) (A : ℕ → ℕ → ℝ) : (tr2 n p q fun a b => c * A a b) = c * tr2 n p q A := by
  simp only [tr2, mul_sum]; exact sum_cg fun _ _ => sum_cg fun _ _ => by ring
theorem tr_sum (n m p q) (A : ℕ → ℕ → ℕ → ℝ) : (tr2 n p q fun a b => ∑ k ∈ range m, A k a b) = ∑ k ∈ range m, tr2 n p q (A k) := by
  simp only [tr2, mul_sum]; rw [sum_comm (s := range m)]; /-> ⊢ ∑ x ∈ range n, ∑ x_1 ∈ range n, ∑ i ∈ range m, p x * (q x_1 * A i x x_1) = ∑ y ∈ range n, ∑ x ∈ range m, ∑ i ∈ range n, p y * (q i * A x y i) -/ exact sum_cg fun _ _ => sum_comm
theorem tr_cg {n : ℕ} {p q p' q' : ℕ → ℝ} {A B : ℕ → ℕ → ℝ} (h : ∀ a < n, p a = p' a) (k : ∀ a < n, q a = q' a) (l : ∀ a < n, ∀ b < n, A a b = B a b) : tr2 n p q A = tr2 n p' q' B :=
  sum_cg fun a ha => by rw [h a ha]; congr 1; /-> ⊢ ∑ b ∈ range n, q b * A a b = ∑ b ∈ range n, q' b * B a b -/ exact sum_cg fun b hb => by rw [k b hb, l a ha b hb]
theorem PSD.tr {n A} (h : PSD n A) (v) : 0 ≤ tr2 n v v A := by rw [tr_R2]; exact h.qf v
theorem sum_as (n m : ℕ) (v w : ℕ → ℝ) (E : ℕ → ℕ → ℝ) : ∑ x ∈ range n, v x * ∑ l ∈ range m, E x l * w l = ∑ l ∈ range m, (∑ x ∈ range n, v x * E x l) * w l := by
  simp only [mul_sum, sum_mul, mul_assoc]; exact sum_comm
theorem sum_sw (n m : ℕ) (v w : ℕ → ℝ) (E : ℕ → ℕ → ℝ) : ∑ x ∈ range n, v x * ∑ l ∈ range m, w l * E x l = ∑ l ∈ range m, w l * ∑ x ∈ range n, v x * E x l := by
  simp only [mul_sum]; rw [sum_comm]; exact sum_cg fun _ _ => sum_cg fun _ _ => by ring
theorem tr_tr (N L v A) (E : ℕ → ℕ → ℝ) : (tr2 N v v fun x y => tr2 L (E x) (E y) A) = tr2 L (fun l => ∑ x ∈ range N, v x * E x l) (fun l => ∑ x ∈ range N, v x * E x l) A := by
  simp only [tr2, ← sum_as]
  --> ⊢ ∑ a ∈ range N, v a * ∑ b ∈ range N, v b * ∑ a_1 ∈ range L, E a a_1 * ∑ b_1 ∈ range L, E b b_1 * A a_1 b_1 = ∑ x ∈ range N, v x * ∑ l ∈ range L, E x l * ∑ x ∈ range N, v x * ∑ l_1 ∈ range L, E x l_1 * A l l_1
  exact sum_cg fun x _ => by rw [sum_sw]

section
variable {V W : Type} [AddCommGroup V] [Module ℝ V] [AddCommGroup W] [Module ℝ W]
def AP (N1 n S : ℕ) (c : ℕ → ℝ) (κ : ℕ → ℕ → ℝ) (x : ℕ) (f : ℕ → V) : V := if x < N1 then f x else if x < N1+n then f (x+S*n) - ∑ s ∈ range S, c s • f (x+s*n) else ∑ b ∈ range (S*n), κ (x-(N1+n)) b • f (N1+b)
def XS (N3 n J : ℕ) (b : ℕ) (f : ℕ → V) : V := ∑ j ∈ range (if b < N3 then 1 else J), f (b+j*n)
theorem AP_ap (l : V →ₗ[ℝ] W) (N1 n S c κ x f) : l (AP N1 n S c κ x f) = AP N1 n S c κ x fun b => l (f b) := by
  unfold AP; /-> ⊢ l (if x < N1 then f x else if x < N1 + n then f (x + S * n) - ∑ s ∈ range S, c s • f (x + s * n) else ∑ b ∈ range (S * n), κ (x - (N1 + n)) b • f (N1 + b)) = if x < N1 then (fun b => l (f b)) x else if x < N1 + n then (fun b => l (f b)) (x + S * n) - ∑ s ∈ range S, c s • (fun b => l (f b)) (x + s * n) else ∑ b ∈ range (S * n), κ (x - (N1 + n)) b • (fun b => l (f b)) (N1 + b) -/ split_ifs <;> simp only [map_sub, map_sum, map_smul]
theorem XS_ap (l : V →ₗ[ℝ] W) (N3 n J x f) : l (XS N3 n J x f) = XS N3 n J x fun b => l (f b) := map_sum _ _ _
theorem AP_l (l : V →ₗ[ℝ] V →ₗ[ℝ] ℝ) (N1 n S c κ x f z) : l (AP N1 n S c κ x f) z = AP N1 n S c κ x fun b => l (f b) z := AP_ap (l.flip z) ..
theorem XS_l (l : V →ₗ[ℝ] V →ₗ[ℝ] ℝ) (N3 n J x f z) : l (XS N3 n J x f) z = XS N3 n J x fun b => l (f b) z := XS_ap (l.flip z) ..

theorem resol (B : V →ₗ[ℝ] V →ₗ[ℝ] ℝ) (bs : ∀ a b, B a b = B b a) (bp : ∀ a, 0 ≤ B a a) (j : F1 → V) (w : ℕ → V) (U : ℕ → F1) {n : ℕ} {k al : ℝ} {G Sg T d c RW RJ : ℕ → ℕ → ℝ}
    (jj : ∀ a b, B (j a) (j b) = Kin a b) (wj : ∀ x z, B (w x) (j z) = ip (U x) z) (ww : ∀ x y, G x y = B (w x) (w y)) (g : ℕ → F1) (ug : ∀ i < n, U i = g i)
    (hS : ∀ x i, Sg x i = ip (U x) (g i)) (hT : ∀ a b, T a b = Kin (g a) (g b)) (ha : 0 < al)
    (h1 : ∀ x y, RW x y = G x y + ∑ i ∈ range n, (d x i * G i y - c x i * Sg y i))
    (h2 : ∀ x y, RJ x y = Sg x y + ∑ i ∈ range n, (d x i * Sg i y - c x i * T i y))
    (η : F1) (o : ∀ i < n, Kin (g i) η + k * ip (g i) η = 0) (N : ℕ) (v : ℕ → ℝ) :
    2 * ∑ x ∈ range N, v x * (ip (U x) η + ∑ i ∈ range n, (d x i + k * c x i) * ip (g i) η) ≤ al * Kin η η + 1/al * tr2 N v v fun x y => RW x y + ∑ i ∈ range n, (d y i * RW x i - c y i * RJ x i) := by
  obtain ⟨r, hr⟩ : ∃ r : ℕ → V, ∀ x z, B (r x) z = B (w x) z + ∑ i ∈ range n, (d x i * B (w i) z - c x i * B (j (g i)) z) :=
    ⟨fun x => w x + ∑ i ∈ range n, (d x i • w i - c x i • j (g i)), fun x z => by rw [bs]; simp only [map_add, map_sum, map_sub, map_smul, smul_eq_mul]; /-> x : ℕ;  z : V  ⊢ (B z) (w x) + ∑ x_1 ∈ range n, (d x x_1 * (B z) (w x_1) - c x x_1 * (B z) (j (g x_1))) = (B (w x)) z + ∑ i ∈ range n, (d x i * (B (w i)) z - c x i * (B (j (g i))) z) -/ simp only [bs z]⟩
  have a1 : ∀ x y, RW x y = B (w y) (r x) := fun x y => by rw [bs, hr, h1]; /-> x y : ℕ  ⊢ G x y + ∑ i ∈ range n, (d x i * G i y - c x i * Sg y i) = (B (w x)) (w y) + ∑ i ∈ range n, (d x i * (B (w i)) (w y) - c x i * (B (j (g i))) (w y)) -/ simp only [ww, hS, bs (j _) (w _), wj]
  have a2 : ∀ x y, RJ x y = B (j (g y)) (r x) := fun x y => by rw [bs, hr, h2]; /-> x y : ℕ  ⊢ Sg x y + ∑ i ∈ range n, (d x i * Sg i y - c x i * T i y) = (B (w x)) (j (g y)) + ∑ i ∈ range n, (d x i * (B (w i)) (j (g y)) - c x i * (B (j (g i))) (j (g y))) -/ simp only [hS, wj, jj, hT]
  have a3 : ∀ x, ip (U x) η + ∑ i ∈ range n, (d x i + k * c x i) * ip (g i) η = B (j η) (r x) := fun x => by
    --> x : ℕ  ⊢ (ip (U x)) η + ∑ i ∈ range n, (d x i + k * c x i) * (ip (g i)) η = (B (j η)) (r x)
    rw [bs, hr, wj]; congr 1
    --> ⊢ … = ∑ i ∈ range n, (d x i * (B (w i)) (j η) - c x i * (B (j (g i))) (j η))
    exact sum_cg fun i hi => by rw [wj, jj, ug i hi]; /-> i : ℕ;  hi : i < n  ⊢ (d x i + k * c x i) * (ip (g i)) η = d x i * (ip (g i)) η - c x i * (Kin (g i)) η -/ linear_combination c x i * o i hi
  simp only [a1, a2, a3, ← hr]
  --> ⊢ 2 * ∑ x ∈ range N, v x * (B (j η)) (r x) ≤ al * (Kin η) η + 1 / al * tr2 N v v fun x y => (B (r y)) (r x)
  have a4 : (tr2 N v v fun x y => B (r y) (r x)) = B (∑ x ∈ range N, v x • r x) (∑ x ∈ range N, v x • r x) := by
    rw [bil_lc]; /-> ⊢ (tr2 N v v fun x y => (B (r y)) (r x)) = ∑ a ∈ range N, v a * ∑ b ∈ range N, v b * (B (r a)) (r b) -/ exact tr_cg (fun _ _ => rfl) (fun _ _ => rfl) fun _ _ _ _ => bs _ _
  have a5 : ∑ x ∈ range N, v x * B (j η) (r x) = B (j η) (∑ x ∈ range N, v x • r x) := by simp only [map_sum, map_smul, smul_eq_mul]
  rw [a4, a5, ← jj]
  --> ⊢ 2 * (B (j η)) (∑ x ∈ range N, v x • r x) ≤ al * (B (j η)) (j η) + 1 / al * (B (∑ x ∈ range N, v x • r x)) (∑ x ∈ range N, v x • r x)
  generalize ∑ x ∈ range N, v x • r x = z
  --> z : V  ⊢ 2 * (B (j η)) z ≤ al * (B (j η)) (j η) + 1 / al * (B z) z
  have := mul_nonneg ha.le (bp (j η - (1/al) • z))
  --> this : 0 ≤ al * (B (j η - (1 / al) • z)) (j η - (1 / al) • z)
  simp only [map_sub, map_smul, LinearMap.sub_apply, LinearMap.smul_apply, smul_eq_mul, bs z (j η)] at this
  --> this : 0 ≤ al * ((B (j η)) (j η) - 1 / al * (B (j η)) z - 1 / al * ((B (j η)) z - 1 / al * (B z) z))
  rw [← sub_nonneg]; refine this.trans_eq ?_; field_simp; /-> ⊢ al * (al * (B (j η)) (j η) - (B (j η)) z) - (al * (B (j η)) z - (B z) z) = al ^ 2 * (B (j η)) (j η) + (B z) z - al * (B (j η)) z * 2 -/ ring
end

def MM (L F n M : ℕ) (e kap al th : ℝ) (m : ℕ → ℝ) (T Sg O Γ hp La SL GG : ℕ → ℕ → ℝ) (x y : ℕ) : ℝ := emb (L+F) n (L+F) n (fun i j => e * T i j + kap * Sg i j - Sg (L+F+i) j) x y - 2 * emb (L+F+n) M (L+F) n (fun q j => Sg (L+F+n+q) j) x y - 2 * emb 0 L (L+F) n Sg x y + 2 * emb 0 L (L+F+n) M O x y + th * emb 0 L 0 L Γ x y + emb L F L F (fun k l => dl k l * m (L+k)) x y - emb (L+F+n) M (L+F+n) M hp x y + 2 * emb 0 (L+F+n+M) (L+F+n) M La x y - 2 * emb 0 (L+F+n+M) (L+F) n SL x y - 1/al * GG x y

theorem ob0 {L F n M : ℕ} {e kap al th : ℝ} {m : ℕ → ℝ} {T Sg O Γ hp La SL GG : ℕ → ℕ → ℝ} {U g φ ρ : ℕ → F1} {V : F1} (hn : n ≤ L) (he : 0 < e) (hk : 0 ≤ kap)
    (u1 : ∀ x < L+F, U x = g x) (u2 : ∀ i < n, U (L+F+i) = V * g i) (u3 : ∀ q, U (L+F+n+q) = (-1/2 : ℝ) • ρ q)
    (fr : ∀ f, ip V (f*f) ≤ kap * ip f f + (e-al) * Kin f f + ∑ k ∈ range F, ip (g (L+k)) f ^ 2 / m (L+k))
    (hS : ∀ x i, Sg x i = ip (U x) (g i)) (hT : ∀ a b, T a b = Kin (g a) (g b)) (hL : ∀ x i, SL x i = ∑ p ∈ range M, La x p * ip (φ p) (g i))
    (re : ∀ η, (∀ i < n, Kin (g i) η + kap/e * ip (g i) η = 0) → ∀ N v, 2 * ∑ x ∈ range N, v x * (ip (U x) η + ∑ p ∈ range M, La x p * ip (φ p) η) ≤ al * Kin η η + 1/al * tr2 N v v GG)
    (ps : PSD (L+F+n+M) (MM L F n M e kap al th m T Sg O Γ hp La SL GG)) (f : F1) (y : ℕ → ℝ) :
    tr2 M (fun p => ip (φ p) f) (fun p => ip (φ p) f) hp + 2 * ∑ l ∈ range L, y l * ip (g l - ∑ p ∈ range M, O l p • φ p) f ≤ e * Kin f f - ip V (f*f) + kap * ip f f + ∑ q ∈ range M, ip (φ q) f * ip (ρ q) f + th * tr2 L y y Γ := by
  obtain ⟨b, η, hf, o⟩ := proj (Kin + (kap/e) • ip) (fun a b => by
    --> a b : F1  ⊢ ((Kin + (kap / e) • ip) a) b = ((Kin + (kap / e) • ip) b) a
    show Kin a b + kap/e * ip a b = Kin b a + kap/e * ip b a
    rw [Kin_comm, ip_comm]) (fun a => add_nonneg (Kin_nn a) (mul_nonneg (div_nonneg hk he.le) (ip_nn a))) g n f
  --> b : ℕ → ℝ;  η : F1;  hf : f = ∑ i ∈ range n, b i • g i + η
  --> o : ∀ i < n, ((Kin + (kap / e) • ip) (g i)) η = 0
  replace o : ∀ i < n, Kin (g i) η + kap/e * ip (g i) η = 0 := o
  obtain ⟨a, ha⟩ : ∃ a : ℕ → ℝ, ∀ p, ip (φ p) f = a p := ⟨_, fun _ => rfl⟩
  obtain ⟨z, hz⟩ : ∃ z : ℕ → ℝ, ∀ k, z k = ip (g (L+k)) η / m (L+k) := ⟨_, fun _ => rfl⟩
  obtain ⟨v, vy, vz, vb, va⟩ : ∃ v, Blk (L+F+n+M) v 0 L y ∧ Blk (L+F+n+M) v L F z ∧ Blk (L+F+n+M) v (L+F) n b ∧ Blk (L+F+n+M) v (L+F+n) M a := by
    refine ⟨fun x => if x < L then y x else if x < L+F then z (x-L) else if x < L+F+n then b (x-(L+F)) else a (x-(L+F+n)), ?_, ?_, ?_, ?_⟩ <;> refine ⟨by omega, fun i hi => ?_⟩ <;> beta_reduce <;> split_ifs <;> first | omega | (congr 1; omega)
  have vv := Blk.all (L+F+n+M) v
  --> vv : Blk (L + F + n + M) v 0 (L + F + n + M) v
  have P := ps.tr v
  --> P : 0 ≤ tr2 (L + F + n + M) v v (MM L F n M e kap al th m T Sg O Γ hp La SL GG)
  unfold MM at P
  simp only [tr_add, tr_sub, tr_mul, vb.tr vb, va.tr vb, vy.tr vb, vy.tr va, vy.tr vy, vz.tr vz, va.tr va, vv.tr va, vv.tr vb] at P
  --> P : 0 ≤ (((bl n n b b fun i j => e * T i j + kap * Sg i j - Sg (L + F + i) j) - 2 * bl M n a b fun q j => Sg (L + F + n + q) j) - 2 * bl L n y b Sg + 2 * bl L M y a O + th * bl L L y y Γ + bl F F z z fun k l => dl k l * m (L + k)) - bl M M a a hp + 2 * bl (L + F + n + M) M v a La - 2 * bl (L + F + n + M) n v b SL - 1 / al * tr2 (L + F + n + M) v v GG
  have R := re η o (L+F+n+M) v
  --> R : 2 * ∑ x ∈ range (L + F + n + M), v x * ((ip (U x)) η + ∑ p ∈ range M, La x p * (ip (φ p)) η) ≤ al * (Kin η) η + 1 / al * tr2 (L + F + n + M) v v GG
  have lb : ∀ l : F1 →ₗ[ℝ] ℝ, ∑ i ∈ range n, b i * l (g i) = l (∑ i ∈ range n, b i • g i) := fun l => by simp only [map_sum, map_smul, smul_eq_mul]
  generalize ∑ i ∈ range n, b i • g i = w at hf lb
  --> w : F1;  hf : f = w + η;  lb : ∀ (l : F1 →ₗ[ℝ] ℝ), ∑ i ∈ range n, b i * l (g i) = l w
  have lb' : ∀ (B : F1 →ₗ[ℝ] F1 →ₗ[ℝ] ℝ) u, ∑ i ∈ range n, b i * B (g i) u = B w u := fun B u => lb (B.flip u)
  have lv : ∀ u, ∑ i ∈ range n, b i * ip (U (L+F+i)) u = ip V (w*u) := fun u => by
    --> u : F1  ⊢ ∑ i ∈ range n, b i * (ip (U (L + F + i))) u = (ip V) (w * u)
    rw [← ip_mul, mul_comm w, ip_mul, ← lb']; /-> ⊢ ∑ i ∈ range n, b i * (ip (U (L + F + i))) u = ∑ i ∈ range n, b i * (ip (g i)) (V * u) -/ exact sum_cg fun i hi => by rw [u2 i hi, ip_mul]
  have t1 : bl n n b b (fun i j => e * T i j + kap * Sg i j - Sg (L+F+i) j) = e * Kin w w + kap * ip w w - ip V (w*w) := by
    show tr2 _ _ _ _ = _
    --> ⊢ (tr2 n b b …) = …
    rw [tr_sub, tr_add, tr_mul, tr_mul]; simp only [tr2, hT, hS, lb, lb', lv]
    --> ⊢ e * (Kin w) w + kap * ∑ x ∈ range n, b x * (ip (U x)) w - (ip V) (w * w) = …
    rw [← lb' ip w]; congr 3; /-> ⊢ ∑ x ∈ range n, b x * (ip (U x)) w = ∑ i ∈ range n, b i * (ip (g i)) w -/ exact sum_cg fun i hi => by rw [u1 i (by omega)]
  have t2 : bl M n a b (fun q j => Sg (L+F+n+q) j) + ∑ q ∈ range M, v (L+F+n+q) * ip (U (L+F+n+q)) η = -1/2 * ∑ q ∈ range M, a q * ip (ρ q) f := by
    simp only [bl, hS, lb]; rw [← sum_add_distrib, mul_sum]
    --> ⊢ ∑ x ∈ range M, (a x * (ip (U (L + F + n + x))) w + v (L + F + n + x) * (ip (U (L + F + n + x))) η) = ∑ i ∈ range M, -1 / 2 * (a i * (ip (ρ i)) f)
    exact sum_cg fun q hq => by rw [va.2 q hq, u3, hf]; simp only [map_smul, LinearMap.smul_apply, smul_eq_mul, map_add]; /-> q : ℕ;  hq : q < M  ⊢ a q * (-1 / 2 * (ip (ρ q)) w) + a q * (-1 / 2 * (ip (ρ q)) η) = -1 / 2 * (a q * ((ip (ρ q)) w + (ip (ρ q)) η)) -/ ring
  have t3 : bl L n y b Sg + ∑ l ∈ range L, v l * ip (U l) η - bl L M y a O = ∑ l ∈ range L, y l * ip (g l - ∑ p ∈ range M, O l p • φ p) f := by
    simp only [bl, hS, lb]; rw [← sum_add_distrib, ← sum_sub_distrib]
    --> ⊢ ∑ x ∈ range L, (y x * (ip (U x)) w + v x * (ip (U x)) η - y x * ∑ b ∈ range M, a b * O x b) = …
    refine sum_cg fun q hq => ?_
    --> q : ℕ;  hq : q < L
    --> ⊢ y q * (ip (U q)) w + v q * (ip (U q)) η - y q * ∑ b ∈ range M, a b * O q b = y q * (ip (g q - ∑ p ∈ range M, O q p • φ p)) f
    simp only [map_smul, LinearMap.smul_apply, smul_eq_mul, map_sub, LinearMap.sub_apply, map_sum, LinearMap.sum_apply, ha, mul_comm (O _ _)]
    --> ⊢ … = y q * ((ip (g q)) f - ∑ x ∈ range M, a x * O q x)
    rw [← vy.2 q hq, zero_add, u1 q (by omega), hf, map_add]; /-> ⊢ v q * (ip (g q)) w + v q * (ip (g q)) η - v q * ∑ b ∈ range M, a b * O q b = v q * ((ip (g q)) w + (ip (g q)) η - ∑ x ∈ range M, a x * O q x) -/ ring
  have t4 : bl F F z z (fun k l => dl k l * m (L+k)) = ∑ k ∈ range F, ip (g (L+k)) η ^ 2 / m (L+k) := sum_cg fun k hk => by
    --> k : ℕ;  hk : k < F
    --> ⊢ z k * ∑ b ∈ range F, z b * (fun k l => dl k l * m (L + k)) k b = (ip (g (L + k))) η ^ 2 / m (L + k)
    simp only [mul_left_comm (z _) (dl _ _)]; rw [sum_dl hk, hz]
    --> ⊢ (ip (g (L + k))) η / m (L + k) * ((ip (g (L + k))) η / m (L + k) * m (L + k)) = (ip (g (L + k))) η ^ 2 / m (L + k)
    by_cases h : m (L+k) = 0
    --> h : m (L + k) = 0
    · simp [h]
    --> h : ¬m (L + k) = 0
    · field_simp
  have t5 : ∑ k ∈ range F, v (L+k) * ip (U (L+k)) η = ∑ k ∈ range F, ip (g (L+k)) η ^ 2 / m (L+k) := sum_cg fun k hk => by
    --> k : ℕ;  hk : k < F  ⊢ v (L + k) * (ip (U (L + k))) η = (ip (g (L + k))) η ^ 2 / m (L + k)
    rw [vz.2 k hk, hz, u1 _ (by omega)]; /-> ⊢ (ip (g (L + k))) η / m (L + k) * (ip (g (L + k))) η = (ip (g (L + k))) η ^ 2 / m (L + k) -/ ring
  have t6 : bl (L+F+n+M) M v a La - bl (L+F+n+M) n v b SL = ∑ x ∈ range (L+F+n+M), v x * ∑ p ∈ range M, La x p * ip (φ p) η := by
    simp only [bl, hL]; rw [← sum_sub_distrib]
    --> ⊢ ∑ x ∈ range (L + F + n + M), (v x * ∑ b ∈ range M, a b * La x b - v x * ∑ x_1 ∈ range n, b x_1 * ∑ p ∈ range M, La x p * (ip (φ p)) (g x_1)) = …
    refine sum_cg fun x _ => ?_
    --> x : ℕ;  x✝ : x < L + F + n + M  ⊢ v x * ∑ b ∈ range M, a b * La x b - … = …
    rw [sum_sw, ← mul_sub, ← sum_sub_distrib]; congr 1
    --> ⊢ ∑ x_1 ∈ range M, (a x_1 * La x x_1 - La x x_1 * ∑ x ∈ range n, b x * (ip (φ x_1)) (g x)) = …
    exact sum_cg fun p _ => by rw [lb, ← ha, hf, map_add]; /-> p : ℕ;  x✝ : p < M  ⊢ ((ip (φ p)) w + (ip (φ p)) η) * La x p - La x p * (ip (φ p)) w = La x p * (ip (φ p)) η -/ ring
  have t7 : e * Kin w η + kap * ip w η = 0 := by
    rw [← lb', ← lb', mul_sum, mul_sum, ← sum_add_distrib]
    --> ⊢ ∑ x ∈ range n, (e * (b x * (Kin (g x)) η) + kap * (b x * (ip (g x)) η)) = 0
    refine sum_eq_zero fun i hi => ?_
    --> i : ℕ;  hi : i ∈ range n  ⊢ e * (b i * (Kin (g i)) η) + kap * (b i * (ip (g i)) η) = 0
    have := o i (mem_range.1 hi); field_simp at this; /-> this : (Kin (g i)) η * e + kap * (ip (g i)) η = e * 0 -/ linear_combination b i * this
  have t8 : e * Kin f f - ip V (f*f) + kap * ip f f = e * (Kin w w + 2 * Kin w η + Kin η η) + kap * (ip w w + 2 * ip w η + ip η η) - ip V (w*w) - 2 * ip V (w*η) - ip V (η*η) := by
    rw [hf]; simp only [add_mul, mul_add, map_add, LinearMap.add_apply, Kin_comm η w, ip_comm η w, mul_comm η w]; /-> ⊢ e * (Kin w) w + e * (Kin w) η + (e * (Kin w) η + e * (Kin η) η) - ((ip V) (w * w) + (ip V) (w * η) + ((ip V) (w * η) + (ip V) (η * η))) + (kap * (ip w) w + kap * (ip w) η + (kap * (ip w) η + kap * (ip η) η)) = e * (Kin w) w + e * (2 * (Kin w) η) + e * (Kin η) η + (kap * (ip w) w + kap * (2 * (ip w) η) + kap * (ip η) η) - (ip V) (w * w) - 2 * (ip V) (w * η) - (ip V) (η * η) -/ ring
  simp only [mul_add (v _), sum_add_distrib] at R
  --> R : 2 * (∑ x ∈ range (L + F + n + M), v x * (ip (U x)) η + ∑ x ∈ range (L + F + n + M), v x * …) ≤ …
  rw [← t6, sum_range_add, sum_range_add, sum_range_add] at R
  --> R : 2 * (∑ x ∈ range L, v x * (ip (U x)) η + ∑ x ∈ range F, v (L + x) * (ip (U (L + x))) η + ∑ x ∈ range n, v (L + F + x) * (ip (U (L + F + x))) η + ∑ x ∈ range M, v (L + F + n + x) * (ip (U (L + F + n + x))) η + (bl (L + F + n + M) M v a La - bl (L + F + n + M) n v b SL)) ≤ …
  simp only [ha]
  --> ⊢ tr2 M (fun p => a p) (fun p => a p) hp + … ≤ … + ∑ x ∈ range M, a x * (ip (ρ x)) f + th * tr2 L y y Γ
  show bl M M a a hp + _ ≤ _ + th * bl L L y y Γ
  --> ⊢ bl M M a a hp + … ≤ … + th * bl L L y y Γ
  have t9 : ∑ x ∈ range n, v (L+F+x) * ip (U (L+F+x)) η = ip V (w*η) := by
    rw [← lv]; /-> ⊢ ∑ x ∈ range n, v (L + F + x) * (ip (U (L + F + x))) η = ∑ i ∈ range n, b i * (ip (U (L + F + i))) η -/ exact sum_cg fun q hq => by rw [vb.2 q hq]
  linear_combination P + R + fr η + t1 - 2*t2 - 2*t3 + t4 - 2*t5 - 2*t7 - t8 - 2*t9

def EE2 (L : ℕ) (O : ℕ → ℕ → ℝ) (x l : ℕ) : ℝ := if x < L then dl l x / 2 else O l (x-L)
def MR (L M : ℕ) (th : ℝ) (B Γ O Rh hp hh : ℕ → ℕ → ℝ) (x y : ℕ) : ℝ := 2 * emb 0 (L+M) 0 L B x y - th/(1-th) * tr2 L (B x) (B y) Γ + emb L M L M (fun p q => hp p q - hh p q) x y - 90 * tr2 L (EE2 L O x) (EE2 L O y) Rh
theorem ob1 {L M nm : ℕ} {e kap th : ℝ} {V : F1} {B Γ O Rh hp hh : ℕ → ℕ → ℝ} {φ ρ u : ℕ → F1} {h : ℕ → ℕ → F1} {xi : ℕ → ℕ → ℕ → ℝ} (gp : PSD L Γ) (ht : th < 1)
    (hx : ∀ m k, h m k = ∑ l ∈ range L, xi m k l • ((1/2 : ℝ) • u l + ∑ p ∈ range M, O l p • φ p))
    (hR : ∀ a < L, ∀ b < L, Rh a b = ∑ m ∈ range nm, tr2 L (xi m · a) (xi m · b) Γ) (ps : PSD (L+M) (MR L M th B Γ O Rh hp hh))
    (h0 : ∀ f y, tr2 M (fun p => ip (φ p) f) (fun p => ip (φ p) f) hp + 2 * ∑ l ∈ range L, y l * ip (u l) f ≤ e * Kin f f - ip V (f*f) + kap * ip f f + ∑ q ∈ range M, ip (φ q) f * ip (ρ q) f + th * tr2 L y y Γ) :
    OB φ M nm L e kap V ρ u h Γ hh := by
  intro f y
  --> f : F1;  y : ℕ → ℝ
  --> ⊢ ((R2 M fun p q => hh p q * ((ip (φ p)) f * (ip (φ q)) f)) + 90 * ∑ m ∈ range nm, R2 L fun k l => Γ k l * ((ip (h m k)) f * (ip (h m l)) f)) ≤ e * (Kin f) f - (ip V) (f * f) + kap * (ip f) f + ∑ q ∈ range M, (ip (φ q)) f * (ip (ρ q)) f + 2 * ∑ k ∈ range L, y k * (ip (u k)) f + R2 L fun k l => Γ k l * (y k * y l)
  obtain ⟨v, vu, va⟩ : ∃ v, Blk (L+M) v 0 L (fun l => ip (u l) f) ∧ Blk (L+M) v L M (fun p => ip (φ p) f) :=
    ⟨fun x => if x < L then ip (u x) f else ip (φ (x-L)) f, ⟨by omega, fun i hi => by simp only [zero_add, hi, if_true]⟩, le_rfl, fun i hi => by simp⟩
  have P := ps.tr v
  --> P : 0 ≤ tr2 (L + M) v v (MR L M th B Γ O Rh hp hh)
  unfold MR at P
  --> P : 0 ≤ tr2 (L + M) v v fun x y => 2 * emb 0 (L + M) 0 L B x y - th / (1 - th) * tr2 L (B x) (B y) Γ + emb L M L M (fun p q => hp p q - hh p q) x y - 90 * tr2 L (EE2 L O x) (EE2 L O y) Rh
  simp only [tr_add, tr_sub, tr_mul, va.tr va, (Blk.all _ v).tr vu, tr_tr] at P
  --> P : 0 ≤ (2 * bl (L + M) L v (fun l => (ip (u l)) f) B - th / (1 - th) * tr2 L (fun l => ∑ x ∈ range (L + M), v x * B x l) (fun l => ∑ x ∈ range (L + M), v x * B x l) Γ + bl M M (fun p => (ip (φ p)) f) (fun p => (ip (φ p)) f) fun p q => hp p q - hh p q) - 90 * tr2 L (fun l => ∑ x ∈ range (L + M), v x * EE2 L O x l) (fun l => ∑ x ∈ range (L + M), v x * EE2 L O x l) Rh
  obtain ⟨w, hw⟩ : ∃ w : ℕ → ℝ, ∀ l, ∑ x ∈ range (L+M), v x * B x l = w l := ⟨_, fun _ => rfl⟩
  rw [bl, sum_sw] at P
  --> P : 0 ≤ (2 * ∑ l ∈ range L, (ip (u l)) f * ∑ x ∈ range (L + M), v x * B x l - … + …) - …
  simp only [hw] at P
  --> P : 0 ≤ (2 * ∑ x ∈ range L, (ip (u x)) f * w x - th / (1 - th) * tr2 L (fun l => w l) (fun l => w l) Γ + …) - …
  have H := h0 f fun l => w l - y l
  --> H : tr2 M (fun p => (ip (φ p)) f) (fun p => (ip (φ p)) f) hp + 2 * ∑ l ∈ range L, (w l - y l) * (ip (u l)) f ≤ e * (Kin f) f - (ip V) (f * f) + kap * (ip f) f + ∑ q ∈ range M, (ip (φ q)) f * (ip (ρ q)) f + th * tr2 L (fun l => w l - y l) (fun l => w l - y l) Γ
  have G := div_nonneg (gp.tr fun l => (1-th) * y l + th * w l) (sub_pos.2 ht).le
  --> G : 0 ≤ tr2 L (fun l => (1 - th) * y l + th * w l) (fun l => (1 - th) * y l + th * w l) Γ / (1 - th)
  have e1 : tr2 L (fun l => (1-th) * y l + th * w l) (fun l => (1-th) * y l + th * w l) Γ / (1-th) = tr2 L y y Γ + th/(1-th) * tr2 L w w Γ - th * tr2 L (fun l => w l - y l) (fun l => w l - y l) Γ := by
    simp only [tr2, mul_sum, sum_div, ← sum_add_distrib, ← sum_sub_distrib]
    --> ⊢ ∑ x ∈ range L, ∑ i ∈ range L, ((1 - th) * y x + th * w x) * (((1 - th) * y i + th * w i) * Γ x i) / (1 - th) = ∑ x ∈ range L, ∑ x_1 ∈ range L, (y x * (y x_1 * Γ x x_1) + th / (1 - th) * (w x * (w x_1 * Γ x x_1)) - th * ((w x - y x) * ((w x_1 - y x_1) * Γ x x_1)))
    have := (sub_pos.2 ht).ne'
    --> this : 1 - th ≠ 0
    exact sum_cg fun _ _ => sum_cg fun _ _ => by field_simp; /-> x✝² : x✝³ < L;  x✝ : x✝¹ < L  ⊢ ((1 - th) * y x✝³ + th * w x✝³) * ((1 - th) * y x✝¹ + th * w x✝¹) * Γ x✝³ x✝¹ = Γ x✝³ x✝¹ * ((1 - th) * y x✝³ * y x✝¹ + th * w x✝³ * w x✝¹ - th * (1 - th) * (w x✝³ - y x✝³) * (w x✝¹ - y x✝¹)) -/ ring
  have e2 : ∀ m k, ∑ l ∈ range L, (∑ x ∈ range (L+M), v x * EE2 L O x l) * xi m k l = ip (h m k) f := fun m k => by
    --> m k : ℕ  ⊢ ∑ l ∈ range L, (∑ x ∈ range (L + M), v x * EE2 L O x l) * xi m k l = (ip (h m k)) f
    simp only [hx, map_sum, map_smul, map_add, LinearMap.sum_apply, LinearMap.smul_apply, LinearMap.add_apply, smul_eq_mul]
    --> ⊢ … = ∑ x ∈ range L, xi m k x * (1 / 2 * (ip (u x)) f + ∑ x_1 ∈ range M, O x x_1 * (ip (φ x_1)) f)
    refine sum_cg fun l hl => ?_
    --> l : ℕ;  hl : l < L  ⊢ … = xi m k l * (1 / 2 * (ip (u l)) f + ∑ x ∈ range M, O l x * (ip (φ x)) f)
    rw [mul_comm, sum_range_add]; congr 2
    --> ⊢ ∑ x ∈ range L, v x * EE2 L O x l = 1 / 2 * (ip (u l)) f
    · rw [← sum_dl hl fun l => 1/2 * ip (u l) f]
      --> ⊢ ∑ x ∈ range L, v x * EE2 L O x l = ∑ q ∈ range L, dl l q * (1 / 2 * (ip (u q)) f)
      exact sum_cg fun x hx => by have := vu.2 x hx; rw [zero_add] at this; rw [this, EE2, if_pos hx]; /-> x : ℕ;  hx : x < L;  this : v x = (fun l => (ip (u l)) f) x  ⊢ (fun l => (ip (u l)) f) x * (dl l x / 2) = dl l x * (1 / 2 * (ip (u x)) f) -/ ring
    --> ⊢ ∑ x ∈ range M, v (L + x) * EE2 L O (L + x) l = ∑ x ∈ range M, O l x * (ip (φ x)) f
    · exact sum_cg fun x hx => by rw [va.2 x hx, EE2, if_neg (by omega), Nat.add_sub_cancel_left, mul_comm]
  rw [tr_cg (fun _ _ => rfl) (fun _ _ => rfl) hR, tr_sum] at P
  --> P : 0 ≤ … - 90 * ∑ k ∈ range nm, tr2 L … … fun a b => tr2 L (fun x => xi k x a) (fun x => xi k x b) Γ
  simp only [tr_tr, e2] at P
  --> P : 0 ≤ … - 90 * ∑ x ∈ range nm, tr2 L (fun l => (ip (h x l)) f) (fun l => (ip (h x l)) f) Γ
  rw [show bl M M _ _ _ = tr2 M _ _ _ from rfl, tr_sub] at P
  --> P : 0 ≤ … + (tr2 M (fun p => (ip (φ p)) f) (fun p => (ip (φ p)) f) hp - tr2 M (fun p => (ip (φ p)) f) (fun p => (ip (φ p)) f) hh) - …
  simp only [sub_mul, sum_sub_distrib, mul_comm (w _)] at H
  --> H : … + 2 * (∑ x ∈ range L, (ip (u x)) f * w x - ∑ x ∈ range L, y x * (ip (u x)) f) ≤ …
  simp only [← tr_R2]
  --> ⊢ tr2 M (fun a => (ip (φ a)) f) (fun a => (ip (φ a)) f) hh + 90 * ∑ x ∈ range nm, tr2 L (fun a => (ip (h x a)) f) (fun a => (ip (h x a)) f) Γ ≤ … + tr2 L y y Γ
  linear_combination P + H + G + e1

def chg (N1 n : ℕ) (g vl : ℕ → Ga) (b : ℕ) : Ga := if b < N1 then g b else (vl ((b-N1)/n)).mul (g ((b-N1)%n))
theorem ob {L F n M S J nm : ℕ} {e kap al th : ℝ} {g vl : ℕ → Ga} {cs : ℕ → ℝ} {A xi : ℕ → ℕ → ℕ → ℝ} {C κ G T Sg O Γ hp La SL d c RW RJ B Rh hh : ℕ → ℕ → ℝ} {V : F1} {u : ℕ → F1} {h : ℕ → ℕ → F1} (n0 : 0 < n) (hn : n ≤ L) (he : 0 < e) (hk : 0 ≤ kap) (ha : 0 < al) (ht : th < 1) (gp : PSD L Γ) (hV : V = ∑ j ∈ range J, (vl (S+j)).F - ∑ s ∈ range S, cs s • (vl s).F) (hm : ∀ k < F, 0 < (g (L+k)).m) (f1 : ∀ x, V.f x ≤ kap + ∑ k ∈ range F, (g (L+k)).f x) (f2 : ∀ x, ∑ k ∈ range F, (g (L+k)).s * (g (L+k)).f x ≤ e - al) (hκ : ∀ q b, κ q b = -1/2 * ∑ p ∈ range M, A (b/n) p q * C p (b%n)) (hG : ∀ x y, G x y = 1/(2*π) * AP (L+F) n S cs κ x fun a => AP (L+F) n S cs κ y fun b => XS (L+F+S*n) n J a fun i => XS (L+F+S*n) n J b fun j => cou (chg (L+F) n g vl i) (chg (L+F) n g vl j)) (hS : ∀ x j, Sg x j = AP (L+F) n S cs κ x fun a => XS (L+F+S*n) n J a fun i => ov (chg (L+F) n g vl i) (g j)) (hT : ∀ a b, T a b = kin (g a) (g b)) (hL : ∀ x i, SL x i = ∑ p ∈ range M, La x p * ip (orb n g (C p)) (g i).F) (hd : ∀ x i, d x i = ∑ p ∈ range M, La x p * C p i - kap/e * c x i) (h1 : ∀ x y, RW x y = G x y + ∑ i ∈ range n, (d x i * G i y - c x i * Sg y i)) (h2 : ∀ x y, RJ x y = Sg x y + ∑ i ∈ range n, (d x i * Sg i y - c x i * T i y)) (ps : PSD (L+F+n+M) (MM L F n M e kap al th (fun k => (g k).m) T Sg O Γ hp La SL fun x y => RW x y + ∑ i ∈ range n, (d y i * RW x i - c y i * RJ x i))) (hu : ∀ l, u l = (g l).F - ∑ p ∈ range M, O l p • orb n g (C p)) (hx : ∀ m k, h m k = ∑ l ∈ range L, xi m k l • ((1/2 : ℝ) • u l + ∑ p ∈ range M, O l p • orb n g (C p))) (hR : ∀ a < L, ∀ b < L, Rh a b = ∑ m ∈ range nm, tr2 L (xi m · a) (xi m · b) Γ) (pr : PSD (L+M) (MR L M th B Γ O Rh hp hh)) : OB (fun p => orb n g (C p)) M nm L e kap V (rho (fun p => orb n g (C p)) M S (fun s => (vl s).F) A) u h Γ hh := by
  refine ob1 gp ht hx hR pr ?_
  --> ⊢ ∀ (f : F1) (y : ℕ → ℝ), tr2 M (fun p => (ip (orb n g (C p))) f) (fun p => (ip (orb n g (C p))) f) hp + 2 * ∑ l ∈ range L, y l * (ip (u l)) f ≤ e * (Kin f) f - (ip V) (f * f) + kap * (ip f) f + ∑ q ∈ range M, (ip (orb n g (C q))) f * (ip (rho (fun p => orb n g (C p)) M S (fun s => (vl s).F) A q)) f + th * tr2 L y y Γ
  simp only [hu]
  --> ⊢ ∀ (f : F1) (y : ℕ → ℝ), … + 2 * ∑ x ∈ range L, y x * (ip ((g x).F - ∑ p ∈ range M, O x p • orb n g (C p))) f ≤ …
  obtain ⟨U, hU⟩ : ∃ U : ℕ → F1, ∀ x, U x = AP (L+F) n S cs κ x fun a => XS (L+F+S*n) n J a fun i => (chg (L+F) n g vl i).F := ⟨_, fun _ => rfl⟩
  have x1 : ∀ a < L+F+S*n, ∀ f : ℕ → F1, XS (L+F+S*n) n J a f = f a := fun a h f => by rw [XS, if_pos h, sum_range_one, zero_mul, add_zero]
  have u1 : ∀ x < L+F, U x = (g x).F := fun x h => by rw [hU, AP, if_pos h, x1 x (by omega), chg, if_pos h]
  have c1 : ∀ b, (chg (L+F) n g vl (L+F+b)).F = (vl (b/n)).F * (g (b%n)).F := fun b => by rw [chg, if_neg (by omega), Nat.add_sub_cancel_left, Ga.F_mul]
  have hS' : ∀ x i, Sg x i = ip (U x) (g i).F := fun x i => by simp only [hS, hU, AP_l, XS_l, ip_ga]
  have hT' : ∀ a b, T a b = Kin (g a).F (g b).F := fun a b => by rw [hT, Kin_ga]
  refine ob0 (U := U) (g := fun i => (g i).F) hn he hk u1 (fun i hi => ?_) (fun q => ?_) (frame hm f1 f2) hS' hT' hL (fun η o N v => ?_) ps
  --> i : ℕ;  hi : i < n  ⊢ U (L + F + i) = V * (g i).F
  · have c2 : ∀ s, (chg (L+F) n g vl (L+F+i+s*n)).F = (vl s).F * (g i).F := fun s => by
      --> s : ℕ  ⊢ (chg (L + F) n g vl (L + F + i + s * n)).F = (vl s).F * (g i).F
      rw [add_assoc (L+F), c1, Nat.add_mul_div_right _ _ n0, Nat.add_mul_mod_self_right, Nat.div_eq_of_lt hi, Nat.mod_eq_of_lt hi, zero_add]
    rw [hU, AP, if_neg (by omega), if_pos (by omega), hV, sub_mul, sum_mul, sum_mul]
    --> ⊢ ((XS (L + F + S * n) n J (L + F + i + S * n) fun i => (chg (L + F) n g vl i).F) - ∑ s ∈ range S, cs s • XS (L + F + S * n) n J (L + F + i + s * n) fun i => (chg (L + F) n g vl i).F) = ∑ i_1 ∈ range J, (vl (S + i_1)).F * (g i).F - ∑ i_1 ∈ range S, cs i_1 • (vl i_1).F * (g i).F
    congr 1
    --> ⊢ (XS (L + F + S * n) n J (L + F + i + S * n) fun i => (chg (L + F) n g vl i).F) = ∑ i_1 ∈ range J, (vl (S + i_1)).F * (g i).F
    · rw [XS, if_neg (by omega)]; /-> ⊢ ∑ j ∈ range J, (chg (L + F) n g vl (L + F + i + S * n + j * n)).F = … -/ exact sum_cg fun j _ => by rw [← c2, add_mul, ← add_assoc]
    --> ⊢ (∑ s ∈ range S, …) = …
    · exact sum_cg fun s hs => by rw [x1 _ (by have := Nat.mul_le_mul_right n hs; rw [Nat.succ_mul] at this; omega), c2, smul_mul_assoc]
  --> q : ℕ  ⊢ U (L + F + n + q) = (-1 / 2) • rho (fun p => orb n g (C p)) M S (fun s => (vl s).F) A q
  · rw [hU, AP, if_neg (by omega), if_neg (by omega), Nat.add_sub_cancel_left]
    --> ⊢ (∑ b ∈ range (S * n), κ q b • XS (L + F + S * n) n J (L + F + b) fun i => (chg (L + F) n g vl i).F) = …
    refine (sum_congr rfl fun b hb => ?_).trans ((sum_flat S n fun s i => (-1/2 * ∑ p ∈ range M, A s p q * C p i) • ((vl s).F * (g i).F)).trans ?_)
    --> b : ℕ;  hb : b ∈ range (S * n)
    --> ⊢ (κ q b • …) = (-1 / 2 * ∑ p ∈ range M, A (b / n) p q * C p (b % n)) • ((vl (b / n)).F * (g (b % n)).F)
    · rw [x1 _ (by have := mem_range.1 hb; omega), c1, hκ]
    --> ⊢ ∑ p ∈ range S, ∑ q_1 ∈ range n, (-1 / 2 * ∑ p_1 ∈ range M, A p p_1 q * C p_1 q_1) • ((vl p).F * (g q_1).F) = …
    · simp only [rho, orb, smul_sum, mul_sum, sum_smul, mul_smul_comm, mul_smul]
      --> ⊢ ∑ x ∈ range S, ∑ x_1 ∈ range n, ∑ x_2 ∈ range M, (-1 / 2) • A x x_2 q • C x_2 x_1 • ((vl x).F * (g x_1).F) = ∑ x ∈ range S, ∑ x_1 ∈ range M, ∑ x_2 ∈ range n, (-1 / 2) • A x x_1 q • C x_1 x_2 • ((vl x).F * (g x_2).F)
      exact sum_congr rfl fun _ _ => sum_comm
  --> η : F1;  o : ∀ i < n, (Kin (g i).F) η + kap / e * (ip (g i).F) η = 0;  N : ℕ;  v : ℕ → ℝ
  --> ⊢ 2 * ∑ x ∈ range N, v x * ((ip (U x)) η + ∑ p ∈ range M, La x p * (ip (orb n g (C p))) η) ≤ al * (Kin η) η + 1 / al * tr2 N v v fun x y => RW x y + ∑ i ∈ range n, (d y i * RW x i - c y i * RJ x i)
  · obtain ⟨H, _, _, j, W, jj, wj, ww⟩ := green
    --> H : Type;  w✝¹ : NormedAddCommGroup H;  w✝ : InnerProductSpace ℝ H;  j : F1 → H;  W : Ga → H
    --> jj : ∀ (a b : F1), inner ℝ (j a) (j b) = (Kin a) b
    --> wj : ∀ (g : Ga) (z : F1), inner ℝ (W g) (j z) = (ip g.F) z
    --> ww : ∀ (g h : Ga), inner ℝ (W g) (W h) = cou g h / (2 * π)
    obtain ⟨B, hB⟩ : ∃ B : H →ₗ[ℝ] H →ₗ[ℝ] ℝ, ∀ a b, inner ℝ a b = B a b := ⟨innerₗ H, fun _ _ => rfl⟩
    simp only [hB] at jj wj ww
    --> jj : ∀ (a b : F1), (B (j a)) (j b) = (Kin a) b
    --> wj : ∀ (g : Ga) (z : F1), (B (W g)) (j z) = (ip g.F) z
    --> ww : ∀ (g h : Ga), (B (W g)) (W h) = cou g h / (2 * π)
    refine le_of_eq_of_le ?_ (resol B (fun a b => by rw [← hB, ← hB, real_inner_comm]) (fun a => by rw [← hB]; exact real_inner_self_nonneg) j (fun x => AP (L+F) n S cs κ x fun a => XS (L+F+S*n) n J a fun i => W (chg (L+F) n g vl i)) U jj (fun x z => ?_) (fun x y => ?_) (fun i => (g i).F) (fun i hi => u1 i (by omega)) hS' hT' ha h1 h2 η o N v)
    --> ⊢ … = 2 * ∑ x ∈ range N, v x * ((ip (U x)) η + ∑ i ∈ range n, (d x i + kap / e * c x i) * (ip (g i).F) η)
    · congr 1; refine sum_cg fun x _ => ?_
      --> x : ℕ;  x✝ : x < N
      --> ⊢ v x * ((ip (U x)) η + ∑ p ∈ range M, La x p * (ip (orb n g (C p))) η) = v x * ((ip (U x)) η + ∑ i ∈ range n, (d x i + kap / e * c x i) * (ip (g i).F) η)
      simp only [hd, sub_add_cancel, orb, map_sum, map_smul, LinearMap.sum_apply, LinearMap.smul_apply, smul_eq_mul]
      --> ⊢ v x * ((ip (U x)) η + ∑ x_1 ∈ range M, La x x_1 * ∑ x ∈ range n, C x_1 x * (ip (g x).F) η) = v x * ((ip (U x)) η + ∑ x_1 ∈ range n, (∑ p ∈ range M, La x p * C p x_1) * (ip (g x_1).F) η)
      rw [sum_as]
    --> x : ℕ;  z : F1
    --> ⊢ (B (AP (L + F) n S cs κ x fun a => XS (L + F + S * n) n J a fun i => W (chg (L + F) n g vl i))) (j z) = (ip (U x)) z
    · simp only [hU, AP_l, XS_l, wj]
    --> x y : ℕ
    --> ⊢ G x y = (B (AP (L + F) n S cs κ x fun a => XS (L + F + S * n) n J a fun i => W (chg (L + F) n g vl i))) (AP (L + F) n S cs κ y fun a => XS (L + F + S * n) n J a fun i => W (chg (L + F) n g vl i))
    · rw [hG, AP_l]
      --> ⊢ (1 / (2 * π) * AP (L + F) n S cs κ x fun a => AP (L + F) n S cs κ y fun b => XS (L + F + S * n) n J a fun i => XS (L + F + S * n) n J b fun j => cou (chg (L + F) n g vl i) (chg (L + F) n g vl j)) = AP (L + F) n S cs κ x fun b => (B (XS (L + F + S * n) n J b fun i => W (chg (L + F) n g vl i))) …
      refine (AP_ap (LinearMap.mulLeft ℝ (1/(2*π))) ..).trans ?_
      --> ⊢ (AP (L + F) n S cs κ x fun b => (LinearMap.mulLeft ℝ (1 / (2 * π))) (AP (L + F) n S cs κ y fun b_1 => XS (L + F + S * n) n J b fun i => XS (L + F + S * n) n J b_1 …)) = …
      congr 1; funext a; rw [AP_ap, AP_ap]; congr 1; funext b; rw [XS_l, XS_ap]; congr 1; funext i; rw [XS_ap, XS_ap]; congr 1; funext k
      --> a b i k : ℕ
      --> ⊢ (LinearMap.mulLeft ℝ (1 / (2 * π))) (cou (chg (L + F) n g vl i) (chg (L + F) n g vl k)) = (B (W (chg (L + F) n g vl i))) (W (chg (L + F) n g vl k))
      rw [ww, LinearMap.mulLeft_apply]; /-> ⊢ 1 / (2 * π) * cou (chg (L + F) n g vl i) (chg (L + F) n g vl k) = cou (chg (L + F) n g vl i) (chg (L + F) n g vl k) / (2 * π) -/ ring
end Q
end

-- ===== part E =====
noncomputable section
open MeasureTheory Real Finset
namespace Q
lemma cell (x : ℕ → ℝ) {d : ℝ} (h : x 0 ≤ d) (N : ℕ) : x N ≤ d ∨ ∃ i < N, x i ≤ d ∧ d < x (i+1) := by
  induction N with
  | zero => exact .inl h
  | succ N ih =>
    rcases ih with h1 | ⟨i, hi, h1⟩
    · rcases le_or_gt (x (N+1)) d with h2 | h2
      · exact .inl h2
      · exact .inr ⟨N, by omega, h1, h2⟩
    · exact .inr ⟨i, by omega, h1⟩
def GS (n : ℕ) (c s : ℕ → ℝ) (d : ℝ) : ℝ := ∑ j ∈ range n, c j * exp (-d / s j)
lemma ex_mono {s a b : ℝ} (hs : 0 < s) (h : a ≤ b) : exp (-b/s) ≤ exp (-a/s) := exp_le_exp.2 (div_le_div_of_nonneg_right (neg_le_neg h) hs.le)
lemma GS_mono {n c s} {a b : ℝ} (hc : ∀ j < n, 0 ≤ c j) (hs : ∀ j, 0 < s j) (h : a ≤ b) : GS n c s b ≤ GS n c s a :=
  sum_le_sum fun j hj => mul_le_mul_of_nonneg_left (ex_mono (hs j) h) (hc j (mem_range.1 hj))
lemma GS_nn {n c} (s a) (hc : ∀ j < n, 0 ≤ c j) : 0 ≤ GS n c s a := sum_nonneg fun j hj => mul_nonneg (hc j (mem_range.1 hj)) (exp_pos _).le
lemma nuc1 {n N : ℕ} {c s d : ℕ → ℝ} {Z C0 ep : ℝ} (hZ : 0 ≤ Z) (hc : ∀ j < n, 0 ≤ c j) (hs : ∀ j, 0 < s j) (dp : ∀ i, 0 < d i) (h0 : Z * √(d 0) ≤ ep) (hN : Z / √(d N) ≤ C0)
    (h : ∀ i < N, Z / √(d i) ≤ C0 + GS n c s (d (i+1)) + ep / d (i+1)) : 0 ≤ ep ∧ ∀ r, 0 ≤ r → Z * (1/r) ≤ C0 + GS n c s (r^2) + ep * (1/r^2) := by
  have e0 : 0 ≤ ep := (mul_nonneg hZ (sqrt_nonneg _)).trans h0
  have c0 : 0 ≤ C0 := (div_nonneg hZ (sqrt_nonneg _)).trans hN
  refine ⟨e0, fun r hr => ?_⟩
  --> r : ℝ;  hr : 0 ≤ r
  have g0 := GS_nn s (r^2) hc
  --> g0 : 0 ≤ GS n c s (r ^ 2)
  have e1 : 0 ≤ ep * (1/r^2) := by positivity
  rcases hr.eq_or_lt with rfl | hr
  --> hr : 0 ≤ 0;  g0 : 0 ≤ GS n c s (0 ^ 2);  e1 : 0 ≤ ep * (1 / 0 ^ 2)
  --> ⊢ Z * (1 / 0) ≤ C0 + GS n c s (0 ^ 2) + ep * (1 / 0 ^ 2)
  · exact le_trans (by simp) (add_nonneg (add_nonneg c0 g0) e1)
  --> hr : 0 < r
  have k : ∀ i, d i ≤ r^2 → Z * (1/r) ≤ Z / √(d i) := fun i h => by
    --> i : ℕ;  h : d i ≤ r ^ 2  ⊢ Z * (1 / r) ≤ Z / √(d i)
    rw [mul_one_div]; /-> ⊢ Z / r ≤ Z / √(d i) -/ exact div_le_div_of_nonneg_left hZ (sqrt_pos.2 (dp i)) (sqrt_le_iff.2 ⟨hr.le, h⟩)
  rcases le_total (r^2) (d 0) with h1 | h1
  --> h1 : r ^ 2 ≤ d 0
  · have h2 := (mul_le_mul_of_nonneg_left (le_sqrt_of_sq_le h1) hZ).trans h0
    --> h2 : Z * r ≤ ep
    have h3 := mul_le_mul_of_nonneg_right h2 (by positivity : 0 ≤ 1/r^2)
    --> h3 : Z * r * (1 / r ^ 2) ≤ ep * (1 / r ^ 2)
    have : Z * r * (1/r^2) = Z * (1/r) := by field_simp
    linarith
  --> h1 : d 0 ≤ r ^ 2
  rcases cell d h1 N with h2 | ⟨i, hi, h2, h3⟩
  --> h2 : d N ≤ r ^ 2
  · linarith [k _ h2]
  --> i : ℕ;  hi : i < N;  h2 : d i ≤ r ^ 2;  h3 : r ^ 2 < d (i + 1)
  have := div_le_div_of_nonneg_left e0 (pow_pos hr 2) h3.le
  --> this : ep / d (i + 1) ≤ ep / r ^ 2
  linear_combination k _ h2 + h i hi + GS_mono hc hs h3.le + this
lemma NN_eq (s d : ℝ) : NN s d = NN s 0 * exp (-d/s) := by simp [NN]; ring
lemma NN_pos {s : ℝ} (hs : 0 < s) (d) : 0 < NN s d := by unfold NN; positivity
def NucF (J N : ℕ) (lab : ℕ → ℕ) (Z c s d C0 ep : ℕ → ℝ) : Prop := (∀ j < J, lab j < 5 ∧ 0 ≤ c j) ∧ ∀ a < 5, 0 ≤ Z a ∧ Z a * √(d 0) ≤ ep a ∧ Z a / √(d N) ≤ C0 a ∧ ∀ i < N, Z a / √(d i) ≤ C0 a + (∑ j ∈ range J, if lab j = a then c j * exp (-d (i+1) / s j) else 0) + ep a / d (i+1)
lemma nuc {J N lab Z c s d C0 ep} {t : ℝ} {g : ℕ → Ga} (h : NucF J N lab Z c s d C0 ep) (hZ : ∀ a < 5, Zn a = Z a) (hs : ∀ j, 0 < s j) (dp : ∀ i, 0 < d i) (hg : ∀ j < J, ∀ x, (g j).f x = c j * exp (-d2 x (t • Rn (lab j)) / s j)) :
    ∃ Vn : ℕ → F1, ∑ a ∈ range 5, Vn a = ∑ j ∈ range J, (g j).F ∧ ∀ a < 5, 0 ≤ ep a ∧ ∀ x, Zn a * (1/‖x - t • Rn a‖) ≤ C0 a + (Vn a).f x + ep a * (1/‖x - t • Rn a‖^2) := by
  refine ⟨fun a => ∑ j ∈ range J, (if lab j = a then (1:ℝ) else 0) • (g j).F, ?_, fun a ha => ?_⟩
  --> ⊢ ∑ a ∈ range 5, (fun a => ∑ j ∈ range J, (if lab j = a then 1 else 0) • (g j).F) a = ∑ j ∈ range J, (g j).F
  · rw [sum_comm]; refine sum_congr rfl fun j hj => ?_
    --> j : ℕ;  hj : j ∈ range J  ⊢ ∑ x ∈ range 5, (if lab j = x then 1 else 0) • (g j).F = (g j).F
    rw [← sum_smul, sum_ite_eq, if_pos (mem_range.2 (h.1 j (mem_range.1 hj)).1), one_smul]
  --> a : ℕ;  ha : a < 5
  --> ⊢ 0 ≤ ep a ∧ ∀ (x : Space), Zn a * (1 / ‖x - t • Rn a‖) ≤ C0 a + ((fun a => ∑ j ∈ range J, (if lab j = a then 1 else 0) • (g j).F) a).f x + ep a * (1 / ‖x - t • Rn a‖ ^ 2)
  obtain ⟨h1, h2, h3, h4⟩ := h.2 a ha
  --> h1 : 0 ≤ Z a;  h2 : Z a * √(d 0) ≤ ep a;  h3 : Z a / √(d N) ≤ C0 a
  --> h4 : ∀ i < N, Z a / √(d i) ≤ (C0 a + ∑ j ∈ range J, if lab j = a then c j * rexp (-d (i + 1) / s j) else 0) + ep a / d (i + 1)
  have := nuc1 (n := J) (c := fun j => if lab j = a then c j else 0) h1 (fun j hj => by split_ifs; exacts [(h.1 j hj).2, le_rfl]) hs dp h2 h3 (by simpa only [GS, ite_mul, zero_mul] using h4)
  --> this : 0 ≤ ep a ∧ ∀ (r : ℝ), 0 ≤ r → Z a * (1 / r) ≤ C0 a + GS J (fun j => if lab j = a then c j else 0) s (r ^ 2) + ep a * (1 / r ^ 2)
  refine ⟨this.1, fun x => ?_⟩
  --> x : Space
  rw [hZ a ha]; refine (this.2 _ (norm_nonneg _)).trans (le_of_eq ?_)
  --> ⊢ C0 a + GS J (fun j => if lab j = a then c j else 0) s (‖x - t • Rn a‖ ^ 2) + ep a * (1 / ‖x - t • Rn a‖ ^ 2) = …
  congr 2; rw [F1.sum_f]; refine sum_cg fun j hj => ?_
  --> j : ℕ;  hj : j < J
  --> ⊢ … j * rexp (-‖x - t • Rn a‖ ^ 2 / s j) = ((if lab j = a then 1 else 0) • (g j).F).f x
  rw [F1.smul_f]; show (ite _ _ _) * _ = _ * (g j).f x
  --> ⊢ (if lab j = a then c j else 0) * rexp (-‖x - t • Rn a‖ ^ 2 / s j) = (if lab j = a then 1 else 0) * (g j).f x
  rw [hg j hj, d2_eq]; /-> ⊢ … = (if lab j = a then 1 else 0) * (c j * rexp (-‖x - t • Rn (lab j)‖ ^ 2 / s j)) -/ split_ifs with e <;> simp [e]
def LO (n : ℕ) (c s : ℕ → ℝ) (a h : ℝ) : ℝ := GS n c s a - h * |GS n (fun j => c j / s j) s a| - h^2 * GS n (fun j => |c j| / s j^2) s a
lemma LO_le {n c s} {a b d : ℝ} (hs : ∀ j, 0 < s j) (h1 : a ≤ d) (h2 : d ≤ b) : LO n c s a (b-a) ≤ GS n c s d := by
  have u : 0 ≤ d - a := sub_nonneg.2 h1
  have v : d - a ≤ b - a := by linarith
  have k : GS n c s a - (d-a) * GS n (fun j => c j / s j) s a - (d-a)^2 * GS n (fun j => |c j| / s j^2) s a ≤ GS n c s d := by
    simp only [GS, mul_sum, ← sum_sub_distrib]; refine sum_le_sum fun j _ => ?_
    --> j : ℕ;  x✝ : j ∈ range n
    --> ⊢ c j * rexp (-a / s j) - (d - a) * (c j / s j * rexp (-a / s j)) - (d - a) ^ 2 * (|c j| / s j ^ 2 * rexp (-a / s j)) ≤ c j * rexp (-d / s j)
    have x0 : 0 ≤ (d-a)/s j := div_nonneg u (hs j).le
    have e : exp (-d/s j) = exp (-a/s j) * exp (-((d-a)/s j)) := by rw [← exp_add]; congr 1; /-> ⊢ -d / s j = -a / s j + -((d - a) / s j) -/ ring
    have k : ∀ x : ℝ, 0 ≤ x → c j * (1-x) - |c j| * x^2 ≤ c j * exp (-x) := fun x hx => by
      --> x : ℝ;  hx : 0 ≤ x  ⊢ c j * (1 - x) - |c j| * x ^ 2 ≤ c j * rexp (-x)
      have l := add_one_le_exp (-x)
      --> l : -x + 1 ≤ rexp (-x)
      have r : exp (-x) ≤ 1 - x + x^2 := by
        rw [exp_neg]; refine (inv_anti₀ (by linarith) (add_one_le_exp x)).trans ?_
        --> ⊢ (x + 1)⁻¹ ≤ 1 - x + x ^ 2
        rw [inv_le_iff_one_le_mul₀ (by linarith)]; /-> ⊢ 1 ≤ (1 - x + x ^ 2) * (x + 1) -/ linear_combination pow_nonneg hx 3
      have p := abs_nonneg (c j)
      --> p : 0 ≤ |c j|
      linear_combination mul_le_mul_of_nonneg_right (neg_abs_le (c j)) (sub_nonneg.2 l) + |c j| * r
    rw [e]; /-> ⊢ … ≤ c j * (rexp (-a / s j) * rexp (-((d - a) / s j))) -/ linear_combination exp (-a/s j) * k _ x0
  have k1 := (mul_le_mul_of_nonneg_left (le_abs_self (GS n (fun j => c j / s j) s a)) u).trans (mul_le_mul_of_nonneg_right v (abs_nonneg _))
  --> k1 : (d - a) * GS n (fun j => c j / s j) s a ≤ (b - a) * |GS n (fun j => c j / s j) s a|
  have k2 := mul_le_mul_of_nonneg_right (pow_le_pow_left₀ u v 2) (GS_nn (n := n) (c := fun j => |c j| / s j^2) s a fun j _ => by positivity)
  --> k2 : (d - a) ^ 2 * GS n (fun j => |c j| / s j ^ 2) s a ≤ (b - a) ^ 2 * GS n (fun j => |c j| / s j ^ 2) s a
  unfold LO; /-> ⊢ GS n c s a - (b - a) * |GS n (fun j => c j / s j) s a| - (b - a) ^ 2 * GS n (fun j => |c j| / s j ^ 2) s a ≤ GS n c s d -/ linarith
lemma ex_KB (q0 : ℝ) (n c) {s} (hs : ∀ j, 0 < s j) : ∃ w : BT, ∀ x y, w.f (x,y) = q0 + GS n c s (d2 x y) := by
  refine ⟨q0 • 1 + ∑ j ∈ range n, c j • BC.mk (fun p : Space × Space => exp (-d2 p.1 p.2 / s j)) (by unfold d2; fun_prop) ⟨1, fun p => ?_⟩, fun x y => by simp [GS]⟩
  --> j : ℕ;  p : Space × Space  ⊢ |rexp (-d2 p.1 p.2 / s j)| ≤ 1
  rw [abs_exp]; /-> ⊢ rexp (-d2 p.1 p.2 / s j) ≤ 1 -/ simpa using ex_mono (hs j) (d2_nn p.1 p.2)
def PQ (p q : ℝ) : Prop := 0 < p ∧ 1 ≤ p * q
lemma PQ.le {p q p' q' : ℝ} (h : PQ p q) (h1 : p ≤ p') (h2 : q ≤ q') (a b : ℝ) : 2*a*b ≤ p' * a^2 + q' * b^2 := by
  have : 2*a*b ≤ p * a^2 + q * b^2 := le_of_mul_le_mul_left (by linear_combination sq_nonneg (p*a-b) + b^2 * h.2) h.1
  linear_combination this + a^2 * h1 + b^2 * h2
lemma ker {w q : BT} {nw nq N : ℕ} {wc ws qc qs d : ℕ → ℝ} {q0 E1 : ℝ} (hw : ∀ x y, w.f (x,y) = 0 + GS nw wc ws (d2 x y)) (hq : ∀ x y, q.f (x,y) = q0 + GS nq qc qs (d2 x y)) (s1 : ∀ j, 0 < ws j) (s2 : ∀ j, 0 < qs j) (c1 : ∀ j < nw, 0 < wc j) (d0 : d 0 ≤ 0)
    (hN : PQ (E1 - GS nw wc ws (d N)) (q0 - GS nq (fun j => |qc j|) qs (d N))) (h : ∀ i < N, PQ (1/√(d (i+1)) - GS nw wc ws (d i) + E1) (q0 + LO nq qc qs (d i) (d (i+1) - d i))) : Ker w q E1 := by
  intro x y ne a b
  --> x y : Space;  ne : x ≠ y;  a b : ℝ
  --> ⊢ 2 * a * b ≤ (1 / ‖x - y‖ - BC.f w (x, y) + E1) * a ^ 2 + BC.f q (x, y) * b ^ 2
  have r0 : 0 < ‖x - y‖ := norm_pos_iff.2 (sub_ne_zero.2 ne)
  have c2 := fun j hj => (c1 j hj).le
  --> c2 : ∀ j < nw, 0 ≤ wc j
  rw [hw, hq]
  --> ⊢ 2 * a * b ≤ (1 / ‖x - y‖ - (0 + GS nw wc ws (d2 x y)) + E1) * a ^ 2 + (q0 + GS nq qc qs (d2 x y)) * b ^ 2
  rcases cell d (d0.trans (d2_nn x y)) N with h1 | ⟨i, hi, h1, h2⟩
  --> h1 : d N ≤ d2 x y
  · refine hN.le ?_ ?_ a b
    --> ⊢ E1 - GS nw wc ws (d N) ≤ 1 / ‖x - y‖ - (0 + GS nw wc ws (d2 x y)) + E1
    · linarith [GS_mono c2 s1 h1, one_div_pos.2 r0]
    --> ⊢ q0 - GS nq (fun j => |qc j|) qs (d N) ≤ q0 + GS nq qc qs (d2 x y)
    · have k : -GS nq (fun j => |qc j|) qs (d2 x y) ≤ GS nq qc qs (d2 x y) := by
        unfold GS; rw [← sum_neg_distrib]; /-> ⊢ ∑ x_1 ∈ range nq, -((fun j => |qc j|) x_1 * rexp (-d2 x y / qs x_1)) ≤ ∑ j ∈ range nq, qc j * rexp (-d2 x y / qs j) -/ exact sum_le_sum fun j _ => by rw [← neg_mul]; /-> j : ℕ;  x✝ : j ∈ range nq  ⊢ -(fun j => |qc j|) j * rexp (-d2 x y / qs j) ≤ qc j * rexp (-d2 x y / qs j) -/ exact mul_le_mul_of_nonneg_right (neg_abs_le _) (exp_pos _).le
      linarith [GS_mono (n := nq) (fun j _ => abs_nonneg (qc j)) s2 h1]
  --> i : ℕ;  hi : i < N;  h1 : d i ≤ d2 x y;  h2 : d2 x y < d (i + 1)
  · refine (h i hi).le ?_ ?_ a b
    --> ⊢ 1 / √(d (i + 1)) - GS nw wc ws (d i) + E1 ≤ 1 / ‖x - y‖ - (0 + GS nw wc ws (d2 x y)) + E1
    · have := one_div_le_one_div_of_le r0 (le_sqrt_of_sq_le (d2_eq x y ▸ h2.le))
      --> this : 1 / √(d (i + 1)) ≤ 1 / ‖x - y‖
      linarith [GS_mono c2 s1 h1]
    --> ⊢ q0 + LO nq qc qs (d i) (d (i + 1) - d i) ≤ q0 + GS nq qc qs (d2 x y)
    · linarith [LO_le (n := nq) (c := qc) s2 h1 h2.le]
lemma ons1 {s w : ℝ} (hs : 0 < s) (hw : 0 < w) (S : ℕ) (z : ℕ → Space) (x : Cf) (t : ℝ) (y : ℕ → ℝ) :
    2 * ∑ a ∈ range S, y a * ∑ i, exp (-d2 (x i) (z a)/s) * t ≤ (∑ i, ∑ j, w * exp (-d2 (x i) (x j)/s) * (t*t)) + R2 S fun a b => exp (-d2 (z a) (z b)/s)/w * (y a * y b) := by
  obtain ⟨G, hG⟩ : ∃ G : Space → F1, ∀ a b, exp (-d2 a b/s) = ip (G a) (G b) := ⟨fun z => Ga.F ⟨s/2, z, √(1/NN s 0), half_pos hs⟩, fun a b => by
    --> a b : Space
    --> ⊢ rexp (-d2 a b / s) = (ip ((fun z => { s := s / 2, z := z, m := √(1 / NN s 0), hs := ⋯ }.F) a)) ((fun z => { s := s / 2, z := z, m := √(1 / NN s 0), hs := ⋯ }.F) b)
    have := NN_pos hs 0
    --> this : 0 < NN s 0
    rw [ip_ga, ov]; dsimp only; rw [add_halves, mul_self_sqrt (by positivity), NN_eq s (d2 a b)]; /-> ⊢ rexp (-d2 a b / s) = 1 / NN s 0 * (NN s 0 * rexp (-d2 a b / s)) -/ field_simp⟩
  simp only [hG]
  --> ⊢ 2 * ∑ x_1 ∈ range S, y x_1 * ∑ x_2, (ip (G (x x_2))) (G (z x_1)) * t ≤ ∑ x_1, ∑ x_2, w * (ip (G (x x_1))) (G (x x_2)) * (t * t) + R2 S fun a b => (ip (G (z a))) (G (z b)) / w * (y a * y b)
  set u := ∑ i, G (x i) with hu
  set v := ∑ a ∈ range S, y a • G (z a) with hv
  have e1 : ∑ a ∈ range S, y a * ∑ i, ip (G (x i)) (G (z a)) * t = ip u v * t := by
    rw [hv, map_sum, sum_mul]; refine sum_cg fun a _ => ?_
    --> a : ℕ;  x✝ : a < S  ⊢ y a * ∑ i, (ip (G (x i))) (G (z a)) * t = (ip u) (y a • G (z a)) * t
    rw [map_smul, hu, map_sum, LinearMap.sum_apply, ← sum_mul, smul_eq_mul, mul_assoc]
  have e2 : ∑ i, ∑ j, w * ip (G (x i)) (G (x j)) * (t*t) = w * ip u u * (t*t) := by
    simp only [← sum_mul, ← mul_sum, ← map_sum, ← LinearMap.sum_apply, hu]
  have e3 : (R2 S fun a b => ip (G (z a)) (G (z b))/w * (y a * y b)) = ip v v / w := by
    simp only [R2, hv, map_sum, LinearMap.sum_apply, map_smul, LinearMap.smul_apply, smul_eq_mul, mul_sum, sum_div]
    --> ⊢ ∑ x ∈ range S, ∑ x_1 ∈ range S, (ip (G (z x))) (G (z x_1)) / w * (y x * y x_1) = ∑ x ∈ range S, ∑ i ∈ range S, y x * (y i * (ip (G (z i))) (G (z x))) / w
    exact sum_cg fun a _ => sum_cg fun b _ => by rw [ip_comm]; /-> a : ℕ;  x✝¹ : a < S;  b : ℕ;  x✝ : b < S  ⊢ (ip (G (z b))) (G (z a)) / w * (y a * y b) = y a * (y b * (ip (G (z b))) (G (z a))) / w -/ ring
  rw [e1, e2, e3]
  --> ⊢ 2 * ((ip u) v * t) ≤ w * (ip u) u * (t * t) + (ip v) v / w
  have := ip_nn ((w*t) • u - v)
  --> this : 0 ≤ (ip ((w * t) • u - v)) ((w * t) • u - v)
  simp only [map_sub, map_smul, LinearMap.sub_apply, LinearMap.smul_apply, smul_eq_mul, ip_comm v u] at this
  --> this : 0 ≤ w * t * (w * t * (ip u) u - (ip u) v) - (w * t * (ip u) v - (ip v) v)
  refine le_of_mul_le_mul_left ?_ hw
  --> ⊢ w * (2 * ((ip u) v * t)) ≤ w * (w * (ip u) u * (t * t) + (ip v) v / w)
  rw [mul_add, mul_div_cancel₀ _ hw.ne']; /-> ⊢ w * (2 * ((ip u) v * t)) ≤ w * (w * (ip u) u * (t * t)) + (ip v) v -/ linear_combination this
lemma onsg {w : BT} {nw S : ℕ} {wc ws : ℕ → ℝ} {g : ℕ → Ga} {cm : ℕ → ℕ} {W : ℕ → ℕ → ℝ} (hw : ∀ x y, w.f (x,y) = 0 + GS nw wc ws (d2 x y)) (s1 : ∀ j, 0 < ws j) (c1 : ∀ j < nw, 0 < wc j) (hc : ∀ a < S, cm a < nw)
    (hg : ∀ a < S, ∀ x, (g a).f x = 1 * exp (-d2 x (g a).z / ws (cm a))) (hW : ∀ a b, W a b = if cm a = cm b then exp (-d2 (g a).z (g b).z / ws (cm a)) / wc (cm a) else 0) : Ons S (fun s => (g s).F) W w (∑ j ∈ range nw, wc j) := by
  intro x t y
  --> x : Cf;  t : ℝ;  y : ℕ → ℝ
  --> ⊢ 2 * ∑ s ∈ range S, y s * ∑ i, ((fun s => (g s).F) s).f (x i) * t ≤ (S2 fun i j => BC.f w (x i, x j) * (t * t)) + (11 * ∑ j ∈ range nw, wc j) * (t * t) + R2 S fun a b => W a b * (y a * y b)
  have := sum_le_sum fun c (h : c ∈ range nw) => ons1 (s1 c) (c1 c (mem_range.1 h)) S (fun a => (g a).z) x t fun a => if cm a = c then y a else 0
  --> this : ∑ i ∈ range nw, 2 * ∑ a ∈ range S, (if cm a = i then y a else 0) * ∑ i_1, rexp (-d2 (x i_1) (g a).z / ws i) * t ≤ ∑ i ∈ range nw, (∑ i_1, ∑ j, wc i * rexp (-d2 (x i_1) (x j) / ws i) * (t * t) + R2 S fun a b => rexp (-d2 (g a).z (g b).z / ws i) / wc i * ((if cm a = i then y a else 0) * if cm b = i then y b else 0))
  rw [← mul_sum, sum_add_distrib] at this
  --> this : 2 * ∑ i ∈ range nw, … ≤ ∑ x_1 ∈ range nw, ∑ i, ∑ j, wc x_1 * rexp (-d2 (x i) (x j) / ws x_1) * (t * t) + ∑ x ∈ range nw, R2 S fun a b => rexp (-d2 (g a).z (g b).z / ws x) / wc x * ((if cm a = x then y a else 0) * if cm b = x then y b else 0)
  refine (le_of_eq ?_).trans (this.trans (le_of_eq ?_))
  --> ⊢ … = 2 * ∑ i ∈ range nw, ∑ a ∈ range S, (if cm a = i then y a else 0) * ∑ i_1, rexp (-d2 (x i_1) (g a).z / ws i) * t
  · congr 1; rw [sum_comm]; refine sum_cg fun a ha => ?_
    --> a : ℕ;  ha : a < S
    --> ⊢ y a * ∑ i, ((fun s => (g s).F) a).f (x i) * t = ∑ x_1 ∈ range nw, (if cm a = x_1 then y a else 0) * ∑ i, rexp (-d2 (x i) (g a).z / ws x_1) * t
    simp only [ite_mul, zero_mul]; rw [sum_ite_eq, if_pos (mem_range.2 (hc a ha))]
    --> ⊢ y a * ∑ x_1, (g a).F.f (x x_1) * t = y a * ∑ i, rexp (-d2 (x i) (g a).z / ws (cm a)) * t
    congr 1; /-> ⊢ ∑ x_1, (g a).F.f (x x_1) * t = ∑ i, rexp (-d2 (x i) (g a).z / ws (cm a)) * t -/ exact sum_congr rfl fun i _ => by congr 1; /-> i : Fin 11;  x✝ : i ∈ univ  ⊢ (g a).F.f (x i) = rexp (-d2 (x i) (g a).z / ws (cm a)) -/ exact (hg a ha _).trans (one_mul _)
  --> ⊢ (∑ x_1 ∈ range nw, ∑ i, ∑ j, wc x_1 * rexp (-d2 (x i) (x j) / ws x_1) * (t * t) + ∑ x ∈ range nw, R2 S fun a b => rexp (-d2 (g a).z (g b).z / ws x) / wc x * ((if cm a = x then y a else 0) * if cm b = x then y b else 0)) = …
  congr 1
  --> ⊢ ∑ x_1 ∈ range nw, ∑ i, ∑ j, wc x_1 * rexp (-d2 (x i) (x j) / ws x_1) * (t * t) = (S2 fun i j => BC.f w (x i, x j) * (t * t)) + (11 * ∑ j ∈ range nw, wc j) * (t * t)
  · have d0 : ∀ x, d2 x x = 0 := fun x => by simp [d2]
    simp only [S2, sum_erase_eq_sub (mem_univ _), sum_sub_distrib]; simp only [hw, zero_add, GS, d0, neg_zero, zero_div, exp_zero, mul_one, sum_const, card_univ, Fintype.card_fin, nsmul_eq_mul]
    --> ⊢ … = ∑ x_1, ∑ x_2, (∑ j ∈ range nw, wc j * rexp (-d2 (x x_1) (x x_2) / ws j)) * (t * t) - ↑11 * ((∑ x ∈ range nw, wc x) * (t * t)) + (11 * ∑ x ∈ range nw, wc x) * (t * t)
    have : ∀ f : ℕ → Fin 11 → Fin 11 → ℝ, ∑ c ∈ range nw, ∑ i, ∑ j, f c i j * (t*t) = ∑ i, ∑ j, (∑ c ∈ range nw, f c i j) * (t*t) := fun f => by
      --> f : ℕ → Fin 11 → Fin 11 → ℝ
      --> ⊢ ∑ c ∈ range nw, ∑ i, ∑ j, f c i j * (t * t) = ∑ i, ∑ j, (∑ c ∈ range nw, f c i j) * (t * t)
      simp only [sum_mul]; rw [sum_comm]; /-> ⊢ ∑ y, ∑ x ∈ range nw, ∑ j, f x y j * (t * t) = ∑ x, ∑ x_1, ∑ i ∈ range nw, f i x x_1 * (t * t) -/ exact sum_congr rfl fun i _ => sum_comm
    rw [this]; push_cast; /-> ⊢ ∑ i, ∑ j, (∑ c ∈ range nw, wc c * rexp (-d2 (x i) (x j) / ws c)) * (t * t) = … - 11 * ((∑ x ∈ range nw, wc x) * (t * t)) + … -/ ring
  --> ⊢ (∑ x ∈ range nw, …) = R2 S fun a b => W a b * (y a * y b)
  · unfold R2; rw [sum_comm]; refine sum_cg fun a ha => ?_
    --> a : ℕ;  ha : a < S
    --> ⊢ ∑ x ∈ range nw, ∑ b ∈ range S, (fun a b => …) a b = ∑ b ∈ range S, (fun a b => W a b * (y a * y b)) a b
    rw [sum_comm]; refine sum_cg fun b hb => ?_
    --> b : ℕ;  hb : b < S  ⊢ ∑ x ∈ range nw, … = …
    rw [sum_eq_single_of_mem (cm a) (mem_range.2 (hc a ha)) fun c _ h => by simp [h.symm]]
    --> ⊢ (fun a_1 b => rexp (-d2 (g a_1).z (g b).z / ws (cm a)) / wc (cm a) * ((if cm a_1 = cm a then y a_1 else 0) * if cm b = cm a then y b else 0)) a b = …
    by_cases h : cm a = cm b
    --> h : cm a = cm b
    · simp [hW, h]
    --> h : ¬cm a = cm b
    · simp [hW, h, Ne.symm h]
def upb (s a b : ℝ) : ℝ := if (a-b)^2 < s then exp (-(a^2 - (a-b)^2/4)/s) else exp (-(max 0 (min (a*b) (min (a^2) (b^2))))/s)
def dnb (s a b : ℝ) : ℝ := exp (min ((-a^2/s + -b^2/s)/2) (min (-a^2/s) (-b^2/s) + 9/10)) * (1 + -a^2/s - min ((-a^2/s + -b^2/s)/2) (min (-a^2/s) (-b^2/s) + 9/10))
lemma upb_le {s l : ℝ} (hs : 0 < s) (a b : ℝ) (l0 : 0 ≤ l) (l1 : 0 ≤ 1 - l) : exp (-((1-l)*a + l*b)^2/s) ≤ (1-l) * upb s a b + l * upb s b a := by
  unfold upb; rw [show (b-a)^2 = (a-b)^2 by ring, mul_comm b a, min_comm (b^2)]; split_ifs
  --> h✝ : (a - b) ^ 2 < s
  --> ⊢ … ≤ (1 - l) * rexp (-(a ^ 2 - (a - b) ^ 2 / 4) / s) + l * rexp (-(b ^ 2 - (a - b) ^ 2 / 4) / s)
  · refine le_trans ?_ (convexOn_exp.2 (Set.mem_univ _) (Set.mem_univ _) l1 l0 (by ring))
    --> ⊢ … ≤ rexp ((1 - l) • (-(a ^ 2 - (a - b) ^ 2 / 4) / s) + l • (-(b ^ 2 - (a - b) ^ 2 / 4) / s))
    refine (ex_mono hs (a := (1-l)*a^2 + l*b^2 - (a-b)^2/4) (by linear_combination sq_nonneg ((a-b)*(l-1/2)))).trans (le_of_eq ?_)
    --> ⊢ rexp (-((1 - l) * a ^ 2 + l * b ^ 2 - (a - b) ^ 2 / 4) / s) = …
    congr 1; simp only [smul_eq_mul]; /-> ⊢ … / s = (1 - l) * (-(a ^ 2 - (a - b) ^ 2 / 4) / s) + l * (-(b ^ 2 - (a - b) ^ 2 / 4) / s) -/ ring
  --> h✝ : ¬(a - b) ^ 2 < s
  --> ⊢ … ≤ (1 - l) * rexp (-max 0 (min (a * b) (min (a ^ 2) (b ^ 2))) / s) + l * rexp (-max 0 (min (a * b) (min (a ^ 2) (b ^ 2))) / s)
  · rw [← add_mul, sub_add_cancel, one_mul]; refine ex_mono hs (max_le (sq_nonneg _) ?_)
    --> ⊢ min (a * b) (min (a ^ 2) (b ^ 2)) ≤ ((1 - l) * a + l * b) ^ 2
    have h1 := min_le_left (a*b) (min (a^2) (b^2))
    --> h1 : min (a * b) (min (a ^ 2) (b ^ 2)) ≤ a * b
    have h2 := min_le_right (a*b) (min (a^2) (b^2))
    --> h2 : min (a * b) (min (a ^ 2) (b ^ 2)) ≤ min (a ^ 2) (b ^ 2)
    linear_combination 2 * mul_le_mul_of_nonneg_left h1 (mul_nonneg l0 l1) + (1-l)^2 * h2.trans (min_le_left _ _) + l^2 * h2.trans (min_le_right _ _)
lemma dnb_le {s l : ℝ} (hs : 0 < s) (a b : ℝ) (l0 : 0 ≤ l) (l1 : 0 ≤ 1 - l) : (1-l) * dnb s a b + l * dnb s b a ≤ exp (-((1-l)*a + l*b)^2/s) := by
  unfold dnb; rw [add_comm (-b^2/s), min_comm (-b^2/s)]
  --> ⊢ (1 - l) * (rexp (min ((-a ^ 2 / s + -b ^ 2 / s) / 2) (min (-a ^ 2 / s) (-b ^ 2 / s) + 9 / 10)) * (1 + -a ^ 2 / s - min ((-a ^ 2 / s + -b ^ 2 / s) / 2) (min (-a ^ 2 / s) (-b ^ 2 / s) + 9 / 10))) + l * (rexp (min ((-a ^ 2 / s + -b ^ 2 / s) / 2) (min (-a ^ 2 / s) (-b ^ 2 / s) + 9 / 10)) * (1 + -b ^ 2 / s - min ((-a ^ 2 / s + -b ^ 2 / s) / 2) (min (-a ^ 2 / s) (-b ^ 2 / s) + 9 / 10))) ≤ …
  generalize min ((-a^2/s + -b^2/s)/2) _ = p
  --> p : ℝ  ⊢ (1 - l) * (rexp p * (1 + -a ^ 2 / s - p)) + l * (rexp p * (1 + -b ^ 2 / s - p)) ≤ …
  refine le_trans ?_ (ex_mono hs (b := (1-l)*a^2 + l*b^2) (by linear_combination mul_nonneg (mul_nonneg l0 l1) (sq_nonneg (a-b))))
  --> ⊢ … ≤ rexp (-((1 - l) * a ^ 2 + l * b ^ 2) / s)
  have := mul_le_mul_of_nonneg_left (add_one_le_exp (-((1-l)*a^2 + l*b^2)/s - p)) (exp_pos p).le
  --> this : rexp p * (-((1 - l) * a ^ 2 + l * b ^ 2) / s - p + 1) ≤ rexp p * rexp (-((1 - l) * a ^ 2 + l * b ^ 2) / s - p)
  rw [← exp_add, add_sub_cancel] at this; /-> this : rexp p * (-((1 - l) * a ^ 2 + l * b ^ 2) / s - p + 1) ≤ rexp (-((1 - l) * a ^ 2 + l * b ^ 2) / s) -/ linear_combination this
def Gr1 (Q n N : ℕ) (x s z w : ℕ → ℝ) (tb : ℕ → ℕ → ℕ) : Prop := 0 < N ∧ ∀ j < n, 0 ≤ w j ∧ x 0 ≤ z j ∧ z j ≤ x N ∧ (Q ≤ j ∨ tb 0 j = 0 ∧ tb N j = 0 ∧ ∀ i < N, tb i j ≤ w j * dnb (s j) (x i - z j) (x (i+1) - z j) ∧ tb (i+1) j ≤ w j * dnb (s j) (x (i+1) - z j) (x i - z j)) ∧ (j < Q ∨ ∀ i < N, w j * upb (s j) (x i - z j) (x (i+1) - z j) ≤ tb i j ∧ w j * upb (s j) (x (i+1) - z j) (x i - z j) ≤ tb (i+1) j)
def sgq (Q j : ℕ) : ℝ := if j < Q then -1 else 1
lemma Gr1.le {Q n N x s z w tb} (h : Gr1 Q n N x s z w tb) (hs : ∀ j, 0 < s j) {K : ℝ} {r : ℕ → ℝ} (hr : ∀ j, 0 ≤ r j) (hK : ∀ i < N+1, ∑ j ∈ range n, r j * (sgq Q j * tb i j) ≤ K) (y : ℝ) :
    ∑ j ∈ range n, r j * (sgq Q j * (w j * exp (-(y - z j)^2 / s j))) ≤ K := by
  have u0 : ∀ j a b, exp (-a^2/s j) ≤ upb (s j) a b := fun j a b => by simpa using upb_le (hs j) a b le_rfl (by norm_num)
  have en : ∀ i < N+1, (∀ j < n, (x i - z j)^2 ≤ (y - z j)^2 ∧ (j < Q → tb i j = 0) ∧ (¬ j < Q → ∃ b, w j * upb (s j) (x i - z j) b ≤ tb i j)) → ∑ j ∈ range n, r j * (sgq Q j * (w j * exp (-(y - z j)^2 / s j))) ≤ K := fun i hi k => by
    --> i : ℕ;  hi : i < N + 1
    --> k : ∀ j < n, (x i - z j) ^ 2 ≤ (y - z j) ^ 2 ∧ (j < Q → tb i j = 0) ∧ (¬j < Q → ∃ b, w j * upb (s j) (x i - z j) b ≤ ↑(tb i j))
    refine le_trans (sum_le_sum fun j hj => mul_le_mul_of_nonneg_left ?_ (hr j)) (hK i hi)
    --> j : ℕ;  hj : j ∈ range n  ⊢ sgq Q j * (w j * rexp (-(y - z j) ^ 2 / s j)) ≤ sgq Q j * ↑(tb i j)
    obtain ⟨k1, k2, k3⟩ := k j (mem_range.1 hj)
    --> k1 : (x i - z j) ^ 2 ≤ (y - z j) ^ 2;  k2 : j < Q → tb i j = 0
    --> k3 : ¬j < Q → ∃ b, w j * upb (s j) (x i - z j) b ≤ ↑(tb i j)
    have w0 := (h.2 j (mem_range.1 hj)).1
    --> w0 : 0 ≤ w j
    unfold sgq; split_ifs with q
    --> q : j < Q  ⊢ -1 * (w j * rexp (-(y - z j) ^ 2 / s j)) ≤ -1 * ↑(tb i j)
    · rw [k2 q]; push_cast; /-> ⊢ -1 * (w j * rexp (-(y - z j) ^ 2 / s j)) ≤ -1 * 0 -/ linear_combination mul_nonneg w0 (exp_pos (-(y - z j)^2 / s j)).le
    --> q : ¬j < Q  ⊢ 1 * (w j * rexp (-(y - z j) ^ 2 / s j)) ≤ 1 * ↑(tb i j)
    · obtain ⟨b, hb⟩ := k3 q
      --> b : ℝ;  hb : w j * upb (s j) (x i - z j) b ≤ ↑(tb i j)
      linear_combination hb + mul_le_mul_of_nonneg_left ((ex_mono (hs j) k1).trans (u0 j _ b)) w0
  rcases le_total y (x 0) with h0 | h0
  --> h0 : y ≤ x 0
  · refine en 0 (by omega) fun j hj => ?_
    --> j : ℕ;  hj : j < n
    --> ⊢ (x 0 - z j) ^ 2 ≤ (y - z j) ^ 2 ∧ (j < Q → tb 0 j = 0) ∧ (¬j < Q → ∃ b, w j * upb (s j) (x 0 - z j) b ≤ ↑(tb 0 j))
    obtain ⟨-, a, -, c, d⟩ := h.2 j hj
    --> a : x 0 ≤ z j
    --> c : Q ≤ j ∨ tb 0 j = 0 ∧ tb N j = 0 ∧ ∀ i < N, ↑(tb i j) ≤ w j * dnb (s j) (x i - z j) (x (i + 1) - z j) ∧ ↑(tb (i + 1) j) ≤ w j * dnb (s j) (x (i + 1) - z j) (x i - z j)
    --> d : j < Q ∨ ∀ i < N, w j * upb (s j) (x i - z j) (x (i + 1) - z j) ≤ ↑(tb i j) ∧ w j * upb (s j) (x (i + 1) - z j) (x i - z j) ≤ ↑(tb (i + 1) j)
    exact ⟨by linear_combination 2 * mul_nonneg (sub_nonneg.2 h0) (sub_nonneg.2 a) + sq_nonneg (x 0 - y), fun q => (c.resolve_left (by omega)).1, fun q => ⟨_, (d.resolve_left q 0 h.1).1⟩⟩
  --> h0 : x 0 ≤ y
  rcases cell x h0 N with h1 | ⟨i, hi, h1, h2⟩
  --> h1 : x N ≤ y
  · refine en N (by omega) fun j hj => ?_
    --> j : ℕ;  hj : j < n
    --> ⊢ (x N - z j) ^ 2 ≤ (y - z j) ^ 2 ∧ (j < Q → tb N j = 0) ∧ (¬j < Q → ∃ b, w j * upb (s j) (x N - z j) b ≤ ↑(tb N j))
    obtain ⟨-, -, a, c, d⟩ := h.2 j hj
    --> a : z j ≤ x N
    --> c : Q ≤ j ∨ tb 0 j = 0 ∧ tb N j = 0 ∧ ∀ i < N, ↑(tb i j) ≤ w j * dnb (s j) (x i - z j) (x (i + 1) - z j) ∧ ↑(tb (i + 1) j) ≤ w j * dnb (s j) (x (i + 1) - z j) (x i - z j)
    --> d : j < Q ∨ ∀ i < N, w j * upb (s j) (x i - z j) (x (i + 1) - z j) ≤ ↑(tb i j) ∧ w j * upb (s j) (x (i + 1) - z j) (x i - z j) ≤ ↑(tb (i + 1) j)
    obtain ⟨N, rfl⟩ := Nat.exists_eq_add_one.2 h.1
    --> h : Gr1 Q n (N + 1) x s z w tb;  hK : ∀ i < N + 1 + 1, ∑ j ∈ range n, r j * (sgq Q j * ↑(tb i j)) ≤ K
    --> en : ∀ i < N + 1 + 1, …;  h1 : x (N + 1) ≤ y;  a : z j ≤ x (N + 1)
    --> c : Q ≤ j ∨ tb 0 j = 0 ∧ tb (N + 1) j = 0 ∧ ∀ i < N + 1, …;  d : j < Q ∨ ∀ i < N + 1, …
    --> ⊢ (x (N + 1) - z j) ^ 2 ≤ (y - z j) ^ 2 ∧ (j < Q → tb (N + 1) j = 0) ∧ (¬j < Q → ∃ b, w j * upb (s j) (x (N + 1) - z j) b ≤ ↑(tb (N + 1) j))
    exact ⟨by linear_combination 2 * mul_nonneg (sub_nonneg.2 h1) (sub_nonneg.2 a) + sq_nonneg (x (N+1) - y), fun q => (c.resolve_left (by omega)).2.1, fun q => ⟨_, (d.resolve_left q N (by omega)).2⟩⟩
  --> i : ℕ;  hi : i < N;  h1 : x i ≤ y;  h2 : y < x (i + 1)
  obtain ⟨m, l, l1, l0, e, hy⟩ := Icc_subset_segment (𝕜 := ℝ) ⟨h1, h2.le⟩
  --> m l : ℝ;  l1 : 0 ≤ m;  l0 : 0 ≤ l;  e : m + l = 1;  hy : m • x i + l • x (i + 1) = y
  obtain rfl : m = 1 - l := by linarith
  have k := add_le_add (mul_le_mul_of_nonneg_left (hK i (by omega)) l1) (mul_le_mul_of_nonneg_left (hK (i+1) (by omega)) l0)
  --> k : (1 - l) * ∑ j ∈ range n, r j * (sgq Q j * ↑(tb i j)) + l * ∑ j ∈ range n, r j * (sgq Q j * ↑(tb (i + 1) j)) ≤ (1 - l) * K + l * K
  rw [← add_mul, e, one_mul, mul_sum, mul_sum, ← sum_add_distrib] at k
  --> k : ∑ x ∈ range n, ((1 - l) * (r x * (sgq Q x * ↑(tb i x))) + l * (r x * (sgq Q x * ↑(tb (i + 1) x)))) ≤ K
  refine le_trans (sum_le_sum fun j hj => ?_) k
  --> j : ℕ;  hj : j ∈ range n
  --> ⊢ … ≤ (1 - l) * (r j * (sgq Q j * ↑(tb i j))) + l * (r j * (sgq Q j * ↑(tb (i + 1) j)))
  obtain ⟨w0, -, -, c, d⟩ := h.2 j (mem_range.1 hj)
  --> w0 : 0 ≤ w j
  --> c : Q ≤ j ∨ tb 0 j = 0 ∧ tb N j = 0 ∧ ∀ i < N, ↑(tb i j) ≤ w j * dnb (s j) (x i - z j) (x (i + 1) - z j) ∧ ↑(tb (i + 1) j) ≤ w j * dnb (s j) (x (i + 1) - z j) (x i - z j)
  --> d : j < Q ∨ ∀ i < N, w j * upb (s j) (x i - z j) (x (i + 1) - z j) ≤ ↑(tb i j) ∧ w j * upb (s j) (x (i + 1) - z j) (x i - z j) ≤ ↑(tb (i + 1) j)
  rw [mul_left_comm (1-l), mul_left_comm l, ← mul_add]; refine mul_le_mul_of_nonneg_left ?_ (hr j)
  --> ⊢ sgq Q j * (w j * rexp (-(y - z j) ^ 2 / s j)) ≤ (1 - l) * (sgq Q j * ↑(tb i j)) + l * (sgq Q j * ↑(tb (i + 1) j))
  rw [show y - z j = (1-l) * (x i - z j) + l * (x (i+1) - z j) by rw [← hy]; simp only [smul_eq_mul]; /-> ⊢ (1 - l) * x i + l * x (i + 1) - z j = (1 - l) * (x i - z j) + l * (x (i + 1) - z j) -/ ring]
  --> ⊢ sgq Q j * (w j * rexp (-((1 - l) * (x i - z j) + l * (x (i + 1) - z j)) ^ 2 / s j)) ≤ …
  unfold sgq; split_ifs with q
  --> q : j < Q  ⊢ -1 * … ≤ (1 - l) * (-1 * ↑(tb i j)) + l * (-1 * ↑(tb (i + 1) j))
  · obtain ⟨c1, c2⟩ := (c.resolve_left (by omega)).2.2 i hi
    --> c1 : ↑(tb i j) ≤ w j * dnb (s j) (x i - z j) (x (i + 1) - z j)
    --> c2 : ↑(tb (i + 1) j) ≤ w j * dnb (s j) (x (i + 1) - z j) (x i - z j)
    linear_combination mul_le_mul_of_nonneg_left c1 l1 + l * c2 + w j * dnb_le (hs j) (x i - z j) (x (i+1) - z j) l0 l1
  --> q : ¬j < Q  ⊢ 1 * … ≤ (1 - l) * (1 * ↑(tb i j)) + l * (1 * ↑(tb (i + 1) j))
  · obtain ⟨c1, c2⟩ := d.resolve_left q i hi
    --> c1 : w j * upb (s j) (x i - z j) (x (i + 1) - z j) ≤ ↑(tb i j)
    --> c2 : w j * upb (s j) (x (i + 1) - z j) (x i - z j) ≤ ↑(tb (i + 1) j)
    linear_combination mul_le_mul_of_nonneg_left c1 l1 + l * c2 + w j * upb_le (hs j) (x i - z j) (x (i+1) - z j) l0 l1
def Ga.v (g : Ga) (k : ℕ) : ℝ := if k = 3 then g.s else if k = 0 then g.z 0 else if k = 1 then g.z 1 else if k = 2 then g.z 2 else g.m
lemma box3 {Q P Kn : ℕ} {N : ℕ → ℕ} {g : ℕ → Ga} {c : ℕ → ℝ} {x w G : ℕ → ℕ → ℝ} {tb : ℕ → ℕ → ℕ → ℕ} {K : ℝ} (hG : ∀ j k, G j k = (g j).v k) (h : ∀ k < 3, Gr1 Q (Q+P) (N k) (x k) (G · 3) (G · k) (w k) (tb k))
    (hw : ∀ k j, w k j = if k = 0 then 131072 * sgq Q j * c j * G j 4 * NN (G j 3) 0 else 131072) (hK : Kn ≤ 131072^3 * K)
    (hb : ∀ a < N 0 + 1, ∀ b < N 1 + 1, ∀ d < N 2 + 1, ∑ j ∈ range P, tb 0 a (Q+j) * tb 1 b (Q+j) * tb 2 d (Q+j) ≤ Kn + ∑ j ∈ range Q, tb 0 a j * tb 1 b j * tb 2 d j) (y : Space) : ∑ j ∈ range (Q+P), c j * (g j).f y ≤ K := by
  have hs : ∀ j, 0 < G j 3 := fun j => by rw [hG]; /-> j : ℕ  ⊢ 0 < (g j).v 3 -/ exact (g j).hs
  have w1 : ∀ j, w 1 j = 131072 := fun j => hw 1 j
  have w2 : ∀ j, w 2 j = 131072 := fun j => hw 2 j
  refine le_of_mul_le_mul_left (le_trans ?_ hK) (by norm_num)
  --> ⊢ 131072 ^ 3 * ∑ j ∈ range (Q + P), c j * (g j).f y ≤ ↑Kn
  refine (le_of_eq ?_).trans ((h 0 (by omega)).le hs (r := fun j => 131072^2 * exp (-(y 1 - G j 1)^2 / G j 3) * exp (-(y 2 - G j 2)^2 / G j 3)) (fun j => by positivity) (fun a ha => ?_) (y 0))
  --> ⊢ … = ∑ j ∈ range (Q + P), 131072 ^ 2 * rexp (-(y.ofLp 1 - G j 1) ^ 2 / G j 3) * rexp (-(y.ofLp 2 - G j 2) ^ 2 / G j 3) * (sgq Q j * (w 0 j * rexp (-(y.ofLp 0 - G j 0) ^ 2 / G j 3)))
  · rw [mul_sum]; refine sum_cg fun j _ => ?_
    --> j : ℕ;  x✝ : j < Q + P  ⊢ 131072 ^ 3 * (c j * (g j).f y) = …
    rw [Ga.f, NN_eq, hw, d2]; simp only [hG, neg_add, add_div, exp_add]
    unfold sgq; split_ifs <;> simp only [Ga.v] <;> norm_num <;> ring
  --> a : ℕ;  ha : a < N 0 + 1
  --> ⊢ ∑ j ∈ range (Q + P), 131072 ^ 2 * rexp (-(y.ofLp 1 - G j 1) ^ 2 / G j 3) * rexp (-(y.ofLp 2 - G j 2) ^ 2 / G j 3) * (sgq Q j * ↑(tb 0 a j)) ≤ ↑Kn
  refine (le_of_eq ?_).trans ((h 1 (by omega)).le hs (r := fun j => 131072 * tb 0 a j * exp (-(y 2 - G j 2)^2 / G j 3)) (fun j => by positivity) (fun b hb' => ?_) (y 1))
  --> ⊢ … = ∑ j ∈ range (Q + P), 131072 * ↑(tb 0 a j) * rexp (-(y.ofLp 2 - G j 2) ^ 2 / G j 3) * (sgq Q j * (w 1 j * rexp (-(y.ofLp 1 - G j 1) ^ 2 / G j 3)))
  · exact sum_cg fun j _ => by rw [w1]; /-> j : ℕ;  x✝ : j < Q + P  ⊢ … = … * (sgq Q j * (131072 * …)) -/ ring
  --> b : ℕ;  hb' : b < N 1 + 1
  --> ⊢ ∑ j ∈ range (Q + P), 131072 * ↑(tb 0 a j) * … * (sgq Q j * ↑(tb 1 b j)) ≤ ↑Kn
  refine (le_of_eq ?_).trans ((h 2 (by omega)).le hs (r := fun j => tb 0 a j * tb 1 b j) (fun j => by positivity) (fun d hd => ?_) (y 2))
  --> ⊢ … = ∑ j ∈ range (Q + P), ↑(tb 0 a j) * ↑(tb 1 b j) * (sgq Q j * (w 2 j * rexp (-(y.ofLp 2 - G j 2) ^ 2 / G j 3)))
  · exact sum_cg fun j _ => by rw [w2]; /-> j : ℕ;  x✝ : j < Q + P  ⊢ … = ↑(tb 0 a j) * ↑(tb 1 b j) * (sgq Q j * (131072 * …)) -/ ring
  --> d : ℕ;  hd : d < N 2 + 1
  --> ⊢ ∑ j ∈ range (Q + P), ↑(tb 0 a j) * ↑(tb 1 b j) * (sgq Q j * ↑(tb 2 d j)) ≤ ↑Kn
  have := (Nat.cast_le (α := ℝ)).2 (hb a ha b hb' d hd); push_cast at this
  --> this : ∑ x ∈ range P, ↑(tb 0 a (Q + x)) * ↑(tb 1 b (Q + x)) * ↑(tb 2 d (Q + x)) ≤ ↑Kn + ∑ x ∈ range Q, ↑(tb 0 a x) * ↑(tb 1 b x) * ↑(tb 2 d x)
  rw [← sub_le_iff_le_add, sub_eq_neg_add, ← sum_neg_distrib] at this
  --> this : ∑ x ∈ range Q, -(↑(tb 0 a x) * ↑(tb 1 b x) * ↑(tb 2 d x)) + … ≤ ↑Kn
  refine (le_of_eq ?_).trans this
  --> ⊢ … = ∑ x ∈ range Q, -(↑(tb 0 a x) * ↑(tb 1 b x) * ↑(tb 2 d x)) + ∑ x ∈ range P, ↑(tb 0 a (Q + x)) * ↑(tb 1 b (Q + x)) * ↑(tb 2 d (Q + x))
  rw [sum_range_add]; /-> ⊢ ∑ x ∈ range Q, ↑(tb 0 a x) * ↑(tb 1 b x) * (sgq Q x * ↑(tb 2 d x)) + ∑ x ∈ range P, … * (sgq Q (Q + x) * ↑(tb 2 d (Q + x))) = ∑ x ∈ range Q, -(↑(tb 0 a x) * ↑(tb 1 b x) * ↑(tb 2 d x)) + ∑ x ∈ range P, ↑(tb 0 a (Q + x)) * ↑(tb 1 b (Q + x)) * ↑(tb 2 d (Q + x)) -/ congr 1 <;> exact sum_cg fun j hj => by simp [sgq, hj]
end Q
end

-- ===== part K =====
noncomputable section
open MeasureTheory Real Finset
namespace Q
def qf (nq : ℕ) (q0 : ℝ) (qc qs : ℕ → ℝ) (s d : ℝ) : ℝ := q0 + ∑ j ∈ range nq, qc j * (qs j/(s+qs j) * √(qs j/(s+qs j)) * exp (-d/(s+qs j)))
def qint (k : ℝ → ℝ → ℝ) (g h : Ga) : ℝ := g.m * h.m * k (g.s+h.s) (d2 g.z h.z)
lemma Q2_ga {q : BT} {nq q0 qc qs} (hq : ∀ x y, q.f (x,y) = q0 + GS nq qc qs (d2 x y)) (s2 : ∀ j, 0 < qs j) (a b c d : Ga) :
    Q2 q (tp a.F b.F) (tp c.F d.F) = qint (qf nq q0 qc qs) (a.mul c) (b.mul d) := by
  have h1 : HI volume (fun z : Space × Space => (a.mul c).f z.1 * (b.mul d).f z.2) _ := (a.mul c).int.pm (b.mul d).int
  --> h1 : HI volume (fun z => (a.mul c).f z.1 * (b.mul d).f z.2) ((a.mul c).m * (b.mul d).m)
  have h2 := (h1.mul q0).add (HI.lin nq qc fun j => (gk_int (a.mul c) (b.mul d) (s2 j)).mul (π * qs j * √(π * qs j)))
  --> h2 : HI volume (fun x => q0 * ((a.mul c).f x.1 * (b.mul d).f x.2) + ∑ a_1 ∈ range nq, qc a_1 * (π * qs a_1 * √(π * qs a_1) * ((a.mul c).f x.1 * (b.mul d).f x.2 * NN (qs a_1) (d2 x.1 x.2)))) (q0 * ((a.mul c).m * (b.mul d).m) + ∑ a_1 ∈ range nq, qc a_1 * (π * qs a_1 * √(π * qs a_1) * ((a.mul c).m * (b.mul d).m * NN ((a.mul c).s + (b.mul d).s + qs a_1) (d2 (a.mul c).z (b.mul d).z))))
  have hp := pi_pos
  --> hp : 0 < π
  rw [Q2_eq]
  --> ⊢ E2 (q * ((tp a.F) b.F * (tp c.F) d.F)) = qint (qf nq q0 qc qs) (a.mul c) (b.mul d)
  refine ((E2_hi _).uq h2 fun z => ?_).trans ?_
  --> z : Space × Space
  --> ⊢ (w0 z.1 * w0 z.2) ^ 2 * BC.f (q * ((tp a.F) b.F * (tp c.F) d.F)) z = q0 * ((a.mul c).f z.1 * (b.mul d).f z.2) + ∑ a_1 ∈ range nq, qc a_1 * (π * qs a_1 * √(π * qs a_1) * ((a.mul c).f z.1 * (b.mul d).f z.2 * NN (qs a_1) (d2 z.1 z.2)))
  · obtain ⟨x, y⟩ := z
    --> x y : Space
    --> ⊢ (w0 (x, y).1 * w0 (x, y).2) ^ 2 * BC.f (q * ((tp a.F) b.F * (tp c.F) d.F)) (x, y) = q0 * ((a.mul c).f (x, y).1 * (b.mul d).f (x, y).2) + ∑ a_1 ∈ range nq, qc a_1 * (π * qs a_1 * √(π * qs a_1) * ((a.mul c).f (x, y).1 * (b.mul d).f (x, y).2 * NN (qs a_1) (d2 (x, y).1 (x, y).2)))
    have e : ∀ j, qc j * (π * qs j * √(π * qs j) * ((a.mul c).f x * (b.mul d).f y * NN (qs j) (d2 x y))) = (a.mul c).f x * (b.mul d).f y * (qc j * exp (-d2 x y / qs j)) := fun j => by
      --> j : ℕ
      --> ⊢ qc j * (π * qs j * √(π * qs j) * ((a.mul c).f x * (b.mul d).f y * NN (qs j) (d2 x y))) = (a.mul c).f x * (b.mul d).f y * (qc j * rexp (-d2 x y / qs j))
      have := s2 j
      --> this : 0 < qs j
      unfold NN; /-> ⊢ qc j * (π * qs j * √(π * qs j) * ((a.mul c).f x * (b.mul d).f y * (rexp (-d2 x y / qs j) / (π * qs j * √(π * qs j))))) = … -/ field_simp
    simp only [e, ← mul_sum, BC.mul_f, tp_f, hq, GS]
    --> ⊢ (w0 x * w0 y) ^ 2 * ((q0 + ∑ j ∈ range nq, qc j * rexp (-d2 x y / qs j)) * (a.F.f x / w0 x * (b.F.f y / w0 y) * (c.F.f x / w0 x * (d.F.f y / w0 y)))) = q0 * ((a.mul c).f x * (b.mul d).f y) + (a.mul c).f x * (b.mul d).f y * ∑ j ∈ range nq, qc j * rexp (-d2 x y / qs j)
    rw [← Ga.mul_f, ← Ga.mul_f]
    --> ⊢ … = q0 * (a.f x * c.f x * (b.f y * d.f y)) + a.f x * c.f x * (b.f y * d.f y) * …
    have := w0_ne x; have := w0_ne y
    --> this✝ : w0 x ≠ 0;  this : w0 y ≠ 0
    simp only [show ∀ (g : Ga) x, g.F.f x = g.f x from fun _ _ => rfl]
    --> ⊢ (w0 x * w0 y) ^ 2 * (… * (a.f x / w0 x * (b.f y / w0 y) * (c.f x / w0 x * (d.f y / w0 y)))) = …
    generalize ∑ j ∈ range nq, qc j * exp (-d2 x y / qs j) = T
    --> T : ℝ  ⊢ (w0 x * w0 y) ^ 2 * ((q0 + T) * …) = … + a.f x * c.f x * (b.f y * d.f y) * T
    field_simp
  --> ⊢ q0 * ((a.mul c).m * (b.mul d).m) + ∑ a_1 ∈ range nq, qc a_1 * (π * qs a_1 * √(π * qs a_1) * ((a.mul c).m * (b.mul d).m * NN ((a.mul c).s + (b.mul d).s + qs a_1) (d2 (a.mul c).z (b.mul d).z))) = …
  · generalize a.mul c = g; generalize b.mul d = h
    --> g h : Ga
    --> ⊢ q0 * (g.m * h.m) + ∑ a ∈ range nq, qc a * (π * qs a * √(π * qs a) * (g.m * h.m * NN (g.s + h.s + qs a) (d2 g.z h.z))) = qint (qf nq q0 qc qs) g h
    unfold qint qf
    --> ⊢ … = g.m * h.m * (q0 + ∑ j ∈ range nq, qc j * (qs j / (g.s + h.s + qs j) * √(qs j / (g.s + h.s + qs j)) * rexp (-d2 g.z h.z / (g.s + h.s + qs j))))
    rw [mul_add, mul_sum, mul_comm q0]
    --> ⊢ g.m * h.m * q0 + … = g.m * h.m * q0 + ∑ i ∈ range nq, g.m * h.m * (qc i * (qs i / (g.s + h.s + qs i) * √(qs i / (g.s + h.s + qs i)) * rexp (-d2 g.z h.z / (g.s + h.s + qs i))))
    congr 1
    --> ⊢ ∑ a ∈ range nq, qc a * (π * qs a * √(π * qs a) * (g.m * h.m * NN (g.s + h.s + qs a) (d2 g.z h.z))) = ∑ i ∈ range nq, g.m * h.m * (qc i * (qs i / (g.s + h.s + qs i) * √(qs i / (g.s + h.s + qs i)) * rexp (-d2 g.z h.z / (g.s + h.s + qs i))))
    refine sum_cg fun j _ => ?_
    --> j : ℕ;  x✝ : j < nq
    --> ⊢ qc j * (π * qs j * √(π * qs j) * (g.m * h.m * NN (g.s + h.s + qs j) (d2 g.z h.z))) = g.m * h.m * (qc j * (qs j / (g.s + h.s + qs j) * √(qs j / (g.s + h.s + qs j)) * rexp (-d2 g.z h.z / (g.s + h.s + qs j))))
    have h0 := s2 j
    --> h0 : 0 < qs j
    have h1 : 0 < g.s + h.s + qs j := add_pos (add_pos g.hs h.hs) h0
    generalize g.s + h.s + qs j = S at h1
    --> S : ℝ;  h1 : 0 < S
    --> ⊢ qc j * (π * qs j * √(π * qs j) * (g.m * h.m * NN S (d2 g.z h.z))) = g.m * h.m * (qc j * (qs j / S * √(qs j / S) * rexp (-d2 g.z h.z / S)))
    rw [NN, sqrt_mul hp.le, sqrt_mul hp.le, sqrt_div h0.le]
    --> ⊢ qc j * (π * qs j * (√π * √(qs j)) * (g.m * h.m * (rexp (-d2 g.z h.z / S) / (π * S * (√π * √S))))) = g.m * h.m * (qc j * (qs j / S * (√(qs j) / √S) * rexp (-d2 g.z h.z / S)))
    field_simp
def RS (n k : ℕ) (f : ℕ → ℝ) : ℝ := if k < n then ∑ l ∈ range n, f l else f k
def Sp (n : ℕ) (x : ℕ → ℕ → ℝ) : Prop := ∀ k l, ¬(k < n ∧ l < n) → k ≠ l → x k l = 0
lemma Sp.t {n x} (h : Sp n x) : Sp n fun k l => x l k := fun k l a b => h l k (fun c => a c.symm) b.symm
lemma Sp.rs {n L k : ℕ} {x} (h : Sp n x) (hn : n ≤ L) (hk : k < L) (f : ℕ → ℝ) : ∑ l ∈ range L, x k l * f l = RS n k fun l => x k l * f l := by
  unfold RS
  --> ⊢ ∑ l ∈ range L, x k l * f l = if k < n then ∑ l ∈ range n, (fun l => x k l * f l) l else (fun l => x k l * f l) k
  split_ifs with c
  --> c : k < n  ⊢ ∑ l ∈ range L, x k l * f l = ∑ l ∈ range n, (fun l => x k l * f l) l
  · refine (sum_subset (range_subset_range.2 hn) fun l _ b => ?_).symm
    --> l : ℕ;  x✝ : l ∈ range L;  b : l ∉ range n  ⊢ x k l * f l = 0
    rw [mem_range] at b
    --> b : ¬l < n
    rw [h k l (by omega) (by omega), zero_mul]
  --> c : ¬k < n  ⊢ ∑ l ∈ range L, x k l * f l = (fun l => x k l * f l) k
  · refine sum_eq_single_of_mem k (mem_range.2 hk) fun l _ b => ?_
    --> l : ℕ;  x✝ : l ∈ range L;  b : l ≠ k  ⊢ x k l * f l = 0
    rw [h k l (by omega) b.symm, zero_mul]
def ZO (M nm ny : ℕ) (Yi : ℕ → ℕ) (Yv Φ f : ℕ → ℝ) : ℝ := ∑ a ∈ range ny, Yv a * f (Yi a % (M*M)) + ∑ m ∈ range nm, Φ m * f (M*M+m)
def XR (n L : ℕ) (x f : ℕ → ℕ → ℝ) : ℝ := ∑ k ∈ range L, RS n k fun l => x k l * f k l
lemma Sp.xr {n L : ℕ} {x} (h : Sp n x) (hn : n ≤ L) (f : ℕ → ℕ → ℝ) : (R2 L fun k l => x k l * f k l) = XR n L x f :=
  sum_cg fun _ hk => h.rs hn hk _
lemma zz_ap {φ u G : ℕ → F1} {h : ℕ → ℕ → F1} {M nm L ny p q : ℕ} {Φ xi : ℕ → ℕ → ℕ → ℝ} {Y : ℕ → ℕ → ℕ → ℕ → ℝ} {O : ℕ → ℕ → ℝ} {sg Yv : ℕ → ℝ} {Yi : ℕ → ℕ}
    (M0 : 0 < M) (sx : ∀ m k l, xi m k l * sg m = xi m l k)
    (hu : ∀ l, u l = G l - ∑ p ∈ range M, O l p • φ p)
    (hx : ∀ m k, h m k = ∑ l ∈ range L, xi m k l • ((1/2 : ℝ) • u l + ∑ p ∈ range M, O l p • φ p))
    (hY : ∀ r s, Y p q r s = (∑ a ∈ range ny, if Yi a % (M*M) = r*M+s then Yv a else 0) + ∑ m ∈ range nm, Φ m p q * tr2 L (O · r) (O · s) (xi m))
    (l : BT →ₗ[ℝ] ℝ) : l (ZZ φ M nm Φ L Y sg u h p q) = ZO M nm ny Yi Yv (Φ · p q) fun y =>
      l (if y < M*M then tp (φ (y/M)) (φ (y%M)) else lc2 L (xi (y-M*M)) fun i j => tp (G i) (G j)) := by
  obtain ⟨B, hB⟩ : ∃ B : F1 →ₗ[ℝ] F1 →ₗ[ℝ] ℝ, ∀ a b, l (tp a b) = B a b := ⟨tp.compr₂ l, fun _ _ => rfl⟩
  obtain ⟨P, hP⟩ : ∃ P : ℕ → F1, ∀ l, ∑ p ∈ range M, O l p • φ p = P l := ⟨_, fun _ => rfl⟩
  simp only [hP] at hu hx
  --> hu : ∀ (l : ℕ), u l = G l - P l
  --> hx : ∀ (m k : ℕ), h m k = ∑ x ∈ range L, xi m k x • ((1 / 2) • u x + P x)
  have e1 : (R2 M fun r s => (∑ a ∈ range ny, if Yi a % (M*M) = r*M+s then Yv a else 0) * B (φ r) (φ s)) = ∑ a ∈ range ny, Yv a * B (φ (Yi a % (M*M) / M)) (φ (Yi a % (M*M) % M)) := by
    rw [R2, ← sum_flat]
    --> ⊢ ∑ x ∈ range (M * M), (∑ a ∈ range ny, if Yi a % (M * M) = x / M * M + x % M then Yv a else 0) * (B (φ (x / M))) (φ (x % M)) = …
    simp only [Nat.div_add_mod', sum_mul, ite_mul, zero_mul]
    --> ⊢ (∑ x ∈ range (M * M), ∑ x_1 ∈ range ny, if Yi x_1 % (M * M) = x then Yv x_1 * (B (φ (x / M))) (φ (x % M)) else 0) = …
    rw [sum_comm]
    --> ⊢ (∑ y ∈ range ny, ∑ x ∈ range (M * M), if Yi y % (M * M) = x then Yv y * (B (φ (x / M))) (φ (x % M)) else 0) = …
    refine sum_cg fun a _ => ?_
    --> a : ℕ;  x✝ : a < ny
    --> ⊢ (∑ x ∈ range (M * M), if Yi a % (M * M) = x then Yv a * (B (φ (x / M))) (φ (x % M)) else 0) = …
    rw [sum_ite_eq, if_pos (mem_range.2 (Nat.mod_lt _ (Nat.mul_pos M0 M0)))]
  have e2 : ∀ m, (R2 M fun r s => tr2 L (O · r) (O · s) (xi m) * B (φ r) (φ s)) = R2 L fun k l => xi m k l * B (P k) (P l) := fun m => by
    --> m : ℕ
    --> ⊢ (R2 M fun r s => tr2 L (fun x => O x r) (fun x => O x s) (xi m) * (B (φ r)) (φ s)) = R2 L fun k l => xi m k l * (B (P k)) (P l)
    simp only [← hP, bil_R2, tr_R2]
    --> ⊢ (R2 M fun r s => (R2 L fun a b => xi m a b * (O a r * O b s)) * (B (φ r)) (φ s)) = R2 L fun k l => xi m k l * R2 M fun a b => O k a * O l b * (B (φ a)) (φ b)
    have a : ∀ (n : ℕ) (f : ℕ → ℕ → ℝ) (c : ℝ), R2 n f * c = R2 n fun a b => f a b * c := fun n f c => by simp only [R2, sum_mul]
    have b : ∀ (n : ℕ) (f : ℕ → ℕ → ℝ) (c : ℝ), c * R2 n f = R2 n fun a b => c * f a b := fun n f c => by simp only [R2, mul_sum]
    simp only [a, b]
    --> ⊢ (R2 M fun r s => R2 L fun a b => xi m a b * (O a r * O b s) * (B (φ r)) (φ s)) = R2 L fun k l => R2 M fun a b => xi m k l * (O k a * O l b * (B (φ a)) (φ b))
    rw [R2_R2]
    --> ⊢ (R2 L fun c d => R2 M fun a b => xi m c d * (O c a * O d b) * (B (φ a)) (φ b)) = …
    exact R2_ext fun _ _ => R2_ext fun _ _ => by ring
  have e3 : ∀ m, ∑ k ∈ range L, (B (u k) (h m k) + sg m * B (h m k) (u k)) = (R2 L fun k l => xi m k l * B (G k) (G l)) - R2 L fun k l => xi m k l * B (P k) (P l) := fun m => by
    --> m : ℕ
    --> ⊢ ∑ k ∈ range L, ((B (u k)) (h m k) + sg m * (B (h m k)) (u k)) = (R2 L fun k l => xi m k l * (B (G k)) (G l)) - R2 L fun k l => xi m k l * (B (P k)) (P l)
    simp only [hx, map_sum, LinearMap.sum_apply, map_smul, LinearMap.smul_apply, smul_eq_mul, mul_sum, R2]
    --> ⊢ ∑ x ∈ range L, (∑ x_1 ∈ range L, xi m x x_1 * (B (u x)) ((1 / 2) • u x_1 + P x_1) + ∑ i ∈ range L, sg m * (xi m x i * (B ((1 / 2) • u i + P i)) (u x))) = ∑ x ∈ range L, ∑ x_1 ∈ range L, xi m x x_1 * (B (G x)) (G x_1) - ∑ x ∈ range L, ∑ x_1 ∈ range L, xi m x x_1 * (B (P x)) (P x_1)
    rw [sum_add_distrib]
    --> ⊢ ∑ x ∈ range L, … + ∑ x ∈ range L, … = …
    nth_rw 2 [sum_comm]
    --> ⊢ … + ∑ y ∈ range L, ∑ x ∈ range L, sg m * (xi m x y * (B ((1 / 2) • u y + P y)) (u x)) = …
    simp only [← sum_add_distrib, ← sum_sub_distrib]
    --> ⊢ ∑ x ∈ range L, ∑ x_1 ∈ range L, (… + sg m * (xi m x_1 x * (B ((1 / 2) • u x + P x)) (u x_1))) = ∑ x ∈ range L, ∑ x_1 ∈ range L, (xi m x x_1 * (B (G x)) (G x_1) - xi m x x_1 * (B (P x)) (P x_1))
    refine sum_cg fun k _ => sum_cg fun j _ => ?_
    --> k : ℕ;  x✝¹ : k < L;  j : ℕ;  x✝ : j < L
    --> ⊢ xi m k j * (B (u k)) ((1 / 2) • u j + P j) + sg m * (xi m j k * (B ((1 / 2) • u k + P k)) (u j)) = xi m k j * (B (G k)) (G j) - xi m k j * (B (P k)) (P j)
    rw [← sx m k j]
    --> ⊢ … + sg m * (xi m k j * sg m * (B ((1 / 2) • u k + P k)) (u j)) = …
    simp only [hu, map_add, map_sub, map_smul, LinearMap.add_apply, LinearMap.sub_apply, LinearMap.smul_apply, smul_eq_mul]
    --> ⊢ xi m k j * (1 / 2 * ((B (G k)) (G j) - (B (P k)) (G j) - ((B (G k)) (P j) - (B (P k)) (P j))) + ((B (G k)) (P j) - (B (P k)) (P j))) + sg m * (xi m k j * sg m * (1 / 2 * ((B (G k)) (G j) - (B (P k)) (G j)) + (B (P k)) (G j) - (1 / 2 * ((B (G k)) (P j) - (B (P k)) (P j)) + (B (P k)) (P j)))) = …
    have : xi m k j * sg m * sg m = xi m k j := by rw [sx, sx]
    linear_combination (1/2 * (B (G k) (G j) + B (P k) (G j) - B (G k) (P j) - B (P k) (P j))) * this
  have e4 : (R2 M fun r s => Y p q r s * B (φ r) (φ s)) = ∑ a ∈ range ny, Yv a * B (φ (Yi a % (M*M) / M)) (φ (Yi a % (M*M) % M)) + ∑ m ∈ range nm, Φ m p q * R2 L fun k l => xi m k l * B (P k) (P l) := by
    rw [← e1]
    --> ⊢ … = (R2 M fun r s => (∑ a ∈ range ny, if Yi a % (M * M) = r * M + s then Yv a else 0) * (B (φ r)) (φ s)) + …
    simp only [← e2]
    --> ⊢ … = … + ∑ x ∈ range nm, Φ x p q * R2 M fun r s => tr2 L (fun x => O x r) (fun x => O x s) (xi x) * (B (φ r)) (φ s)
    simp only [hY, add_mul, R2, sum_add_distrib]
    congr 1
    --> ⊢ ∑ x ∈ range M, ∑ x_1 ∈ range M, (∑ m ∈ range nm, Φ m p q * tr2 L (fun x_2 => O x_2 x) (fun x => O x x_1) (xi m)) * (B (φ x)) (φ x_1) = ∑ x ∈ range nm, Φ x p q * ∑ x_1 ∈ range M, ∑ x_2 ∈ range M, tr2 L (fun x => O x x_1) (fun x => O x x_2) (xi x) * (B (φ x_1)) (φ x_2)
    simp only [sum_mul, mul_sum, mul_assoc]
    --> ⊢ ∑ x ∈ range M, ∑ x_1 ∈ range M, ∑ x_2 ∈ range nm, Φ x_2 p q * (tr2 L (fun x_3 => O x_3 x) (fun x => O x x_1) (xi x_2) * (B (φ x)) (φ x_1)) = ∑ x ∈ range nm, ∑ x_1 ∈ range M, ∑ i ∈ range M, Φ x p q * (tr2 L (fun x => O x x_1) (fun x => O x i) (xi x) * (B (φ x_1)) (φ i))
    exact (sum_cg fun _ _ => sum_comm).trans sum_comm
  simp only [ZZ, ZO, map_add, lc2_ap, map_sum, map_smul, smul_eq_mul, if_pos (Nat.mod_lt _ (Nat.mul_pos M0 M0)), if_neg (Nat.not_lt.2 (Nat.le_add_right _ _)), Nat.add_sub_cancel_left, hB, e3, e4, mul_sub, sum_sub_distrib]
  ring
def QB (n L M : ℕ) (C : ℕ → ℕ → ℝ) (xi TM : ℕ → ℕ → ℕ → ℝ) (QO : ℕ → ℕ → ℕ → ℕ → ℝ) (x y : ℕ) : ℝ :=
  if x < M*M then (if y < M*M then QO (x/M) (y/M) (x%M) (y%M) else tr2 n (C (x/M)) (C (x%M)) (TM (y-M*M)))
  else (if y < M*M then tr2 n (C (y/M)) (C (y%M)) (TM (x-M*M)) else XR n L (xi (x-M*M)) (TM (y-M*M)))
lemma Q2_comm (q a b) : Q2 q a b = Q2 q b a := by rw [Q2_eq, Q2_eq, mul_comm a]
theorem kk {qq : BT} {g : ℕ → Ga} {u : ℕ → F1} {h : ℕ → ℕ → F1} {n M nm L : ℕ} {ny : ℕ → ℕ → ℕ} {Φ xi Yv TM : ℕ → ℕ → ℕ → ℝ} {Y qi QO : ℕ → ℕ → ℕ → ℕ → ℝ} {O C : ℕ → ℕ → ℝ} {sg : ℕ → ℝ} {Yi : ℕ → ℕ → ℕ → ℕ}
    (M0 : 0 < M) (hn : n ≤ L) (sp : ∀ m, Sp n (xi m)) (sx : ∀ m k l, xi m k l * sg m = xi m l k)
    (hu : ∀ l, u l = (g l).F - ∑ p ∈ range M, O l p • orb n g (C p))
    (hx : ∀ m k, h m k = ∑ l ∈ range L, xi m k l • ((1/2 : ℝ) • u l + ∑ p ∈ range M, O l p • orb n g (C p)))
    (hY : ∀ p q r s, Y p q r s = (∑ a ∈ range (ny p q), if Yi p q a % (M*M) = r*M+s then Yv p q a else 0) + ∑ m ∈ range nm, Φ m p q * ∑ k ∈ range L, O k r * RS n k fun l => xi m k l * O l s)
    (hq : ∀ i k j l, Q2 qq (tp (g i).F (g j).F) (tp (g k).F (g l).F) = qi i k j l)
    (hT : ∀ m i j, TM m i j = XR n L (xi m) fun k l => qi i k j l)
    (hO : ∀ a c b d, QO a c b d = tr2 n (C a) (C c) fun i k => tr2 n (C b) (C d) (qi i k)) (p q r s : ℕ) :
    Q2 qq (ZZ (fun p => orb n g (C p)) M nm Φ L Y sg u h p q) (ZZ (fun p => orb n g (C p)) M nm Φ L Y sg u h r s) =
      ZO M nm (ny p q) (Yi p q) (Yv p q) (Φ · p q) fun x => ZO M nm (ny r s) (Yi r s) (Yv r s) (Φ · r s) (QB n L M C xi TM QO x) := by
  have z := fun p q => zz_ap (φ := fun p => orb n g (C p)) (G := fun l => (g l).F) (Y := Y) (Φ := Φ) (nm := nm) (p := p) (q := q) (ny := ny p q) (Yi := Yi p q) (Yv := Yv p q) M0 sx hu hx fun r s => by
    --> ⊢ Y p q r s = (∑ a ∈ range (ny p q), if Yi p q a % (M * M) = r * M + s then Yv p q a else 0) + ∑ m ∈ range nm, Φ m p q * tr2 L (fun x => O x r) (fun x => O x s) (xi m)
    rw [hY]; congr 1
    --> ⊢ (∑ m ∈ range nm, Φ m p q * ∑ k ∈ range L, O k r * RS n k fun l => xi m k l * O l s) = …
    refine sum_cg fun m _ => congrArg _ (sum_cg fun k hk => congrArg _ ?_)
    --> m : ℕ;  x✝ : m < nm;  k : ℕ;  hk : k < L
    --> ⊢ (RS n k fun l => xi m k l * O l s) = ∑ b ∈ range L, (fun x => O x s) b * xi m k b
    rw [← (sp m).rs hn hk]; /-> ⊢ ∑ l ∈ range L, xi m k l * O l s = ∑ b ∈ range L, (fun x => O x s) b * xi m k b -/ exact sum_cg fun _ _ => mul_comm _ _
  --> z : ∀ (p q : ℕ) (l : BT →ₗ[ℝ] ℝ), l (ZZ (fun p => orb n g (C p)) M nm Φ L Y sg u h p q) = ZO M nm (ny p q) (Yi p q) (Yv p q) (fun x => Φ x p q) fun y => l (if y < M * M then (tp (orb n g (C (y / M)))) (orb n g (C (y % M))) else lc2 L (xi (y - M * M)) fun i j => (tp (g i).F) (g j).F)
  have t : ∀ m i j, Q2 qq (lc2 L (xi m) fun i j => tp (g i).F (g j).F) (tp (g i).F (g j).F) = TM m i j := fun m i j => by
    --> m i j : ℕ
    --> ⊢ ((Q2 qq) (lc2 L (xi m) fun i j => (tp (g i).F) (g j).F)) ((tp (g i).F) (g j).F) = TM m i j
    rw [Q2_comm, lc2_ap, hT, (sp m).xr hn]; /-> ⊢ (XR n L (xi m) fun a b => ((Q2 qq) ((tp (g i).F) (g j).F)) ((tp (g a).F) (g b).F)) = XR n L (xi m) fun k l => qi i k j l -/ simp only [hq]
  have o : ∀ (l : BT →ₗ[ℝ] ℝ) a b, l (tp (orb n g a) (orb n g b)) = tr2 n a b fun i j => l (tp (g i).F (g j).F) := fun l a b => bil_lc (tp.compr₂ l) n n _ _ a b
  rw [Q2_comm, z]
  --> ⊢ (ZO M nm (ny p q) (Yi p q) (Yv p q) (fun x => Φ x p q) fun y => ((Q2 qq) …) (if y < M * M then (tp (orb n g (C (y / M)))) (orb n g (C (y % M))) else lc2 L (xi (y - M * M)) fun i j => (tp (g i).F) (g j).F)) = …
  congr 1; funext x
  --> x : ℕ
  --> ⊢ … (if x < M * M then (tp (orb n g (C (x / M)))) (orb n g (C (x % M))) else lc2 L (xi (x - M * M)) fun i j => (tp (g i).F) (g j).F) = …
  rw [Q2_comm, z]
  --> ⊢ (ZO M nm (ny r s) (Yi r s) (Yv r s) (fun x => Φ x r s) fun y => ((Q2 qq) …) (if y < M * M then (tp (orb n g (C (y / M)))) (orb n g (C (y % M))) else lc2 L (xi (y - M * M)) fun i j => (tp (g i).F) (g j).F)) = …
  congr 1; funext y
  --> y : ℕ  ⊢ … = QB n L M C xi TM QO x y
  unfold QB
  --> ⊢ … = if x < M * M then if y < M * M then QO (x / M) (y / M) (x % M) (y % M) else tr2 n (C (x / M)) (C (x % M)) (TM (y - M * M)) else if y < M * M then tr2 n (C (y / M)) (C (y % M)) (TM (x - M * M)) else XR n L (xi (x - M * M)) (TM (y - M * M))
  split_ifs
  --> h✝¹ : x < M * M;  h✝ : y < M * M
  --> ⊢ ((Q2 qq) ((tp (orb n g (C (x / M)))) (orb n g (C (x % M))))) ((tp (orb n g (C (y / M)))) (orb n g (C (y % M)))) = QO (x / M) (y / M) (x % M) (y % M)
  · rw [Q2_comm, o, hO]
    --> ⊢ (tr2 n (C (x / M)) (C (x % M)) fun i j => ((Q2 qq) …) ((tp (g i).F) (g j).F)) = tr2 n (C (x / M)) (C (y / M)) fun i k => tr2 n (C (x % M)) (C (y % M)) (qi i k)
    simp only [Q2_comm qq (tp (orb n g _) _), o, hq]
    --> ⊢ (tr2 n (C (x / M)) (C (x % M)) fun i j => tr2 n (C (y / M)) (C (y % M)) fun i_1 j_1 => qi i i_1 j j_1) = …
    refine sum_cg fun i _ => congrArg _ ?_
    --> i : ℕ;  x✝ : i < n
    --> ⊢ ∑ b ∈ range n, C (x % M) b * (fun i j => …) i b = ∑ b ∈ range n, C (y / M) b * (fun i k => …) i b
    exact sum_sw n n _ _ _
  --> h✝¹ : x < M * M;  h✝ : ¬y < M * M
  --> ⊢ ((Q2 qq) ((tp (orb n g (C (x / M)))) (orb n g (C (x % M))))) (lc2 L (xi (y - M * M)) fun i j => (tp (g i).F) (g j).F) = …
  · rw [Q2_comm, o]; /-> ⊢ (tr2 n (C (x / M)) (C (x % M)) fun i j => ((Q2 qq) …) ((tp (g i).F) (g j).F)) = … -/ simp only [t]
  --> h✝¹ : ¬x < M * M;  h✝ : y < M * M
  --> ⊢ ((Q2 qq) (lc2 L (xi (x - M * M)) fun i j => (tp (g i).F) (g j).F)) ((tp (orb n g (C (y / M)))) (orb n g (C (y % M)))) = …
  · rw [o]; /-> ⊢ (tr2 n (C (y / M)) (C (y % M)) fun i j => … ((tp (g i).F) (g j).F)) = … -/ simp only [t]
  --> h✝¹ : ¬x < M * M;  h✝ : ¬y < M * M
  --> ⊢ ((Q2 qq) (lc2 L (xi (x - M * M)) fun i j => (tp (g i).F) (g j).F)) (lc2 L (xi (y - M * M)) fun i j => (tp (g i).F) (g j).F) = …
  · rw [Q2_comm, lc2_ap, (sp _).xr hn]; /-> ⊢ (XR n L (xi (x - M * M)) fun a b => ((Q2 qq) …) ((tp (g a).F) (g b).F)) = … -/ simp only [t]
theorem rh {n L nm : ℕ} {xi GX : ℕ → ℕ → ℕ → ℝ} {Γ : ℕ → ℕ → ℝ} (hn : n ≤ L) (sp : ∀ m, Sp n (xi m))
    (hG : ∀ m k b, GX m k b = RS n b fun l => xi m l b * Γ k l) : ∀ a < L, ∀ b < L,
    (∑ m ∈ range nm, RS n a fun k => xi m k a * GX m k b) = ∑ m ∈ range nm, tr2 L (xi m · a) (xi m · b) Γ := fun a ha b hb =>
  sum_cg fun m _ => by
    --> ⊢ (RS n a fun k => xi m k a * GX m k b) = tr2 L (fun x => xi m x a) (fun x => xi m x b) Γ
    rw [← (sp m).t.rs hn ha]
    --> ⊢ ∑ l ∈ range L, xi m l a * GX m l b = tr2 L (fun x => xi m x a) (fun x => xi m x b) Γ
    exact sum_cg fun k _ => by rw [hG, ← (sp m).t.rs hn hb]
theorem dir {g : ℕ → Ga} {u φ : ℕ → F1} {h : ℕ → ℕ → F1} {n L M : ℕ} {xi GX : ℕ → ℕ → ℕ → ℝ} {Γ O Sw : ℕ → ℕ → ℝ} (hn : n ≤ L) (sp : ∀ m, Sp n (xi m))
    (hG : ∀ m k b, GX m k b = RS n b fun l => xi m l b * Γ k l)
    (hu : ∀ l, u l = (g l).F - ∑ p ∈ range M, O l p • φ p)
    (hx : ∀ m k, h m k = ∑ l ∈ range L, xi m k l • ((1/2 : ℝ) • u l + ∑ p ∈ range M, O l p • φ p))
    (hS : ∀ k l, Sw k l = (ov (g k) (g l) + ∑ p ∈ range M, O l p * ip (φ p) (g k).F + ∑ p ∈ range M, O k p * (ip (φ p) (g l).F + ∑ q ∈ range M, O l q * ip (φ p) (φ q))) / 4) (a b : ℕ) :
    (R2 L fun k l => Γ k l * ip (h a k) (h b l)) = R2 L fun k l => (RS n k fun j => xi a k j * Sw j l) * GX b k l := by
  obtain ⟨w, hw⟩ : ∃ w : ℕ → F1, ∀ l, (1/2 : ℝ) • u l + ∑ p ∈ range M, O l p • φ p = w l := ⟨_, fun _ => rfl⟩
  have e : ∀ k l, ip (w k) (w l) = Sw k l := fun k l => by
    --> k l : ℕ  ⊢ (ip (w k)) (w l) = Sw k l
    have : ∀ l, w l = (1/2 : ℝ) • ((g l).F + ∑ p ∈ range M, O l p • φ p) := fun l => by rw [← hw, hu]; /-> ⊢ (1 / 2) • ((g l).F - ∑ p ∈ range M, O l p • φ p) + ∑ p ∈ range M, O l p • φ p = (1 / 2) • ((g l).F + ∑ p ∈ range M, O l p • φ p) -/ module
    rw [this k, hS]
    --> ⊢ (ip ((1 / 2) • ((g k).F + ∑ p ∈ range M, O k p • φ p))) (w l) = (ov (g k) (g l) + ∑ p ∈ range M, O l p * (ip (φ p)) (g k).F + ∑ p ∈ range M, O k p * ((ip (φ p)) (g l).F + ∑ q ∈ range M, O l q * (ip (φ p)) (φ q))) / 4
    simp only [map_smul, map_add, map_sum, LinearMap.smul_apply, LinearMap.add_apply, LinearMap.sum_apply, smul_eq_mul]
    --> ⊢ 1 / 2 * ((ip (g k).F) (w l) + ∑ x ∈ range M, O k x * (ip (φ x)) (w l)) = …
    simp only [this l, map_smul, map_add, map_sum, smul_eq_mul, ip_ga, ip_comm (g k).F (φ _), mul_left_comm _ (1/2 : ℝ), ← mul_sum]
    --> ⊢ 1 / 2 * (1 / 2 * (ov (g k) (g l) + ∑ x ∈ range M, O l x * (ip (φ x)) (g k).F) + 1 / 2 * ∑ i ∈ range M, O k i * ((ip (φ i)) (g l).F + ∑ x ∈ range M, O l x * (ip (φ i)) (φ x))) = (ov (g k) (g l) + ∑ x ∈ range M, O l x * (ip (φ x)) (g k).F + …) / 4
    ring
  simp only [hw] at hx
  --> hx : ∀ (m k : ℕ), h m k = ∑ x ∈ range L, xi m k x • w x
  refine sum_cg fun k hk => ?_
  --> k : ℕ;  hk : k < L
  --> ⊢ ∑ b_1 ∈ range L, (fun k l => Γ k l * (ip (h a k)) (h b l)) k b_1 = ∑ b_1 ∈ range L, (fun k l => …) k b_1
  have : ∀ l, ip (h a k) (h b l) = ∑ j ∈ range L, xi b l j * RS n k fun i => xi a k i * Sw i j := fun l => by
    --> l : ℕ  ⊢ (ip (h a k)) (h b l) = ∑ j ∈ range L, xi b l j * RS n k fun i => xi a k i * Sw i j
    rw [hx b, map_sum]
    --> ⊢ ∑ x ∈ range L, (ip (h a k)) (xi b l x • w x) = ∑ j ∈ range L, xi b l j * RS n k fun i => xi a k i * Sw i j
    refine sum_cg fun j _ => ?_
    --> j : ℕ;  x✝ : j < L  ⊢ (ip (h a k)) (xi b l j • w j) = xi b l j * RS n k fun i => xi a k i * Sw i j
    rw [← (sp a).rs hn hk]
    --> ⊢ (ip (h a k)) (xi b l j • w j) = xi b l j * ∑ l ∈ range L, xi a k l * Sw l j
    simp only [hx, map_smul, map_sum, LinearMap.smul_apply, LinearMap.sum_apply, smul_eq_mul, e]
  simp only [this]
  --> ⊢ (∑ x ∈ range L, Γ k x * ∑ j ∈ range L, xi b x j * RS n k fun i => xi a k i * Sw i j) = ∑ x ∈ range L, (RS n k fun j => xi a k j * Sw j x) * GX b k x
  rw [sum_as]
  --> ⊢ (∑ l ∈ range L, (∑ x ∈ range L, Γ k x * xi b x l) * RS n k fun i => xi a k i * Sw i l) = …
  refine sum_cg fun l hl => ?_
  --> l : ℕ;  hl : l < L
  --> ⊢ ((∑ x ∈ range L, Γ k x * xi b x l) * RS n k fun i => xi a k i * Sw i l) = (RS n k fun j => xi a k j * Sw j l) * GX b k l
  rw [hG, ← (sp b).t.rs hn hl, mul_comm]
  --> ⊢ (RS n k fun i => xi a k i * Sw i l) * ∑ x ∈ range L, Γ k x * xi b x l = (RS n k fun j => xi a k j * Sw j l) * ∑ l_1 ∈ range L, xi b l_1 l * Γ k l_1
  exact congrArg _ (sum_cg fun _ _ => mul_comm _ _)
end Q
end

-- ===== part Jc =====
noncomputable section
open MeasureTheory Real Finset Numerics
namespace Q
theorem pos_p (s : ℝ) : 0 < Numerics.pos s := lt_max_of_lt_right (by norm_num)
theorem CCf_eq {s d : ℝ} (hs : 0 < s) (hd : 0 ≤ d) : CCf s d = CC s d := by
  unfold CCf
  --> ⊢ (if s < 1234567891234 * d then erf √(d / s) / √d else 2 / √(π * s) * boys 0 (d / s)) = CC s d
  split_ifs with h
  --> h : s < 1234567891234 * d  ⊢ erf √(d / s) / √d = CC s d
  · rw [CC_erf hs (by linarith)]; rfl
  --> h : ¬s < 1234567891234 * d  ⊢ 2 / √(π * s) * boys 0 (d / s) = CC s d
  · rw [CC_boys hs]; /-> ⊢ 2 / √(π * s) * boys 0 (d / s) = 2 / √(π * s) * ∫ (t : ℝ) in 0..1, rexp (-(d / s) * t ^ 2) -/ simp only [Numerics.boys, mul_zero, pow_zero, one_mul]
def mkG (D : ℕ → ℝ) : Ga := ⟨Numerics.pos (D 3), WithLp.toLp 2 fun k : Fin 3 => D k, D 4, pos_p _⟩
def Rp (g : Ga) (v : ℕ → ℝ) : Prop := v 0 = g.z 0 ∧ v 1 = g.z 1 ∧ v 2 = g.z 2 ∧ v 3 = g.s ∧ v 4 = g.m
def vD2 (a b : ℕ → ℝ) : ℝ := (a 0 - b 0)^2 + (a 1 - b 1)^2 + (a 2 - b 2)^2
def vPK (f : ℝ → ℝ → ℝ) (a b : ℕ → ℝ) : ℝ := a 4 * b 4 * f (a 3 + b 3) (vD2 a b)
def vMUL (a b : ℕ → ℝ) (k : ℕ) : ℝ := if k = 3 then a 3 * b 3/(a 3 + b 3) else if k < 3 then (b 3 * a k + a 3 * b k)/(a 3 + b 3) else vPK NNf a b
def vKIN (a b : ℕ → ℝ) : ℝ := vPK NNf a b * (3/(a 3 + b 3) - 2 * vD2 a b/(a 3 + b 3)^2)
theorem Rp_mk (D : ℕ → ℝ) : Rp (mkG D) (fun k => if k = 3 then Numerics.pos (D 3) else D k) := ⟨rfl, rfl, rfl, rfl, rfl⟩
section
variable {g h : Ga} {a b : ℕ → ℝ}
theorem Rp.d2 (r : Rp g a) (t : Rp h b) : vD2 a b = d2 g.z h.z := by
  simp only [vD2, Q.d2, r.1, r.2.1, r.2.2.1, t.1, t.2.1, t.2.2.1]
theorem Rp.pk (r : Rp g a) (t : Rp h b) (f) : vPK f a b = g.m * h.m * f (g.s + h.s) (Q.d2 g.z h.z) := by
  simp only [vPK, r.d2 t, r.2.2.2.1, r.2.2.2.2, t.2.2.2.1, t.2.2.2.2]
theorem Rp.ov (r : Rp g a) (t : Rp h b) : vPK NNf a b = ov g h := r.pk t _
theorem Rp.cou (r : Rp g a) (t : Rp h b) : vPK CCf a b = cou g h := by
  rw [r.pk t, CCf_eq (add_pos g.hs h.hs) (by unfold Q.d2; positivity)]; /-> ⊢ g.m * h.m * CC (g.s + h.s) (Q.d2 g.z h.z) = Q.cou g h -/ rfl
theorem Rp.kin (r : Rp g a) (t : Rp h b) : vKIN a b = kin g h := by
  simp only [vKIN, Q.kin, r.ov t, r.d2 t, r.2.2.2.1, t.2.2.2.1]
theorem Rp.mul (r : Rp g a) (t : Rp h b) : Rp (g.mul h) (vMUL a b) := by
  refine ⟨?_, ?_, ?_, ?_, ?_⟩ <;>
  simp [vMUL, Ga.mul, r.ov t, r.1, r.2.1, r.2.2.1, t.1, t.2.1, t.2.2.1, r.2.2.2.1, t.2.2.2.1]
theorem Rp.ite (c : Prop) [Decidable c] (r : Rp g a) (t : Rp h b) : Rp (if c then g else h) (fun k => if c then a k else b k) := by
  by_cases k : c <;> simp only [k, if_true, if_false] <;> assumption
theorem Rp.v (r : Rp g a) : ∀ k < 5, a k = g.v k := by
  intro k hk
  --> k : ℕ;  hk : k < 5
  interval_cases k
  --> hk : 0 < 5  ⊢ a 0 = g.v 0
  exacts [r.1, r.2.1, r.2.2.1, r.2.2.2.1, r.2.2.2.2]
end
theorem tri_sym (f : ℕ → ℕ → ℝ) (h : ∀ a b, f a b = f b a) (a b : ℕ) :
    (if min a b ≤ max a b then f (min a b) (max a b) else 0) = f a b := by
  rw [if_pos (by omega)]
  --> ⊢ f (min a b) (max a b) = f a b
  rcases le_total a b with k | k
  --> k : a ≤ b
  · rw [min_eq_left k, max_eq_right k]
  --> k : b ≤ a
  · rw [min_eq_right k, max_eq_left k, h]
theorem d2_sy (a b : Space) : d2 a b = d2 b a := by unfold d2; ring
theorem cou_sy (g h : Ga) : cou g h = cou h g := by unfold cou; /-> ⊢ g.m * h.m * CC (g.s + h.s) (d2 g.z h.z) = h.m * g.m * CC (h.s + g.s) (d2 h.z g.z) -/ rw [d2_sy, add_comm g.s, mul_comm g.m]
theorem ov_sy (g h : Ga) : ov g h = ov h g := by rw [← ip_ga, ← ip_ga, ip_comm]
theorem mul_sy (g h : Ga) : g.mul h = h.mul g := by
  simp only [Ga.mul, ov_sy g h, add_comm g.s h.s, mul_comm g.s h.s, Ga.mk.injEq, true_and, and_true]
  --> ⊢ (WithLp.toLp 2 fun k => (h.s * g.z.ofLp k + g.s * h.z.ofLp k) / (h.s + g.s)) = WithLp.toLp 2 fun k => (g.s * h.z.ofLp k + h.s * g.z.ofLp k) / (h.s + g.s)
  congr 1; funext k; /-> k : Fin 3  ⊢ (h.s * g.z.ofLp k + g.s * h.z.ofLp k) / (h.s + g.s) = (g.s * h.z.ofLp k + h.s * g.z.ofLp k) / (h.s + g.s) -/ rw [add_comm]
theorem qint_sy (k) (g h : Ga) : qint k g h = qint k h g := by
  unfold qint; /-> ⊢ g.m * h.m * k (g.s + h.s) (d2 g.z h.z) = h.m * g.m * k (h.s + g.s) (d2 h.z g.z) -/ rw [mul_comm g.m, add_comm g.s, d2_sy]
end Q
end

-- ===== part Jp =====
noncomputable section
open MeasureTheory Real Finset Numerics
namespace Q
theorem Zf_eq (a) : Zn a = Zf a := by
  rcases a with _ | _ | a <;> simp [Zn, Zf]
theorem Rf_eq (a) (k : Fin 3) : Rn a k = Rf a k := by
  have h (a : ℕ) : ¬ a + 1 + 1 + 1 + 1 < 4 := by omega
  rcases a with _ | _ | _ | _ | a <;> fin_cases k <;> simp [Rn, Rf, h]
theorem vnf_eq (t) : vnn t = vnf t := by
  refine sum_congr rfl fun a _ => sum_congr rfl fun b _ => ?_
  --> a : ℕ;  x✝¹ : a ∈ range 5;  b : ℕ;  x✝ : b ∈ range a
  --> ⊢ Zn b * Zn a / ‖t • Rn b - t • Rn a‖ = Zf b * Zf a / √((t * Rf b 0 - t * Rf a 0) ^ 2 + (t * Rf b 1 - t * Rf a 1) ^ 2 + (t * Rf b 2 - t * Rf a 2) ^ 2)
  rw [Zf_eq, Zf_eq, ← sqrt_sq (norm_nonneg _), ← d2_eq]
  --> ⊢ Zf b * Zf a / √(d2 (t • Rn b) (t • Rn a)) = …
  simp only [d2, PiLp.smul_apply, Rf_eq]; /-> ⊢ Zf b * Zf a / √((t • Rf b ↑0 - t • Rf a ↑0) ^ 2 + (t • Rf b ↑1 - t • Rf a ↑1) ^ 2 + (t • Rf b ↑2 - t • Rf a ↑2) ^ 2) = … -/ rfl
theorem Rp.v4 {g a} (r : Rp g a) (k : ℕ) : a (if k < 4 then k else 4) = g.v k := by
  split_ifs with h
  --> h : k < 4  ⊢ a k = g.v k
  · exact r.v k (by omega)
  --> h : ¬k < 4  ⊢ a 4 = g.v k
  · rw [r.2.2.2.2, Ga.v, if_neg, if_neg, if_neg, if_neg] <;> omega
theorem nucF (H : Facts) : NucF JN Nc1 lab Zf ncc ns dn C0n epn := (H.1)
theorem kerF (H : Facts) {w q : BT} (hw : ∀ x y, w.f (x,y) = 0 + GS nw wc ws (d2 x y)) (hq : ∀ x y, q.f (x,y) = q0d + GS nq qc qs (d2 x y)) : Ker w q E1n :=
  ker (d := de) (N := Nc2) hw hq (fun _ => pos_p _) (fun _ => pos_p _) (H.2.1) (by simp [de]) (H.2.2.1) (H.2.2.2.1)
def Mir (e : ℕ) (g h : Ga) : Prop := (∀ k : Fin 3, h.z k = mirs e k * g.z k) ∧ h.s = g.s ∧ h.m = g.m
theorem mirs_sq (e k) : mirs e k ^ 2 = 1 := by unfold mirs; /-> ⊢ (if k = 0 ∧ e % 2 = 1 ∨ k = 1 ∧ 2 ≤ e then -1 else 1) ^ 2 = 1 -/ split_ifs <;> norm_num
theorem mirs_3 (e) : mirs e 3 = 1 := by simp [mirs]
theorem mirs_4 (e) : mirs e 4 = 1 := by simp [mirs]
theorem Mir.dd {e g g' h h'} (r : Mir e g g') (t : Mir e h h') : d2 g'.z h'.z = d2 g.z h.z := by
  unfold d2; /-> ⊢ (g'.z.ofLp 0 - h'.z.ofLp 0) ^ 2 + (g'.z.ofLp 1 - h'.z.ofLp 1) ^ 2 + (g'.z.ofLp 2 - h'.z.ofLp 2) ^ 2 = (g.z.ofLp 0 - h.z.ofLp 0) ^ 2 + (g.z.ofLp 1 - h.z.ofLp 1) ^ 2 + (g.z.ofLp 2 - h.z.ofLp 2) ^ 2 -/ simp only [r.1, t.1, ← mul_sub, mul_pow, mirs_sq, one_mul]
theorem Mir.co {e g g' h h'} (r : Mir e g g') (t : Mir e h h') : cou g' h' = cou g h := by
  unfold cou; /-> ⊢ g'.m * h'.m * CC (g'.s + h'.s) (d2 g'.z h'.z) = g.m * h.m * CC (g.s + h.s) (d2 g.z h.z) -/ rw [r.dd t, r.2.1, r.2.2, t.2.1, t.2.2]
theorem Mir.mul {e g g' h h'} (r : Mir e g g') (t : Mir e h h') : Mir e (g.mul h) (g'.mul h') := by
  refine ⟨fun k => ?_, ?_, ?_⟩
  --> k : Fin 3  ⊢ (g'.mul h').z.ofLp k = mirs e ↑k * (g.mul h).z.ofLp k
  · show (h'.s * g'.z k + g'.s * h'.z k)/(g'.s+h'.s) = mirs e k * ((h.s*g.z k+g.s*h.z k)/(g.s+h.s))
    rw [r.1, t.1, r.2.1, t.2.1]; /-> ⊢ (h.s * (mirs e ↑k * g.z.ofLp k) + g.s * (mirs e ↑k * h.z.ofLp k)) / (g.s + h.s) = … -/ ring
  --> ⊢ (g'.mul h').s = (g.mul h).s
  · show g'.s*h'.s/(g'.s+h'.s) = g.s*h.s/(g.s+h.s)
    rw [r.2.1, t.2.1]
  --> ⊢ (g'.mul h').m = (g.mul h).m
  · show ov g' h' = ov g h
    unfold ov; /-> ⊢ g'.m * h'.m * NN (g'.s + h'.s) (d2 g'.z h'.z) = g.m * h.m * NN (g.s + h.s) (d2 g.z h.z) -/ rw [r.dd t, r.2.1, r.2.2, t.2.1, t.2.2]
theorem Mir_mk {e} {D D' : ℕ → ℝ} (h : ∀ k < 3, D' k = mirs e k * D k) (a : D' 3 = D 3) (b : D' 4 = D 4) : Mir e (mkG D) (mkG D') :=
  ⟨fun k => h k k.2, congrArg Numerics.pos a, b⟩
theorem Rf_m (e a k) : Rf (mirl e a) k = mirs e k * Rf a k := by
  by_cases h : e % 2 = 1 <;> rcases k with _ | _ | k <;> rcases a with _ | _ | _ | _ | a <;> simp [Rf, mirl, mirs, h]
theorem eq2 {a b : ℝ} (h : a ≤ b ∧ b ≤ a) : a = b := le_antisymm h.1 h.2
theorem sum_inv {n m : ℕ} {p : ℕ → ℕ} {f g : ℕ → ℝ} (e : m = n) (h : ∀ j < n, p j < n ∧ p (p j) = j) (k : ∀ j < n, f (p j) = g j) :
    ∑ j ∈ range m, f j = ∑ j ∈ range n, g j := by
  subst e
  --> h : ∀ j < m, p j < m ∧ p (p j) = j;  k : ∀ j < m, f (p j) = g j
  --> ⊢ ∑ j ∈ range m, f j = ∑ j ∈ range m, g j
  exact (sum_nbij' p p (fun j a => mem_range.2 (h j (mem_range.1 a)).1) (fun j a => mem_range.2 (h j (mem_range.1 a)).1)
    (fun j a => (h j (mem_range.1 a)).2) (fun j a => (h j (mem_range.1 a)).2) (fun j a => (k j (mem_range.1 a)).symm)).symm

theorem sum_invN {n : ℕ} (σ : ℕ → ℕ) {f g : ℕ → ℕ} (h : ∀ j < n, σ j < n ∧ σ (σ j) = j ∧ f j = g (σ j)) : ∑ j ∈ range n, f j = ∑ j ∈ range n, g j :=
  Finset.sum_bij' (fun j _ => σ j) (fun j _ => σ j) (fun j hj => mem_range.2 (h j (mem_range.1 hj)).1) (fun j hj => mem_range.2 (h j (mem_range.1 hj)).1)
    (fun j hj => (h j (mem_range.1 hj)).2.1) (fun j hj => (h j (mem_range.1 hj)).2.1) (fun j hj => (h j (mem_range.1 hj)).2.2)
theorem box_sym {Q P Kn : ℕ} {N : ℕ → ℕ} {tb : ℕ → ℕ → ℕ → ℕ} {σ τ : ℕ → ℕ → ℕ}
    (h1 : ∀ m < 2, ∀ j < Q, σ m j < Q ∧ σ m (σ m j) = j ∧ ∀ k < 3, ∀ i < N k + 1, tb k i j = tb k (if k = m then N k - i else i) (σ m j))
    (h2 : ∀ m < 2, ∀ j < P, τ m j < P ∧ τ m (τ m j) = j ∧ ∀ k < 3, ∀ i < N k + 1, tb k i (Q+j) = tb k (if k = m then N k - i else i) (Q + τ m j))
    (hb : ∀ a < N 0 / 2 + 1, ∀ b < N 1 / 2 + 1, ∀ d < N 2 + 1, ∑ j ∈ range P, tb 0 a (Q+j) * tb 1 b (Q+j) * tb 2 d (Q+j) ≤ Kn + ∑ j ∈ range Q, tb 0 a j * tb 1 b j * tb 2 d j) :
    ∀ a < N 0 + 1, ∀ b < N 1 + 1, ∀ d < N 2 + 1, ∑ j ∈ range P, tb 0 a (Q+j) * tb 1 b (Q+j) * tb 2 d (Q+j) ≤ Kn + ∑ j ∈ range Q, tb 0 a j * tb 1 b j * tb 2 d j := by
  let R : ℕ → ℕ → ℕ → Prop := fun a b d => ∑ j ∈ range P, tb 0 a (Q+j) * tb 1 b (Q+j) * tb 2 d (Q+j) ≤ Kn + ∑ j ∈ range Q, tb 0 a j * tb 1 b j * tb 2 d j
  have key : ∀ m < 2, ∀ a < N 0 + 1, ∀ b < N 1 + 1, ∀ d < N 2 + 1, R (if 0 = m then N 0 - a else a) (if 1 = m then N 1 - b else b) (if 2 = m then N 2 - d else d) → R a b d := by
    intro m hm a ha b hb d hd h
    --> m : ℕ;  hm : m < 2;  a : ℕ;  ha : a < N 0 + 1;  b : ℕ;  hb : b < N 1 + 1;  d : ℕ;  hd : d < N 2 + 1
    --> h : R (if 0 = m then N 0 - a else a) (if 1 = m then N 1 - b else b) (if 2 = m then N 2 - d else d)
    refine le_of_eq_of_le (sum_invN (τ m) fun j hj => ?_) (le_of_le_of_eq h (congrArg (Kn + ·) (sum_invN (σ m) fun j hj => ?_).symm))
    --> j : ℕ;  hj : j < P
    --> ⊢ τ m j < P ∧ τ m (τ m j) = j ∧ tb 0 a (Q + j) * tb 1 b (Q + j) * tb 2 d (Q + j) = tb 0 (if 0 = m then N 0 - a else a) (Q + τ m j) * tb 1 (if 1 = m then N 1 - b else b) (Q + τ m j) * tb 2 (if 2 = m then N 2 - d else d) (Q + τ m j)
    · obtain ⟨p, q, r⟩ := h2 m hm j hj
      --> p : τ m j < P;  q : τ m (τ m j) = j
      --> r : ∀ k < 3, ∀ i < N k + 1, tb k i (Q + j) = tb k (if k = m then N k - i else i) (Q + τ m j)
      exact ⟨p, q, by rw [r 0 (by omega) a ha, r 1 (by omega) b hb, r 2 (by omega) d hd]⟩
    --> j : ℕ;  hj : j < Q
    --> ⊢ σ m j < Q ∧ σ m (σ m j) = j ∧ tb 0 a j * tb 1 b j * tb 2 d j = tb 0 (if 0 = m then N 0 - a else a) (σ m j) * tb 1 (if 1 = m then N 1 - b else b) (σ m j) * tb 2 (if 2 = m then N 2 - d else d) (σ m j)
    · obtain ⟨p, q, r⟩ := h1 m hm j hj
      --> p : σ m j < Q;  q : σ m (σ m j) = j
      --> r : ∀ k < 3, ∀ i < N k + 1, tb k i j = tb k (if k = m then N k - i else i) (σ m j)
      exact ⟨p, q, by rw [r 0 (by omega) a ha, r 1 (by omega) b hb, r 2 (by omega) d hd]⟩
  have k1 : ∀ a < N 0 / 2 + 1, ∀ b < N 1 + 1, ∀ d < N 2 + 1, R a b d := by
    intro a ha b hb' d hd
    --> a : ℕ;  ha : a < N 0 / 2 + 1;  b : ℕ;  hb' : b < N 1 + 1;  d : ℕ;  hd : d < N 2 + 1
    by_cases h : b < N 1 / 2 + 1
    --> h : b < N 1 / 2 + 1
    · exact hb a ha b h d hd
    --> h : ¬b < N 1 / 2 + 1
    · exact key 1 (by omega) a (by omega) b hb' d hd (hb a ha (N 1 - b) (by omega) d hd)
  intro a ha b hb' d hd
  --> a : ℕ;  ha : a < N 0 + 1;  b : ℕ;  hb' : b < N 1 + 1;  d : ℕ;  hd : d < N 2 + 1
  by_cases h : a < N 0 / 2 + 1
  --> h : a < N 0 / 2 + 1
  · exact k1 a h b hb' d hd
  --> h : ¬a < N 0 / 2 + 1
  · exact key 0 (by omega) a ha b hb' d hd (k1 (N 0 - a) (by omega) b hb' d hd)
theorem box_fast (tb : ℕ → ℕ → ℕ → ℕ) (X Z : ℕ → ℕ) (u : ℕ → ℕ → ℕ) (v : ℕ → ℕ) (nA nB nD nQ nP nK : ℕ)
    (h1 : ∀ a, a < nA → ∀ b, b < nB → ∀ j, j < nQ + nP → X (u a b + j) = tb 0 a j * tb 1 b j)
    (h2 : ∀ d, d < nD → ∀ j, j < nQ + nP → Z (v d + j) = tb 2 d j)
    (h3 : ∀ a, a < nA → ∀ b, b < nB → ∀ d, d < nD → (∑ j ∈ Finset.range nP, X (u a b + nQ + j) * Z (v d + nQ + j)) ≤ nK + ∑ j ∈ Finset.range nQ, X (u a b + j) * Z (v d + j)) :
    ∀ a, a < nA → ∀ b, b < nB → ∀ d, d < nD → (∑ j ∈ Finset.range nP, tb 0 a (nQ + j) * tb 1 b (nQ + j) * tb 2 d (nQ + j)) ≤ nK + ∑ j ∈ Finset.range nQ, tb 0 a j * tb 1 b j * tb 2 d j := by
  intro a ha b hb d hd
  --> a : ℕ;  ha : a < nA;  b : ℕ;  hb : b < nB;  d : ℕ;  hd : d < nD
  have e1 : (∑ j ∈ Finset.range nP, X (u a b + nQ + j) * Z (v d + nQ + j)) = ∑ j ∈ Finset.range nP, tb 0 a (nQ + j) * tb 1 b (nQ + j) * tb 2 d (nQ + j) := by
    refine Finset.sum_congr rfl fun j hj => ?_
    --> j : ℕ;  hj : j ∈ range nP
    --> ⊢ X (u a b + nQ + j) * Z (v d + nQ + j) = tb 0 a (nQ + j) * tb 1 b (nQ + j) * tb 2 d (nQ + j)
    have hj' : nQ + j < nQ + nP := Nat.add_lt_add_left (Finset.mem_range.1 hj) _
    rw [Nat.add_assoc, Nat.add_assoc, h1 a ha b hb _ hj', h2 d hd _ hj']
  have e2 : (∑ j ∈ Finset.range nQ, X (u a b + j) * Z (v d + j)) = ∑ j ∈ Finset.range nQ, tb 0 a j * tb 1 b j * tb 2 d j := by
    refine Finset.sum_congr rfl fun j hj => ?_
    --> j : ℕ;  hj : j ∈ range nQ  ⊢ X (u a b + j) * Z (v d + j) = tb 0 a j * tb 1 b j * tb 2 d j
    have hj' : j < nQ + nP := Nat.lt_add_right _ (Finset.mem_range.1 hj)
    rw [h1 a ha b hb _ hj', h2 d hd _ hj']
  rw [← e1, ← e2]
  --> ⊢ ∑ j ∈ range nP, X (u a b + nQ + j) * Z (v d + nQ + j) ≤ nK + ∑ j ∈ range nQ, X (u a b + j) * Z (v d + j)
  exact h3 a ha b hb d hd
end Q
end

-- ===== part Ju =====
noncomputable section
open MeasureTheory Real Finset Numerics
namespace Q
def ug (i : ℕ) : Ga := mkG (ugr i)
theorem rug (i) : Rp (ug i) (uG i) := Rp_mk _
theorem rup (a b) : Rp ((ug a).mul (ug b)) (uP a b) := (rug a).mul (rug b)
theorem ubb (H : Facts) : ∃ e ∈ En 1, e < UU := by
  have eo : uOv = fun a b => ov (ug a) (ug b) := funext fun a => funext fun b => (rug a).ov (rug b)
  have orth := gram (n := un) (M := uM) (g := ug) uC0 uS uU (fun p q => by rw [← eo]; rfl) (fun p a => by rw [uU]; rfl) (H.2.2.2.2.1) uC (fun _ _ => rfl)
  --> orth : ∀ p < uM, ∀ q < uM, (ip (orb un ug (uC p))) (orb un ug (uC q)) = dl p q
  refine ub orth uK uo uc ugp (H.2.2.2.2.2.2.1) UU uW (fun p q r s => ?_) (H.2.2.2.2.2.2.2.1)
  --> p q r s : ℕ
  --> ⊢ uW p q r s = (tr2 un (uC p) (uC q) fun a b => tr2 un (uC r) (uC s) fun c d => cou ((ug a).mul (ug b)) ((ug c).mul (ug d))) / 2 + dl r s * (((tr2 un (uC p) (uC q) fun a b => kin (ug a) (ug b)) - tr2 un (uC p) (uC q) fun a b => vnu 1 ((ug a).mul (ug b))) / 10 + dl p q * (vnn 1 - UU) / 110)
  have e1 : (fun a b => kin (ug a) (ug b)) = uKi := funext fun a => funext fun b => ((rug a).kin (rug b)).symm
  have e2 : (fun a b => vnu 1 ((ug a).mul (ug b))) = uVn := funext fun a => funext fun b => by
    --> a b : ℕ  ⊢ vnu 1 ((ug a).mul (ug b)) = uVn a b
    obtain ⟨h0, h1, h2, h3, h4⟩ := rup a b
    --> h0 : uP a b 0 = ((ug a).mul (ug b)).z.ofLp 0;  h1 : uP a b 1 = ((ug a).mul (ug b)).z.ofLp 1
    --> h2 : uP a b 2 = ((ug a).mul (ug b)).z.ofLp 2;  h3 : uP a b 3 = ((ug a).mul (ug b)).s
    --> h4 : uP a b 4 = ((ug a).mul (ug b)).m
    refine sum_congr rfl fun c _ => ?_
    --> c : ℕ;  x✝ : c ∈ range 5
    --> ⊢ Zn c * (((ug a).mul (ug b)).m * CC ((ug a).mul (ug b)).s (d2 ((ug a).mul (ug b)).z (1 • Rn c))) = Zf c * (uP a b 4 * CCf (uP a b 3) ((uP a b 0 - Rf c 0) ^ 2 + (uP a b 1 - Rf c 1) ^ 2 + (uP a b 2 - Rf c 2) ^ 2))
    rw [h0, h1, h2, h3, h4, CCf_eq (Ga.hs _) (by positivity), one_smul, Zf_eq, d2, Rf_eq, Rf_eq, Rf_eq]; /-> ⊢ Zf c * (((ug a).mul (ug b)).m * CC ((ug a).mul (ug b)).s ((((ug a).mul (ug b)).z.ofLp 0 - Rf c ↑0) ^ 2 + (((ug a).mul (ug b)).z.ofLp 1 - Rf c ↑1) ^ 2 + (((ug a).mul (ug b)).z.ofLp 2 - Rf c ↑2) ^ 2)) = Zf c * (((ug a).mul (ug b)).m * CC ((ug a).mul (ug b)).s ((((ug a).mul (ug b)).z.ofLp 0 - Rf c 0) ^ 2 + (((ug a).mul (ug b)).z.ofLp 1 - Rf c 1) ^ 2 + (((ug a).mul (ug b)).z.ofLp 2 - Rf c 2) ^ 2)) -/ rfl
  have e3 (a) (ha : a < un) (b) (hb : b < un) : (ug (upa (upx a b))).mul (ug (upB (upx a b))) = (ug a).mul (ug b) := by
    obtain ⟨h, k⟩ := (H.2.2.2.2.2.1) a ha b hb
    --> h : upa (upx a b) = min a b;  k : upB (upx a b) = max a b
    rw [h, k]
    --> ⊢ (ug (min a b)).mul (ug (max a b)) = (ug a).mul (ug b)
    rcases le_total a b with l | l
    --> l : a ≤ b
    · rw [min_eq_left l, max_eq_right l]
    --> l : b ≤ a
    · rw [min_eq_right l, max_eq_left l, mul_sy]
  have e4 (x y) : uE1 x y = cou ((ug (upa x)).mul (ug (upB x))) ((ug (upa y)).mul (ug (upB y))) := by
    refine Eq.trans ?_ (tri_sym (fun x y => cou ((ug (upa x)).mul (ug (upB x))) ((ug (upa y)).mul (ug (upB y)))) (fun _ _ => cou_sy _ _) x y)
    --> ⊢ uE1 x y = if min x y ≤ max x y then cou ((ug (upa (min x y))).mul (ug (upB (min x y)))) ((ug (upa (max x y))).mul (ug (upB (max x y)))) else 0
    rw [← (rup _ _).cou (rup _ _)]; /-> ⊢ uE1 x y = if min x y ≤ max x y then vPK CCf (uP (upa (min x y)) (upB (min x y))) (uP (upa (max x y)) (upB (max x y))) else 0 -/ rfl
  have e5 : (tr2 un (uC p) (uC q) fun a b => tr2 un (uC r) (uC s) fun c d => cou ((ug a).mul (ug b)) ((ug c).mul (ug d))) =
      tr2 un (uC p) (uC q) fun a b => tr2 un (uC r) (uC s) fun c d => uE1 (upx a b) (upx c d) :=
    tr_cg (fun _ _ => rfl) (fun _ _ => rfl) fun a ha b hb => tr_cg (fun _ _ => rfl) (fun _ _ => rfl) fun c hc d hd => by
      --> a : ℕ;  ha : a < un;  b : ℕ;  hb : b < un;  c : ℕ;  hc : c < un;  d : ℕ;  hd : d < un
      --> ⊢ cou ((ug a).mul (ug b)) ((ug c).mul (ug d)) = uE1 (upx a b) (upx c d)
      rw [e4, e3 a ha b hb, e3 c hc d hd]
  rw [e1, e2, e5, vnf_eq]; /-> ⊢ uW p q r s = (tr2 un (uC p) (uC q) fun a b => tr2 un (uC r) (uC s) fun c d => uE1 (upx a b) (upx c d)) / 2 + dl r s * ((tr2 un (uC p) (uC q) uKi - tr2 un (uC p) (uC q) uVn) / 10 + dl p q * (vnf 1 - UU) / 110) -/ rfl
end Q
end

-- ===== part JlA =====
noncomputable section
open MeasureTheory Real Finset Numerics
namespace Q
def g_A (i : ℕ) : Ga := mkG (gd_A i)
def vl_A (i : ℕ) : Ga := mkG (vd_A i)
theorem rg_A (i) : Rp (g_A i) (G_A i) := Rp_mk _
theorem rv_A (i) : Rp (vl_A i) (VL_A i) := Rp_mk _
theorem mV_A (H : Facts) {e i} (he : e < 4) (hi : i < S_A + J_A) : Mir e (vl_A i) (vl_A (sV_A e i)) := by
  have h : vls_A (sV_A e i) = vls_A i ∧ vlc_A (sV_A e i) = vlc_A i ∧ ∀ k < 3, vlz_A (sV_A e i) k = mirs e k * vlz_A i k := by
    unfold vls_A vlc_A vlz_A
    --> ⊢ ((if sV_A e i < S_A then wsd (cm_A (sV_A e i)) else nsd (sV_A e i - S_A)) = if i < S_A then wsd (cm_A i) else nsd (i - S_A)) ∧ ((if sV_A e i < S_A then 1 else ncc (sV_A e i - S_A)) = if i < S_A then 1 else ncc (i - S_A)) ∧ ∀ k < 3, (if sV_A e i < S_A then od_A (sV_A e i) k else tt_A * Rf (lab (sV_A e i - S_A)) k) = mirs e k * if i < S_A then od_A i k else tt_A * Rf (lab (i - S_A)) k
    by_cases c : i < S_A
    --> c : i < S_A
    · obtain ⟨a, b⟩ := (H.2.2.2.2.2.2.2.2.2.2.2.1) e he i c
      --> a : sV_A e i < S_A;  b : cm_A (sV_A e i) = cm_A i
      simp only [if_pos a, if_pos c, b, true_and]
      --> ⊢ ∀ k < 3, od_A (sV_A e i) k = mirs e k * od_A i k
      exact fun k hk => eq2 ((H.2.2.2.2.2.2.2.2.2.2.2.2.1) e he i c k hk)
    --> c : ¬i < S_A
    · obtain ⟨a, b, p, q⟩ := ((H.2.2.2.2.2.2.2.2.2.2.2.2.2.1) e he i hi).resolve_left c
      --> a : S_A ≤ sV_A e i;  b : lab (sV_A e i - S_A) = mirl e (lab (i - S_A))
      --> p : nsd (sV_A e i - S_A) ≤ nsd (i - S_A) ∧ nsd (i - S_A) ≤ nsd (sV_A e i - S_A)
      --> q : ncc (sV_A e i - S_A) ≤ ncc (i - S_A) ∧ ncc (i - S_A) ≤ ncc (sV_A e i - S_A)
      simp only [if_neg (not_lt.2 a), if_neg c, b, eq2 p, eq2 q, true_and, Rf_m]
      --> ⊢ ∀ k < 3, tt_A * (mirs e k * Rf (lab (i - S_A)) k) = mirs e k * (tt_A * Rf (lab (i - S_A)) k)
      intro k _; /-> k : ℕ;  a✝ : k < 3 -/ ring
  refine Mir_mk (fun k hk => ?_) ?_ ?_ <;> unfold vd_A
  --> k : ℕ;  hk : k < 3
  --> ⊢ (if k = 3 then vls_A (sV_A e i) else if k = 4 then vlc_A (sV_A e i) / NNf (pos (vls_A (sV_A e i))) 0 else vlz_A (sV_A e i) k) = mirs e k * if k = 3 then vls_A i else if k = 4 then vlc_A i / NNf (pos (vls_A i)) 0 else vlz_A i k
  · simp only [if_neg (show ¬k = 3 by omega), if_neg (show ¬k = 4 by omega)]; /-> ⊢ vlz_A (sV_A e i) k = mirs e k * vlz_A i k -/ exact h.2.2 k hk
  --> ⊢ (if 3 = 3 then vls_A (sV_A e i) else if 3 = 4 then vlc_A (sV_A e i) / NNf (pos (vls_A (sV_A e i))) 0 else vlz_A (sV_A e i) 3) = if 3 = 3 then vls_A i else if 3 = 4 then vlc_A i / NNf (pos (vls_A i)) 0 else vlz_A i 3
  · exact h.1
  --> ⊢ (if 4 = 3 then vls_A (sV_A e i) else if 4 = 4 then vlc_A (sV_A e i) / NNf (pos (vls_A (sV_A e i))) 0 else vlz_A (sV_A e i) 4) = if 4 = 3 then vls_A i else if 4 = 4 then vlc_A i / NNf (pos (vls_A i)) 0 else vlz_A i 4
  · rw [h.1, h.2.1]; /-> ⊢ (if 4 = 3 then vls_A i else if 4 = 4 then vlc_A i / NNf (pos (vls_A i)) 0 else vlz_A (sV_A e i) 4) = … -/ rfl
theorem mG_A (H : Facts) {e i} (he : e < 4) (hi : i < L_A + F_A) : Mir e (g_A i) (g_A (sG_A e i)) := by
  unfold g_A gd_A
  --> ⊢ Mir e (mkG fun k => if i < L_A + F0_A then gr_A i k else vd_A (S_A + (J0_A + (i - (L_A + F0_A)))) k) (mkG fun k => if sG_A e i < L_A + F0_A then gr_A (sG_A e i) k else vd_A (S_A + (J0_A + (sG_A e i - (L_A + F0_A)))) k)
  by_cases c : i < L_A + F0_A
  --> c : i < L_A + F0_A
  · simp only [if_pos c, if_pos ((H.2.2.2.2.2.2.2.2.1) e he i c)]
    --> ⊢ Mir e (mkG fun k => gr_A i k) (mkG fun k => gr_A (sG_A e i) k)
    have h (k) (hk : k < 5) := eq2 ((H.2.2.2.2.2.2.2.2.2.1) e he i c k hk)
    --> h : ∀ k < 5, gr_A (sG_A e i) k = mirs e k * gr_A i k
    refine Mir_mk (fun k hk => h k (by omega)) ?_ ?_
    --> ⊢ gr_A (sG_A e i) 3 = gr_A i 3
    · rw [h 3 (by omega), mirs_3, one_mul]
    --> ⊢ gr_A (sG_A e i) 4 = gr_A i 4
    · rw [h 4 (by omega), mirs_4, one_mul]
  --> c : ¬i < L_A + F0_A
  · obtain ⟨a, b, p⟩ := ((H.2.2.2.2.2.2.2.2.2.2.1) e he i hi).resolve_left c
    --> a : L_A + F0_A ≤ sG_A e i;  b : S_A + (J0_A + (i - (L_A + F0_A))) < S_A + J_A
    --> p : S_A + (J0_A + (sG_A e i - (L_A + F0_A))) = sV_A e (S_A + (J0_A + (i - (L_A + F0_A))))
    simp only [if_neg c, if_neg (not_lt.2 a), p]
    --> ⊢ Mir e (mkG fun k => …) (mkG fun k => vd_A (sV_A e (S_A + (J0_A + (i - (L_A + F0_A))))) k)
    exact mV_A H he b
end Q
end

-- ===== part JoA =====
noncomputable section
open MeasureTheory Real Finset Numerics
namespace Q
def V_A : F1 := ∑ j ∈ range J_A, (vl_A (S_A+j)).F - ∑ s ∈ range S_A, cs_A s • (vl_A s).F
def uu_A (l : ℕ) : F1 := (g_A l).F - ∑ p ∈ range M_A, O_A l p • orb n_A g_A (C_A p)
def hm_A (m k : ℕ) : F1 := ∑ l ∈ range L_A, xi_A m k l • ((1/2 : ℝ) • uu_A l + ∑ p ∈ range M_A, O_A l p • orb n_A g_A (C_A p))
theorem rc_A (b) : Rp (chg (L_A+F_A) n_A g_A vl_A b) (CH_A b) := Rp.ite _ (rg_A _) ((rv_A _).mul (rg_A _))
theorem Ov_e_A (a b) : ov (g_A a) (g_A b) = Ov_A a b := ((rg_A a).ov (rg_A b)).symm
theorem mC_A (H : Facts) {e a j} (he : e < 4) (ha : a < NB_A) (hj : j < ynx_A a) :
    Mir e (chg (L_A+F_A) n_A g_A vl_A (a+j*n_A)) (chg (L_A+F_A) n_A g_A vl_A (ypc_A e a j)) := by
  unfold chg
  --> ⊢ Mir e (if a + j * n_A < L_A + F_A then g_A (a + j * n_A) else (vl_A ((a + j * n_A - (L_A + F_A)) / n_A)).mul (g_A ((a + j * n_A - (L_A + F_A)) % n_A))) (if ypc_A e a j < L_A + F_A then g_A (ypc_A e a j) else (vl_A ((ypc_A e a j - (L_A + F_A)) / n_A)).mul (g_A ((ypc_A e a j - (L_A + F_A)) % n_A)))
  rcases (H.2.2.2.2.2.2.2.2.2.2.2.2.2.2.2.2.2.2.2.2.2.1) e he a ha j hj with ⟨p, q, r⟩ | ⟨p, q, r, s, t, u⟩
  --> p : a + j * n_A < L_A + F_A;  q : ypc_A e a j < L_A + F_A;  r : ypc_A e a j = sG_A e (a + j * n_A)
  · rw [if_pos p, if_pos q, r]; /-> ⊢ Mir e (g_A (a + j * n_A)) (g_A (sG_A e (a + j * n_A))) -/ exact mG_A H he p
  --> p : L_A + F_A ≤ a + j * n_A;  q : L_A + F_A ≤ ypc_A e a j
  --> r : (a + j * n_A - (L_A + F_A)) / n_A < S_A + J_A;  s : (a + j * n_A - (L_A + F_A)) % n_A < L_A + F_A
  --> t : (ypc_A e a j - (L_A + F_A)) / n_A = sV_A e ((a + j * n_A - (L_A + F_A)) / n_A)
  --> u : (ypc_A e a j - (L_A + F_A)) % n_A = sG_A e ((a + j * n_A - (L_A + F_A)) % n_A)
  · rw [if_neg (not_lt.2 p), if_neg (not_lt.2 q), t, u]; /-> ⊢ Mir e (… …) ((vl_A (sV_A e ((a + j * n_A - (L_A + F_A)) / n_A))).mul (g_A (sG_A e ((a + j * n_A - (L_A + F_A)) % n_A)))) -/ exact (mV_A H he r).mul (mG_A H he s)
theorem GG_e_A (a b) : yGG_A a b = ∑ i ∈ range (ynx_A a), ∑ j ∈ range (ynx_A b), cou (chg (L_A+F_A) n_A g_A vl_A (a+i*n_A)) (chg (L_A+F_A) n_A g_A vl_A (b+j*n_A)) := by
  simp only [← (rc_A _).cou (rc_A _)]; /-> ⊢ yGG_A a b = ∑ x ∈ range (ynx_A a), ∑ x_1 ∈ range (ynx_A b), vPK CCf (CH_A (a + x * n_A)) (CH_A (b + x_1 * n_A)) -/ rfl
theorem G5_e_A (a b) : yG5_A a b = yGG_A a b := by
  have h (a b) : yG4_A a b = yGG_A a b := by
    unfold yG4_A G0_A; /-> ⊢ (if a ≤ b ∧ ybe_A a b = 0 then if a ≤ b ∧ ybe_A a b = 0 then yGG_A a b else 0 else yGG_A a b) = yGG_A a b -/ split_ifs <;> rfl
  unfold yG5_A; rw [h]
  --> ⊢ yGG_A (min a b) (max a b) = yGG_A a b
  rcases le_total a b with k | k
  --> k : a ≤ b
  · rw [min_eq_left k, max_eq_right k]
  --> k : b ≤ a
  · rw [min_eq_right k, max_eq_left k, GG_e_A, GG_e_A, sum_comm]
    --> ⊢ ∑ y ∈ range (ynx_A a), ∑ x ∈ range (ynx_A b), cou (chg (L_A + F_A) n_A g_A vl_A (b + x * n_A)) (chg (L_A + F_A) n_A g_A vl_A (a + y * n_A)) = ∑ i ∈ range (ynx_A a), ∑ j ∈ range (ynx_A b), cou (chg (L_A + F_A) n_A g_A vl_A (a + i * n_A)) (chg (L_A + F_A) n_A g_A vl_A (b + j * n_A))
    exact sum_congr rfl fun _ _ => sum_congr rfl fun _ _ => cou_sy _ _
theorem G6_e_A (H : Facts) {e a b} (he : e < 4) (ha : a < NB_A) (hb : b < NB_A) : yG6_A e a b = yGG_A a b := by
  unfold yG6_A; rw [G5_e_A, GG_e_A, GG_e_A]
  --> ⊢ ∑ i ∈ range (ynx_A (sP_A e a)), ∑ j ∈ range (ynx_A (sP_A e b)), cou (chg (L_A + F_A) n_A g_A vl_A (sP_A e a + i * n_A)) (chg (L_A + F_A) n_A g_A vl_A (sP_A e b + j * n_A)) = ∑ i ∈ range (ynx_A a), ∑ j ∈ range (ynx_A b), cou (chg (L_A + F_A) n_A g_A vl_A (a + i * n_A)) (chg (L_A + F_A) n_A g_A vl_A (b + j * n_A))
  refine sum_inv (p := ypj_A e a) ((H.2.2.2.2.2.2.2.2.2.2.2.2.2.2.2.2.2.2.2.1) e he a ha) ((H.2.2.2.2.2.2.2.2.2.2.2.2.2.2.2.2.2.2.2.2.1) e he a ha) fun i hi => ?_
  --> i : ℕ;  hi : i < ynx_A a
  --> ⊢ ∑ j ∈ range (ynx_A (sP_A e b)), cou (chg (L_A + F_A) n_A g_A vl_A (sP_A e a + ypj_A e a i * n_A)) … = …
  refine sum_inv (p := ypj_A e b) ((H.2.2.2.2.2.2.2.2.2.2.2.2.2.2.2.2.2.2.2.1) e he b hb) ((H.2.2.2.2.2.2.2.2.2.2.2.2.2.2.2.2.2.2.2.2.1) e he b hb) fun j hj => ?_
  --> j : ℕ;  hj : j < ynx_A b  ⊢ cou … (chg (L_A + F_A) n_A g_A vl_A (sP_A e b + ypj_A e b j * n_A)) = …
  exact (mC_A H he ha hi).co (mC_A H he hb hj)
theorem G1_e_A (H : Facts) (a b) : (XS (L_A+F_A+S_A*n_A) n_A J_A a fun i => XS (L_A+F_A+S_A*n_A) n_A J_A b fun j => cou (chg (L_A+F_A) n_A g_A vl_A i) (chg (L_A+F_A) n_A g_A vl_A j)) = G1_A a b := by
  refine (GG_e_A a b).symm.trans ?_
  --> ⊢ yGG_A a b = G1_A a b
  unfold G1_A; split_ifs with h
  --> h : a < NB_A ∧ b < NB_A  ⊢ yGG_A a b = yG6_A (ybe_A a b) a b
  · exact (G6_e_A H (Nat.mod_lt _ (by norm_num)) h.1 h.2).symm
  --> h : ¬(a < NB_A ∧ b < NB_A)  ⊢ yGG_A a b = yGG_A a b
  · rfl
theorem sp_A (m) : Sp n_A (xi_A m) := fun k l a b => by unfold xi_A; /-> ⊢ (if k < n_A ∧ l < n_A then x1_A m k l else if k = l then x2_A m k else 0) = 0 -/ rw [if_neg a, if_neg b]
theorem ob_A (H : Facts) (hm : ∀ k < F_A, 0 < (g_A (L_A+k)).m) (f1 : ∀ x, (V_A).f x ≤ kap_A + ∑ k ∈ range F_A, (g_A (L_A+k)).f x)
    (f2 : ∀ x, ∑ k ∈ range F_A, (g_A (L_A+k)).s * (g_A (L_A+k)).f x ≤ ek_A - al_A) :
    OB (fun p => orb n_A g_A (C_A p)) M_A nm_A L_A ek_A kap_A V_A (rho (fun p => orb n_A g_A (C_A p)) M_A S_A (fun s => (vl_A s).F) A_A) uu_A hm_A Gm_A hh_A := by
  obtain ⟨n0, hn, -, he, hk, ha, ht⟩ := (H.2.2.2.2.2.2.2.2.2.2.2.2.2.2.1)
  --> n0 : 0 < n_A;  hn : n_A ≤ L_A;  he : 0 < ek_A;  hk : 0 ≤ kap_A;  ha : 0 < al_A;  ht : th_A < 1
  refine ob (J := J_A) (cs := cs_A) (xi := xi_A) (κ := ka_A) (G := fun x y => G3_A y x) (T := Tg_A) (Sg := Sg_A) (O := O_A) (hp := hp_A) (La := La_A) (SL := SL_A) (d := df_A) (c := cf_A) (RW := RW_A) (RJ := RJ_A) (B := Bm_A) (Rh := Rh_A)
    n0 hn he hk ha ht (H.2.2.2.2.2.2.2.2.2.2.2.2.2.2.2.1) rfl hm f1 f2 (fun _ _ => rfl) ?_ ?_ (fun a b => (rg_A a).kin (rg_A b)) ?_ (fun _ _ => rfl) (fun _ _ => rfl) (fun _ _ => rfl) ?_ (fun _ => rfl) (fun _ _ => rfl) ?_ ?_
  --> ⊢ ∀ (x y : ℕ), G3_A y x = 1 / (2 * π) * AP (L_A + F_A) n_A S_A cs_A ka_A x fun a => AP (L_A + F_A) n_A S_A cs_A ka_A y fun b => XS (L_A + F_A + S_A * n_A) n_A J_A a fun i => XS (L_A + F_A + S_A * n_A) n_A J_A b fun j => cou (chg (L_A + F_A) n_A g_A vl_A i) (chg (L_A + F_A) n_A g_A vl_A j)
  · intro x y
    --> x y : ℕ
    simp only [G1_e_A H]; /-> ⊢ G3_A y x = 1 / (2 * π) * AP (L_A + F_A) n_A S_A cs_A ka_A x fun a => AP (L_A + F_A) n_A S_A cs_A ka_A y fun b => G1_A a b -/ rfl
  --> ⊢ ∀ (x j : ℕ), Sg_A x j = AP (L_A + F_A) n_A S_A cs_A ka_A x fun a => XS (L_A + F_A + S_A * n_A) n_A J_A a fun i => ov (chg (L_A + F_A) n_A g_A vl_A i) (g_A j)
  · intro x j
    --> x j : ℕ
    simp only [← (rc_A _).ov (rg_A _)]; /-> ⊢ Sg_A x j = AP (L_A + F_A) n_A S_A cs_A ka_A x fun a => XS (L_A + F_A + S_A * n_A) n_A J_A a fun i => vPK NNf (CH_A i) (G_A j) -/ rfl
  --> ⊢ ∀ (x i : ℕ), SL_A x i = ∑ p ∈ range M_A, La_A x p * (ip (orb n_A g_A (C_A p))) (g_A i).F
  · intro x i
    --> x i : ℕ
    simp only [orb, map_sum, map_smul, LinearMap.sum_apply, LinearMap.smul_apply, ip_ga, Ov_e_A]; /-> ⊢ SL_A x i = ∑ x_1 ∈ range M_A, La_A x x_1 * ∑ x ∈ range n_A, C_A x_1 x • Ov_A x i -/ rfl
  --> ⊢ PSD (L_A + F_A + n_A + M_A) (MM L_A F_A n_A M_A ek_A kap_A al_A th_A (fun k => (g_A k).m) Tg_A Sg_A O_A Gm_A hp_A La_A SL_A fun x y => RW_A x y + ∑ i ∈ range n_A, (df_A y i * RW_A x i - cf_A y i * RJ_A x i))
  · exact (H.2.2.2.2.2.2.2.2.2.2.2.2.2.2.2.2.2.2.2.2.2.2.1)
  --> ⊢ ∀ a < L_A, ∀ b < L_A, Rh_A a b = ∑ m ∈ range nm_A, tr2 L_A (fun x => xi_A m x a) (fun x => xi_A m x b) Gm_A
  · exact rh hn sp_A (fun _ _ _ => rfl)
  --> ⊢ PSD (L_A + M_A) (MR L_A M_A th_A Bm_A Gm_A O_A Rh_A hp_A hh_A)
  · exact (H.2.2.2.2.2.2.2.2.2.2.2.2.2.2.2.2.2.2.1)
end Q
end

-- ===== part JmA =====
noncomputable section
open MeasureTheory Real Finset Numerics
namespace Q
theorem qd_e_A (i k j l) : qd_A i k j l = qint qff ((g_A i).mul (g_A k)) ((g_A j).mul (g_A l)) :=
  ((rg_A i).mul (rg_A k)).pk ((rg_A j).mul (rg_A l)) qff
theorem qd_1_A (i k j l) : qd_A i k j l = qd_A k i j l := by rw [qd_e_A, qd_e_A, mul_sy]
theorem qd_2_A (i k j l) : qd_A i k j l = qd_A j l i k := by rw [qd_e_A, qd_e_A, qint_sy]
theorem qd_3_A (i k j l) : qd_A i k j l = qd_A i k l j := by rw [qd_2_A, qd_1_A, qd_2_A]
theorem qd_m_A (i k j l) : qd_A (max i k) (min i k) j l = qd_A i k j l := by
  rcases le_total i k with h | h
  --> h : i ≤ k
  · rw [max_eq_right h, min_eq_left h, qd_1_A]
  --> h : k ≤ i
  · rw [max_eq_left h, min_eq_right h]
theorem Q2_e_A (i k j l) : Q2_A i k j l = qd_A i k j l := by
  unfold Q2_A Q1_A Q0_A
  --> ⊢ (if max j l ≤ max i k then if min i k ≤ max i k ∧ min j l ≤ max j l ∧ max j l ≤ max i k then qd_A (max i k) (min i k) (max j l) (min j l) else 0 else if min j l ≤ max j l ∧ min i k ≤ max i k ∧ max i k ≤ max j l then qd_A (max j l) (min j l) (max i k) (min i k) else 0) = qd_A i k j l
  by_cases h : max j l ≤ max i k
  --> h : max j l ≤ max i k
  · rw [if_pos h, if_pos ⟨min_le_max, min_le_max, h⟩, qd_m_A, qd_2_A, qd_m_A, qd_2_A]
  --> h : ¬max j l ≤ max i k
  · rw [if_neg h, if_pos ⟨min_le_max, min_le_max, le_of_not_ge h⟩, qd_m_A, qd_2_A, qd_m_A]
theorem Q4_e_A (k i j) : Q4_A k i j = qd_A i k j k := by
  unfold Q4_A Q3_A
  --> ⊢ (if min i j ≤ max i j then qd_A (min i j) k (max i j) k else 0) = qd_A i k j k
  rw [if_pos min_le_max]
  --> ⊢ qd_A (min i j) k (max i j) k = qd_A i k j k
  rcases le_total i j with h | h
  --> h : i ≤ j
  · rw [max_eq_right h, min_eq_left h]
  --> h : j ≤ i
  · rw [max_eq_left h, min_eq_right h, qd_2_A]
theorem qi_e_A (i k j l) : qi_A i k j l = qd_A i k j l := by
  unfold qi_A
  --> ⊢ (if i = j then if k = l then Q5_A i k else Q4_A i k l else if k = l then Q4_A k i j else Q2_A i k j l) = qd_A i k j l
  split_ifs with a b c
  --> a : i = j;  b : k = l  ⊢ Q5_A i k = qd_A i k j l
  · subst a b; /-> ⊢ Q5_A i k = qd_A i k i k -/ rfl
  --> a : i = j;  b : ¬k = l  ⊢ Q4_A i k l = qd_A i k j l
  · subst a; /-> ⊢ Q4_A i k l = qd_A i k i l -/ rw [Q4_e_A, qd_1_A, qd_3_A]
  --> a : ¬i = j;  c : k = l  ⊢ Q4_A k i j = qd_A i k j l
  · subst c; /-> ⊢ Q4_A k i j = qd_A i k j k -/ rw [Q4_e_A]
  --> a : ¬i = j;  c : ¬k = l  ⊢ Q2_A i k j l = qd_A i k j l
  · rw [Q2_e_A]
theorem U2_e_A (i k b d) : U2_A (min i k) (max i k) b d = tr2 n_A (C_A b) (C_A d) (qi_A i k) := by
  unfold U2_A U1_A tr2
  --> ⊢ (if min i k ≤ max i k then ∑ j ∈ range n_A, C_A b j * if min i k ≤ max i k then ∑ l ∈ range n_A, C_A d l * qi_A (min i k) (max i k) j l else 0 else 0) = ∑ a ∈ range n_A, C_A b a * ∑ b ∈ range n_A, C_A d b * qi_A i k a b
  simp only [if_pos (min_le_max (a := i) (b := k)), qi_e_A, qd_1_A (min i k), qd_m_A]
theorem sg_e_A (m) : sg_A m * sg_A m = 1 := by unfold sg_A; /-> ⊢ ((if sgd_A m = 0 then 1 else -1) * if sgd_A m = 0 then 1 else -1) = 1 -/ split_ifs <;> norm_num
theorem sx_A (m k l) : xi_A m k l * sg_A m = xi_A m l k := by
  unfold xi_A x1_A x2_A
  --> ⊢ (if k < n_A ∧ l < n_A then xd_A m k l + sg_A m * xd_A m l k else if k = l then xe_A m k + sg_A m * xe_A m k else 0) * sg_A m = if l < n_A ∧ k < n_A then xd_A m l k + sg_A m * xd_A m k l else if l = k then xe_A m l + sg_A m * xe_A m l else 0
  by_cases a : k < n_A ∧ l < n_A
  --> a : k < n_A ∧ l < n_A
  · rw [if_pos a, if_pos a.symm]; /-> ⊢ (xd_A m k l + sg_A m * xd_A m l k) * sg_A m = xd_A m l k + sg_A m * xd_A m k l -/ linear_combination xd_A m l k * sg_e_A m
  --> a : ¬(k < n_A ∧ l < n_A)
  · rw [if_neg a, if_neg (mt And.symm a)]
    --> ⊢ (if k = l then xe_A m k + sg_A m * xe_A m k else 0) * sg_A m = …
    by_cases b : k = l
    --> b : k = l
    · subst b; rw [if_pos rfl]; /-> a : ¬(k < n_A ∧ k < n_A)  ⊢ (xe_A m k + sg_A m * xe_A m k) * sg_A m = xe_A m k + sg_A m * xe_A m k -/ linear_combination xe_A m k * sg_e_A m
    --> b : ¬k = l
    · rw [if_neg b, if_neg (Ne.symm b), zero_mul]
theorem sy_A (m p q) : Ph_A m p q * sg_A m = Ph_A m q p := by
  unfold Ph_A; /-> ⊢ (Pd_A m p q + sg_A m * Pd_A m q p) * sg_A m = Pd_A m q p + sg_A m * Pd_A m p q -/ linear_combination Pd_A m q p * sg_e_A m
theorem SS_e_A (p q) : ip (orb n_A g_A (C_A p)) (orb n_A g_A (C_A q)) = SS_A p q := by
  simp only [ip_orb, Ov_e_A]; /-> ⊢ (tr2 n_A (C_A p) (C_A q) fun a b => Ov_A a b) = SS_A p q -/ rfl
theorem IP_e_A (p k) : ip (orb n_A g_A (C_A p)) (g_A k).F = IP_A p k := by
  simp only [orb, map_sum, map_smul, LinearMap.sum_apply, LinearMap.smul_apply, smul_eq_mul, ip_ga, Ov_e_A]; /-> ⊢ ∑ x ∈ range n_A, C_A p x * Ov_A x k = IP_A p k -/ rfl
theorem cert_A (H : Facts) {qq : BT} (hq : ∀ x y, qq.f (x,y) = q0d + GS nq qc qs (d2 x y)) :
    Cert M_A (fun p q => ip (orb n_A g_A (C_A p)) (orb n_A g_A (C_A q))) hh_A (fun p q r s => Y_A p q r s -
      Q2 qq (ZZ (fun p => orb n_A g_A (C_A p)) M_A nm_A Ph_A L_A Y_A sg_A uu_A hm_A p q) (ZZ (fun p => orb n_A g_A (C_A p)) M_A nm_A Ph_A L_A Y_A sg_A uu_A hm_A r s) / 2 -
      tr2 nm_A (Ph_A · p q) (Ph_A · r s) fun a b => R2 L_A fun k l => Gm_A k l * ip (hm_A a k) (hm_A b l))
      (fun p q r s => tr2 S_A (A_A · p q) (A_A · r s) W_A) z0_A zz_A ZX_A Z0_A Z1_A Zt_A ZP_A := by
  obtain ⟨n0, hn, M0, -⟩ := (H.2.2.2.2.2.2.2.2.2.2.2.2.2.2.1)
  --> n0 : 0 < n_A;  hn : n_A ≤ L_A;  M0 : 0 < M_A
  refine ⟨(H.2.2.2.2.2.2.2.2.2.2.2.2.2.2.2.2.2.2.2.2.2.2.2.1), (H.2.2.2.2.2.2.2.2.2.2.2.2.2.2.2.2.2.2.2.2.2.2.2.2.1), (H.2.2.2.2.2.2.2.2.2.2.2.2.2.2.2.2.2.2.2.2.2.2.2.2.2.1), fun _ _ _ _ => rfl, fun a b c d => ?_, (H.2.2.2.2.2.2.2.2.2.2.2.2.2.2.2.2.2.2.2.2.2.2.2.2.2.2.1), ?_⟩
  --> a b c d : ℕ
  --> ⊢ ZP_A a b c d = (Y_A a b c d - ((Q2 qq) (ZZ (fun p => orb n_A g_A (C_A p)) M_A nm_A Ph_A L_A Y_A sg_A uu_A hm_A a b)) (ZZ (fun p => orb n_A g_A (C_A p)) M_A nm_A Ph_A L_A Y_A sg_A uu_A hm_A c d) / 2 - tr2 nm_A (fun x => Ph_A x a b) (fun x => Ph_A x c d) …) - Zt_A c a b d + Z1_A c a b d / 2 + Z1_A d a b c + ZX_A a c * dl b d
  · have k := kk (qq := qq) (g := g_A) (u := uu_A) (h := hm_A) (nm := nm_A) (ny := ny_A) (Φ := Ph_A) (Yv := Yv_A) (TM := TM_A) (Y := Y_A)
      (qi := qi_A) (QO := QO_A) (O := O_A) (C := C_A) (Yi := Yi_A) M0 hn sp_A sx_A (fun _ => rfl) (fun _ _ => rfl) (fun _ _ _ _ => rfl)
      (fun i k j l => by rw [qi_e_A, qd_e_A]; /-> i k j l : ℕ  ⊢ ((Q2 qq) ((tp (g_A i).F) (g_A j).F)) ((tp (g_A k).F) (g_A l).F) = qint qff ((g_A i).mul (g_A k)) ((g_A j).mul (g_A l)) -/ exact Q2_ga hq (fun j => pos_p _) _ _ _ _)
      (fun m i j => by
        --> m i j : ℕ  ⊢ TM_A m i j = XR n_A L_A (xi_A m) fun k l => qi_A i k j l
        unfold TM_A; split_ifs with h
        --> h : i = j  ⊢ T2_A i m = XR n_A L_A (xi_A m) fun k l => qi_A i k j l
        · subst h; /-> ⊢ T2_A i m = XR n_A L_A (xi_A m) fun k l => qi_A i k i l -/ rfl
        --> h : ¬i = j  ⊢ T1_A i j m = XR n_A L_A (xi_A m) fun k l => qi_A i k j l
        · rfl)
      (fun a c b d => by simp only [← U2_e_A]; rfl) a b c d
    --> k : ((Q2 qq) (ZZ (fun p => orb n_A g_A (C_A p)) M_A nm_A Ph_A L_A Y_A sg_A uu_A hm_A a b)) (ZZ (fun p => orb n_A g_A (C_A p)) M_A nm_A Ph_A L_A Y_A sg_A uu_A hm_A c d) = ZO M_A nm_A (ny_A a b) (Yi_A a b) (Yv_A a b) (fun x => Ph_A x a b) fun x => ZO M_A nm_A (ny_A c d) (Yi_A c d) (Yv_A c d) (fun x => Ph_A x c d) (QB n_A L_A M_A C_A xi_A TM_A QO_A x)
    have e := dir (g := g_A) (u := uu_A) (φ := fun p => orb n_A g_A (C_A p)) (h := hm_A) (M := M_A) (GX := GX_A) (Γ := Gm_A) (O := O_A) (Sw := Sw_A)
      hn sp_A (fun _ _ _ => rfl) (fun _ => rfl) (fun _ _ => rfl) (fun k l => by simp only [SS_e_A, IP_e_A, Ov_e_A]; /-> k l : ℕ  ⊢ Sw_A k l = (Ov_A k l + ∑ x ∈ range M_A, O_A l x * IP_A x k + ∑ x ∈ range M_A, O_A k x * (IP_A x l + ∑ x_1 ∈ range M_A, O_A l x_1 * SS_A x x_1)) / 4 -/ rfl)
    --> e : ∀ (a b : ℕ), (R2 L_A fun k l => Gm_A k l * (ip (hm_A a k)) (hm_A b l)) = R2 L_A fun k l => (RS n_A k fun j => xi_A a k j * Sw_A j l) * GX_A b k l
    simp only [k, e]; rfl
  --> ⊢ PSD M_A fun q s => hh_A q s - 2 * z0_A * zz_A q s - 10 * ZX_A q s - R2 M_A fun p r => (ip (orb n_A g_A (C_A p))) (orb n_A g_A (C_A r)) * (Zt_A p q r s + 3 / 2 * Z1_A p q r s)
  · simp only [SS_e_A]; /-> ⊢ PSD M_A fun q s => … - R2 M_A fun p r => SS_A p r * … -/ exact (H.2.2.2.2.2.2.2.2.2.2.2.2.2.2.2.2.2.2.2.2.2.2.2.2.2.2.2.1)
theorem be1_A (H : Facts) : Bes (fun p => orb n_A g_A (C_A p)) M_A := by
  unfold Bes; simp only [SS_e_A]; /-> ⊢ PSD M_A fun p q => dl p q - SS_A p q -/ exact (H.2.2.2.2.2.2.2.2.2.2.2.2.2.2.2.2.1)
theorem be2_A (H : Facts) : Bes2 M_A nm_A Ph_A := (H.2.2.2.2.2.2.2.2.2.2.2.2.2.2.2.2.2.1)
end Q
end

-- ===== part JzA =====
noncomputable section
open MeasureTheory Real Finset Numerics
namespace Q
theorem vlf_A (i x) : (vl_A i).f x = vlc_A i * exp (-d2 x (vl_A i).z / Numerics.pos (vls_A i)) := by
  show vlc_A i / NN (Numerics.pos (vls_A i)) 0 * NN (Numerics.pos (vls_A i)) _ = _
  --> ⊢ vlc_A i / NN (pos (vls_A i)) 0 * NN (pos (vls_A i)) (d2 x (vl_A i).z) = …
  rw [NN_eq _ (d2 _ _), ← mul_assoc, div_mul_cancel₀ _ (NN_pos (pos_p _) _).ne']
def bg_A (e j : ℕ) : Ga := if e = 1 ∨ j < F0_A then g_A (L_A + j) else vl_A (j - F0_A)
theorem box_A (H : Facts) (e) (he : e < 2) (y) : ∑ j ∈ range (bxQ_A e + bxP_A e), bxc_A e j * (bg_A e j).f y ≤ bxK_A e := by
  refine box3 (G := bxG_A e) (x := bxx_A e) (w := bxw_A e) (tb := bxT_A e) (N := bxN_A e) (Kn := bxI_A e) (fun j k => ?_) ((H.2.2.2.2.2.2.2.2.2.2.2.2.2.2.2.2.2.2.2.2.2.2.2.2.2.2.2.2.2.1) e he) (fun _ _ => rfl) ((H.2.2.2.2.2.2.2.2.2.2.2.2.2.2.2.2.2.2.2.2.2.2.2.2.2.2.2.2.2.2.1) e he) (box_sym (tb := bxT_A e) (N := bxN_A e) (σ := bxS_A e) (τ := bxR_A e) ((H.2.2.2.2.2.2.2.2.2.2.2.2.2.2.2.2.2.2.2.2.2.2.2.2.2.2.2.2.2.2.2.1) e he) ((H.2.2.2.2.2.2.2.2.2.2.2.2.2.2.2.2.2.2.2.2.2.2.2.2.2.2.2.2.2.2.2.2.1) e he) (box_fast (bxT_A e) bxX_A bxZ_A (bxU_A e) (bxV_A e) (bxN_A e 0 / 2 + 1) (bxN_A e 1 / 2 + 1) (bxN_A e 2 + 1) (bxQ_A e) (bxP_A e) (bxI_A e) ((H.2.2.2.2.2.2.2.2.2.2.2.2.2.2.2.2.2.2.2.2.2.2.2.2.2.2.2.2.2.2.2.2.2.1) e he) ((H.2.2.2.2.2.2.2.2.2.2.2.2.2.2.2.2.2.2.2.2.2.2.2.2.2.2.2.2.2.2.2.2.2.2.1) e he) ((H.2.2.2.2.2.2.2.2.2.2.2.2.2.2.2.2.2.2.2.2.2.2.2.2.2.2.2.2.2.2.2.2.2.2.2.1) e he))) y
  --> j k : ℕ  ⊢ bxG_A e j k = (bg_A e j).v k
  unfold bxG_A bg_A
  --> ⊢ (if e = 1 ∨ j < F0_A then G_A (L_A + j) (if k < 4 then k else 4) else VL_A (j - F0_A) (if k < 4 then k else 4)) = (if e = 1 ∨ j < F0_A then g_A (L_A + j) else vl_A (j - F0_A)).v k
  by_cases h : e = 1 ∨ j < F0_A
  --> h : e = 1 ∨ j < F0_A
  · rw [if_pos h, if_pos h]; /-> ⊢ G_A (L_A + j) (if k < 4 then k else 4) = (g_A (L_A + j)).v k -/ exact (rg_A _).v4 k
  --> h : ¬(e = 1 ∨ j < F0_A)
  · rw [if_neg h, if_neg h]; /-> ⊢ VL_A (j - F0_A) (if k < 4 then k else 4) = (vl_A (j - F0_A)).v k -/ exact (rv_A _).v4 k
theorem ff1_A (H : Facts) (x) : (V_A).f x ≤ kap_A + ∑ k ∈ range F_A, (g_A (L_A+k)).f x := by
  have h := box_A H 0 (by omega) x
  --> h : ∑ j ∈ range (bxQ_A 0 + bxP_A 0), bxc_A 0 j * (bg_A 0 j).f x ≤ bxK_A 0
  have s := (H.2.2.2.2.2.2.2.2.2.2.2.2.2.2.2.2.2.2.2.2.2.2.2.2.2.2.2.2.1)
  --> s : J0_A ≤ JN ∧ sz_A 8 ≤ F0_A + (S_A + J0_A)
  have e1 : bxQ_A 0 + bxP_A 0 = F0_A + (S_A + J0_A) := Nat.add_sub_cancel' s.2
  have e2 : J_A = J0_A + JT_A := (Nat.add_sub_cancel' s.1).symm
  have e3 (k) : g_A (L_A + (F0_A + k)) = vl_A (S_A + (J0_A + k)) := by
    refine congrArg mkG (funext fun c => ?_)
    --> c : ℕ  ⊢ gd_A (L_A + (F0_A + k)) c = vd_A (S_A + (J0_A + k)) c
    rw [gd_A, if_neg (by omega), ← Nat.add_assoc L_A, Nat.add_sub_cancel_left]
  have a1 : ∑ j ∈ range F0_A, bxc_A 0 j * (bg_A 0 j).f x = ∑ j ∈ range F0_A, -(g_A (L_A+j)).f x := sum_cg fun j h => by simp [bxc_A, bg_A, h]
  have a2 : ∑ j ∈ range S_A, bxc_A 0 (F0_A + j) * (bg_A 0 (F0_A + j)).f x = ∑ j ∈ range S_A, -(cs_A j * (vl_A j).f x) := sum_cg fun j h => by simp [bxc_A, bg_A, h]
  have a3 (j) : bxc_A 0 (F0_A + (S_A + j)) * (bg_A 0 (F0_A + (S_A + j))).f x = (vl_A (S_A + j)).f x := by simp [bxc_A, bg_A]
  have a4 : (V_A).f x = ∑ j ∈ range J_A, (vl_A (S_A+j)).f x + (-1) * ∑ s ∈ range S_A, cs_A s * (vl_A s).f x := by
    rw [V_A, sub_eq_add_neg, ← neg_one_smul ℝ]
    --> ⊢ (∑ j ∈ range J_A, (vl_A (S_A + j)).F + -1 • ∑ s ∈ range S_A, cs_A s • (vl_A s).F).f x = …
    simp only [F1.add_f, F1.smul_f, F1.sum_f]; /-> ⊢ ∑ i ∈ range J_A, (vl_A (S_A + i)).F.f x + -1 * ∑ i ∈ range S_A, cs_A i * (vl_A i).F.f x = … -/ rfl
  rw [e1, sum_range_add, sum_range_add, a1, a2, show bxK_A 0 = kap_A from rfl] at h
  --> h : ∑ j ∈ range F0_A, -(g_A (L_A + j)).f x + (∑ j ∈ range S_A, -(cs_A j * (vl_A j).f x) + ∑ x_1 ∈ range J0_A, bxc_A 0 (F0_A + (S_A + x_1)) * (bg_A 0 (F0_A + (S_A + x_1))).f x) ≤ kap_A
  rw [a4, e2, F_A, sum_range_add, sum_range_add]
  --> ⊢ ∑ x_1 ∈ range J0_A, (vl_A (S_A + x_1)).f x + ∑ x_1 ∈ range JT_A, (vl_A (S_A + (J0_A + x_1))).f x + -1 * ∑ s ∈ range S_A, cs_A s * (vl_A s).f x ≤ kap_A + (∑ x_1 ∈ range F0_A, (g_A (L_A + x_1)).f x + ∑ x_1 ∈ range JT_A, (g_A (L_A + (F0_A + x_1))).f x)
  simp only [a3, e3, sum_neg_distrib] at h ⊢
  --> h : -∑ x_1 ∈ range F0_A, (g_A (L_A + x_1)).f x + (-∑ x_1 ∈ range S_A, cs_A x_1 * (vl_A x_1).f x + ∑ x_1 ∈ range J0_A, (vl_A (S_A + x_1)).f x) ≤ kap_A
  --> ⊢ … ≤ kap_A + (… + ∑ x_1 ∈ range JT_A, (vl_A (S_A + (J0_A + x_1))).f x)
  linear_combination h
theorem ff2_A (H : Facts) (x) : ∑ k ∈ range F_A, (g_A (L_A+k)).s * (g_A (L_A+k)).f x ≤ ek_A - al_A := by
  have h := box_A H 1 (by omega) x
  --> h : ∑ j ∈ range (bxQ_A 1 + bxP_A 1), bxc_A 1 j * (bg_A 1 j).f x ≤ bxK_A 1
  rw [show bxQ_A 1 + bxP_A 1 = F_A from Nat.zero_add _] at h
  --> h : ∑ j ∈ range F_A, bxc_A 1 j * (bg_A 1 j).f x ≤ bxK_A 1
  simp only [bxc_A, bg_A, true_or, if_true] at h
  --> h : ∑ x_1 ∈ range F_A, G_A (L_A + x_1) 3 * (g_A (L_A + x_1)).f x ≤ bxK_A 1
  exact h
theorem lb_A (H : Facts) : LB tt_A EL_A := by
  obtain ⟨w, hw⟩ := ex_KB 0 nw wc (s := ws) fun _ => pos_p _
  --> w : BT;  hw : ∀ (x y : Space), BC.f w (x, y) = 0 + GS nw wc ws (d2 x y)
  obtain ⟨q, hq⟩ := ex_KB q0d nq qc (s := qs) fun _ => pos_p _
  --> q : BT;  hq : ∀ (x y : Space), BC.f q (x, y) = q0d + GS nq qc qs (d2 x y)
  obtain ⟨Vn, hV, nu⟩ := nuc (t := tt_A) (g := fun j => vl_A (S_A + j)) (nucF H) (fun a _ => Zf_eq a) (fun _ => pos_p _) (fun _ => exp_pos _) (fun j _ x => by
    --> j : ℕ;  x✝ : j < JN;  x : Space
    --> ⊢ (vl_A (S_A + j)).f x = ncc j * rexp (-d2 x (tt_A • Rn (lab j)) / ns j)
    have : (vl_A (S_A + j)).z = tt_A • Rn (lab j) := by
      ext k
      --> k : Fin 3  ⊢ (vl_A (S_A + j)).z.ofLp k = (tt_A • Rn (lab j)).ofLp k
      have h3 : (k : ℕ) ≠ 3 := by omega
      have h4 : (k : ℕ) ≠ 4 := by omega
      simp [vl_A, mkG, vd_A, vlz_A, Rf_eq, h3, h4]
    rw [vlf_A, this]; /-> ⊢ vlc_A (S_A + j) * rexp (-d2 x (tt_A • Rn (lab j)) / pos (vls_A (S_A + j))) = … -/ simp [vlc_A, vls_A, ns])
  --> Vn : ℕ → F1;  hV : ∑ a ∈ range 5, Vn a = ∑ j ∈ range JN, (vl_A (S_A + j)).F
  --> nu : ∀ a < 5, 0 ≤ epn a ∧ ∀ (x : Space), Zn a * (1 / ‖x - tt_A • Rn a‖) ≤ C0n a + (Vn a).f x + epn a * (1 / ‖x - tt_A • Rn a‖ ^ 2)
  have on := onsg (S := S_A) (g := vl_A) (cm := cm_A) (W := W_A) hw (fun _ => pos_p _) (H.2.1) (H.2.2.2.2.2.2.2.2.2.2.2.2.2.2.2.2.2.2.2.2.2.2.2.2.2.2.2.2.2.2.2.2.2.2.2.2.1) (fun a h x => by
    --> a : ℕ;  h : a < S_A;  x : Space  ⊢ (vl_A a).f x = 1 * rexp (-d2 x (vl_A a).z / ws (cm_A a))
    rw [vlf_A, vlc_A, vls_A, if_pos h, if_pos h]; rfl) (fun a b => by rw [← (rv_A a).d2 (rv_A b)]; /-> a b : ℕ  ⊢ W_A a b = if cm_A a = cm_A b then rexp (-vD2 (VL_A a) (VL_A b) / ws (cm_A a)) / wc (cm_A a) else 0 -/ rfl)
  --> on : Ons S_A (fun s => (vl_A s).F) W_A w (∑ j ∈ range nw, wc j)
  have o := ob_A H (H.2.2.2.2.2.2.2.2.2.2.2.2.2.2.2.2.2.2.2.2.2.2.2.2.2.2.2.2.2.2.2.2.2.2.2.2.2.1) (ff1_A H) (ff2_A H)
  --> o : OB (fun p => orb n_A g_A (C_A p)) M_A nm_A L_A ek_A kap_A V_A (rho (fun p => orb n_A g_A (C_A p)) M_A S_A (fun s => (vl_A s).F) A_A) uu_A hm_A Gm_A hh_A
  rw [V_A, J_A, ← hV] at o
  --> o : OB (fun p => orb n_A g_A (C_A p)) M_A nm_A L_A ek_A kap_A (∑ a ∈ range 5, Vn a - ∑ s ∈ range S_A, cs_A s • (vl_A s).F) … uu_A hm_A Gm_A hh_A
  exact mb (nu := nu) (he := rfl) (b1 := be1_A H) (b2 := be2_A H) (gp := (H.2.2.2.2.2.2.2.2.2.2.2.2.2.2.2.1)) (ons0 := on) (ke := kerF H hw hq) (aA := fun s p q => (neg_sub _ _).symm) (sy := sy_A) (ob := o) (ce := cert_A H hq)
    (hE := by rw [vnf_eq]; /-> ⊢ EL_A ≤ vnf tt_A - 11 * (∑ a ∈ range 5, C0n a + kap_A + (∑ j ∈ range nw, wc j) / 2) - 55 * E1n - tr2 S_A cs_A cs_A W_A / 2 - z0_A ^ 2 -/ exact le_rfl)
end Q
end

-- ===== part JlB =====
noncomputable section
open MeasureTheory Real Finset Numerics
namespace Q
def g_B (i : ℕ) : Ga := mkG (gd_B i)
def vl_B (i : ℕ) : Ga := mkG (vd_B i)
theorem rg_B (i) : Rp (g_B i) (G_B i) := Rp_mk _
theorem rv_B (i) : Rp (vl_B i) (VL_B i) := Rp_mk _
theorem mV_B (H : Facts) {e i} (he : e < 4) (hi : i < S_B + J_B) : Mir e (vl_B i) (vl_B (sV_B e i)) := by
  have h : vls_B (sV_B e i) = vls_B i ∧ vlc_B (sV_B e i) = vlc_B i ∧ ∀ k < 3, vlz_B (sV_B e i) k = mirs e k * vlz_B i k := by
    unfold vls_B vlc_B vlz_B
    --> ⊢ ((if sV_B e i < S_B then wsd (cm_B (sV_B e i)) else nsd (sV_B e i - S_B)) = if i < S_B then wsd (cm_B i) else nsd (i - S_B)) ∧ ((if sV_B e i < S_B then 1 else ncc (sV_B e i - S_B)) = if i < S_B then 1 else ncc (i - S_B)) ∧ ∀ k < 3, (if sV_B e i < S_B then od_B (sV_B e i) k else tt_B * Rf (lab (sV_B e i - S_B)) k) = mirs e k * if i < S_B then od_B i k else tt_B * Rf (lab (i - S_B)) k
    by_cases c : i < S_B
    --> c : i < S_B
    · obtain ⟨a, b⟩ := (H.2.2.2.2.2.2.2.2.2.2.2.2.2.2.2.2.2.2.2.2.2.2.2.2.2.2.2.2.2.2.2.2.2.2.2.2.2.2.2.2.2.1) e he i c
      --> a : sV_B e i < S_B;  b : cm_B (sV_B e i) = cm_B i
      simp only [if_pos a, if_pos c, b, true_and]
      --> ⊢ ∀ k < 3, od_B (sV_B e i) k = mirs e k * od_B i k
      exact fun k hk => eq2 ((H.2.2.2.2.2.2.2.2.2.2.2.2.2.2.2.2.2.2.2.2.2.2.2.2.2.2.2.2.2.2.2.2.2.2.2.2.2.2.2.2.2.2.1) e he i c k hk)
    --> c : ¬i < S_B
    · obtain ⟨a, b, p, q⟩ := ((H.2.2.2.2.2.2.2.2.2.2.2.2.2.2.2.2.2.2.2.2.2.2.2.2.2.2.2.2.2.2.2.2.2.2.2.2.2.2.2.2.2.2.2.1) e he i hi).resolve_left c
      --> a : S_B ≤ sV_B e i;  b : lab (sV_B e i - S_B) = mirl e (lab (i - S_B))
      --> p : nsd (sV_B e i - S_B) ≤ nsd (i - S_B) ∧ nsd (i - S_B) ≤ nsd (sV_B e i - S_B)
      --> q : ncc (sV_B e i - S_B) ≤ ncc (i - S_B) ∧ ncc (i - S_B) ≤ ncc (sV_B e i - S_B)
      simp only [if_neg (not_lt.2 a), if_neg c, b, eq2 p, eq2 q, true_and, Rf_m]
      --> ⊢ ∀ k < 3, tt_B * (mirs e k * Rf (lab (i - S_B)) k) = mirs e k * (tt_B * Rf (lab (i - S_B)) k)
      intro k _; ring
  refine Mir_mk (fun k hk => ?_) ?_ ?_ <;> unfold vd_B
  --> k : ℕ;  hk : k < 3
  --> ⊢ (if k = 3 then vls_B (sV_B e i) else if k = 4 then vlc_B (sV_B e i) / NNf (pos (vls_B (sV_B e i))) 0 else vlz_B (sV_B e i) k) = mirs e k * if k = 3 then vls_B i else if k = 4 then vlc_B i / NNf (pos (vls_B i)) 0 else vlz_B i k
  · simp only [if_neg (show ¬k = 3 by omega), if_neg (show ¬k = 4 by omega)]; /-> ⊢ vlz_B (sV_B e i) k = mirs e k * vlz_B i k -/ exact h.2.2 k hk
  --> ⊢ (if 3 = 3 then vls_B (sV_B e i) else if 3 = 4 then vlc_B (sV_B e i) / NNf (pos (vls_B (sV_B e i))) 0 else vlz_B (sV_B e i) 3) = if 3 = 3 then vls_B i else if 3 = 4 then vlc_B i / NNf (pos (vls_B i)) 0 else vlz_B i 3
  · exact h.1
  --> ⊢ (if 4 = 3 then vls_B (sV_B e i) else if 4 = 4 then vlc_B (sV_B e i) / NNf (pos (vls_B (sV_B e i))) 0 else vlz_B (sV_B e i) 4) = if 4 = 3 then vls_B i else if 4 = 4 then vlc_B i / NNf (pos (vls_B i)) 0 else vlz_B i 4
  · rw [h.1, h.2.1]; /-> ⊢ (if 4 = 3 then vls_B i else if 4 = 4 then vlc_B i / NNf (pos (vls_B i)) 0 else vlz_B (sV_B e i) 4) = … -/ rfl
theorem mG_B (H : Facts) {e i} (he : e < 4) (hi : i < L_B + F_B) : Mir e (g_B i) (g_B (sG_B e i)) := by
  unfold g_B gd_B
  --> ⊢ Mir e (mkG fun k => if i < L_B + F0_B then gr_B i k else vd_B (S_B + (J0_B + (i - (L_B + F0_B)))) k) (mkG fun k => if sG_B e i < L_B + F0_B then gr_B (sG_B e i) k else vd_B (S_B + (J0_B + (sG_B e i - (L_B + F0_B)))) k)
  by_cases c : i < L_B + F0_B
  --> c : i < L_B + F0_B
  · simp only [if_pos c, if_pos ((H.2.2.2.2.2.2.2.2.2.2.2.2.2.2.2.2.2.2.2.2.2.2.2.2.2.2.2.2.2.2.2.2.2.2.2.2.2.2.1) e he i c)]
    --> ⊢ Mir e (mkG fun k => gr_B i k) (mkG fun k => gr_B (sG_B e i) k)
    have h (k) (hk : k < 5) := eq2 ((H.2.2.2.2.2.2.2.2.2.2.2.2.2.2.2.2.2.2.2.2.2.2.2.2.2.2.2.2.2.2.2.2.2.2.2.2.2.2.2.1) e he i c k hk)
    --> h : ∀ k < 5, gr_B (sG_B e i) k = mirs e k * gr_B i k
    refine Mir_mk (fun k hk => h k (by omega)) ?_ ?_
    --> ⊢ gr_B (sG_B e i) 3 = gr_B i 3
    · rw [h 3 (by omega), mirs_3, one_mul]
    --> ⊢ gr_B (sG_B e i) 4 = gr_B i 4
    · rw [h 4 (by omega), mirs_4, one_mul]
  --> c : ¬i < L_B + F0_B
  · obtain ⟨a, b, p⟩ := ((H.2.2.2.2.2.2.2.2.2.2.2.2.2.2.2.2.2.2.2.2.2.2.2.2.2.2.2.2.2.2.2.2.2.2.2.2.2.2.2.2.1) e he i hi).resolve_left c
    --> a : L_B + F0_B ≤ sG_B e i;  b : S_B + (J0_B + (i - (L_B + F0_B))) < S_B + J_B
    --> p : S_B + (J0_B + (sG_B e i - (L_B + F0_B))) = sV_B e (S_B + (J0_B + (i - (L_B + F0_B))))
    simp only [if_neg c, if_neg (not_lt.2 a), p]
    --> ⊢ Mir e (mkG fun k => …) (mkG fun k => vd_B (sV_B e (S_B + (J0_B + (i - (L_B + F0_B))))) k)
    exact mV_B H he b
end Q
end

-- ===== part JoB =====
noncomputable section
open MeasureTheory Real Finset Numerics
namespace Q
def V_B : F1 := ∑ j ∈ range J_B, (vl_B (S_B+j)).F - ∑ s ∈ range S_B, cs_B s • (vl_B s).F
def uu_B (l : ℕ) : F1 := (g_B l).F - ∑ p ∈ range M_B, O_B l p • orb n_B g_B (C_B p)
def hm_B (m k : ℕ) : F1 := ∑ l ∈ range L_B, xi_B m k l • ((1/2 : ℝ) • uu_B l + ∑ p ∈ range M_B, O_B l p • orb n_B g_B (C_B p))
theorem rc_B (b) : Rp (chg (L_B+F_B) n_B g_B vl_B b) (CH_B b) := Rp.ite _ (rg_B _) ((rv_B _).mul (rg_B _))
theorem Ov_e_B (a b) : ov (g_B a) (g_B b) = Ov_B a b := ((rg_B a).ov (rg_B b)).symm
theorem mC_B (H : Facts) {e a j} (he : e < 4) (ha : a < NB_B) (hj : j < ynx_B a) :
    Mir e (chg (L_B+F_B) n_B g_B vl_B (a+j*n_B)) (chg (L_B+F_B) n_B g_B vl_B (ypc_B e a j)) := by
  unfold chg
  --> ⊢ Mir e (if a + j * n_B < L_B + F_B then g_B (a + j * n_B) else (vl_B ((a + j * n_B - (L_B + F_B)) / n_B)).mul (g_B ((a + j * n_B - (L_B + F_B)) % n_B))) (if ypc_B e a j < L_B + F_B then g_B (ypc_B e a j) else (vl_B ((ypc_B e a j - (L_B + F_B)) / n_B)).mul (g_B ((ypc_B e a j - (L_B + F_B)) % n_B)))
  rcases (H.2.2.2.2.2.2.2.2.2.2.2.2.2.2.2.2.2.2.2.2.2.2.2.2.2.2.2.2.2.2.2.2.2.2.2.2.2.2.2.2.2.2.2.2.2.2.2.2.2.2.2.1) e he a ha j hj with ⟨p, q, r⟩ | ⟨p, q, r, s, t, u⟩
  --> p : a + j * n_B < L_B + F_B;  q : ypc_B e a j < L_B + F_B;  r : ypc_B e a j = sG_B e (a + j * n_B)
  · rw [if_pos p, if_pos q, r]; /-> ⊢ Mir e (g_B (a + j * n_B)) (g_B (sG_B e (a + j * n_B))) -/ exact mG_B H he p
  --> p : L_B + F_B ≤ a + j * n_B;  q : L_B + F_B ≤ ypc_B e a j
  --> r : (a + j * n_B - (L_B + F_B)) / n_B < S_B + J_B;  s : (a + j * n_B - (L_B + F_B)) % n_B < L_B + F_B
  --> t : (ypc_B e a j - (L_B + F_B)) / n_B = sV_B e ((a + j * n_B - (L_B + F_B)) / n_B)
  --> u : (ypc_B e a j - (L_B + F_B)) % n_B = sG_B e ((a + j * n_B - (L_B + F_B)) % n_B)
  · rw [if_neg (not_lt.2 p), if_neg (not_lt.2 q), t, u]; /-> ⊢ Mir e (… …) ((vl_B (sV_B e ((a + j * n_B - (L_B + F_B)) / n_B))).mul (g_B (sG_B e ((a + j * n_B - (L_B + F_B)) % n_B)))) -/ exact (mV_B H he r).mul (mG_B H he s)
theorem GG_e_B (a b) : yGG_B a b = ∑ i ∈ range (ynx_B a), ∑ j ∈ range (ynx_B b), cou (chg (L_B+F_B) n_B g_B vl_B (a+i*n_B)) (chg (L_B+F_B) n_B g_B vl_B (b+j*n_B)) := by
  simp only [← (rc_B _).cou (rc_B _)]; /-> ⊢ yGG_B a b = ∑ x ∈ range (ynx_B a), ∑ x_1 ∈ range (ynx_B b), vPK CCf (CH_B (a + x * n_B)) (CH_B (b + x_1 * n_B)) -/ rfl
theorem G5_e_B (a b) : yG5_B a b = yGG_B a b := by
  have h (a b) : yG4_B a b = yGG_B a b := by
    unfold yG4_B G0_B; /-> ⊢ (if a ≤ b ∧ ybe_B a b = 0 then if a ≤ b ∧ ybe_B a b = 0 then yGG_B a b else 0 else yGG_B a b) = yGG_B a b -/ split_ifs <;> rfl
  unfold yG5_B; rw [h]
  --> ⊢ yGG_B (min a b) (max a b) = yGG_B a b
  rcases le_total a b with k | k
  --> k : a ≤ b
  · rw [min_eq_left k, max_eq_right k]
  --> k : b ≤ a
  · rw [min_eq_right k, max_eq_left k, GG_e_B, GG_e_B, sum_comm]
    --> ⊢ ∑ y ∈ range (ynx_B a), ∑ x ∈ range (ynx_B b), cou (chg (L_B + F_B) n_B g_B vl_B (b + x * n_B)) (chg (L_B + F_B) n_B g_B vl_B (a + y * n_B)) = ∑ i ∈ range (ynx_B a), ∑ j ∈ range (ynx_B b), cou (chg (L_B + F_B) n_B g_B vl_B (a + i * n_B)) (chg (L_B + F_B) n_B g_B vl_B (b + j * n_B))
    exact sum_congr rfl fun _ _ => sum_congr rfl fun _ _ => cou_sy _ _
theorem G6_e_B (H : Facts) {e a b} (he : e < 4) (ha : a < NB_B) (hb : b < NB_B) : yG6_B e a b = yGG_B a b := by
  unfold yG6_B; rw [G5_e_B, GG_e_B, GG_e_B]
  --> ⊢ ∑ i ∈ range (ynx_B (sP_B e a)), ∑ j ∈ range (ynx_B (sP_B e b)), cou (chg (L_B + F_B) n_B g_B vl_B (sP_B e a + i * n_B)) (chg (L_B + F_B) n_B g_B vl_B (sP_B e b + j * n_B)) = ∑ i ∈ range (ynx_B a), ∑ j ∈ range (ynx_B b), cou (chg (L_B + F_B) n_B g_B vl_B (a + i * n_B)) (chg (L_B + F_B) n_B g_B vl_B (b + j * n_B))
  refine sum_inv (p := ypj_B e a) ((H.2.2.2.2.2.2.2.2.2.2.2.2.2.2.2.2.2.2.2.2.2.2.2.2.2.2.2.2.2.2.2.2.2.2.2.2.2.2.2.2.2.2.2.2.2.2.2.2.2.1) e he a ha) ((H.2.2.2.2.2.2.2.2.2.2.2.2.2.2.2.2.2.2.2.2.2.2.2.2.2.2.2.2.2.2.2.2.2.2.2.2.2.2.2.2.2.2.2.2.2.2.2.2.2.2.1) e he a ha) fun i hi => ?_
  --> i : ℕ;  hi : i < ynx_B a
  --> ⊢ ∑ j ∈ range (ynx_B (sP_B e b)), cou (chg (L_B + F_B) n_B g_B vl_B (sP_B e a + ypj_B e a i * n_B)) … = …
  refine sum_inv (p := ypj_B e b) ((H.2.2.2.2.2.2.2.2.2.2.2.2.2.2.2.2.2.2.2.2.2.2.2.2.2.2.2.2.2.2.2.2.2.2.2.2.2.2.2.2.2.2.2.2.2.2.2.2.2.1) e he b hb) ((H.2.2.2.2.2.2.2.2.2.2.2.2.2.2.2.2.2.2.2.2.2.2.2.2.2.2.2.2.2.2.2.2.2.2.2.2.2.2.2.2.2.2.2.2.2.2.2.2.2.2.1) e he b hb) fun j hj => ?_
  --> j : ℕ;  hj : j < ynx_B b  ⊢ cou … (chg (L_B + F_B) n_B g_B vl_B (sP_B e b + ypj_B e b j * n_B)) = …
  exact (mC_B H he ha hi).co (mC_B H he hb hj)
theorem G1_e_B (H : Facts) (a b) : (XS (L_B+F_B+S_B*n_B) n_B J_B a fun i => XS (L_B+F_B+S_B*n_B) n_B J_B b fun j => cou (chg (L_B+F_B) n_B g_B vl_B i) (chg (L_B+F_B) n_B g_B vl_B j)) = G1_B a b := by
  refine (GG_e_B a b).symm.trans ?_
  --> ⊢ yGG_B a b = G1_B a b
  unfold G1_B; split_ifs with h
  --> h : a < NB_B ∧ b < NB_B  ⊢ yGG_B a b = yG6_B (ybe_B a b) a b
  · exact (G6_e_B H (Nat.mod_lt _ (by norm_num)) h.1 h.2).symm
  --> h : ¬(a < NB_B ∧ b < NB_B)  ⊢ yGG_B a b = yGG_B a b
  · rfl
theorem sp_B (m) : Sp n_B (xi_B m) := fun k l a b => by unfold xi_B; /-> ⊢ (if k < n_B ∧ l < n_B then x1_B m k l else if k = l then x2_B m k else 0) = 0 -/ rw [if_neg a, if_neg b]
theorem ob_B (H : Facts) (hm : ∀ k < F_B, 0 < (g_B (L_B+k)).m) (f1 : ∀ x, (V_B).f x ≤ kap_B + ∑ k ∈ range F_B, (g_B (L_B+k)).f x)
    (f2 : ∀ x, ∑ k ∈ range F_B, (g_B (L_B+k)).s * (g_B (L_B+k)).f x ≤ ek_B - al_B) :
    OB (fun p => orb n_B g_B (C_B p)) M_B nm_B L_B ek_B kap_B V_B (rho (fun p => orb n_B g_B (C_B p)) M_B S_B (fun s => (vl_B s).F) A_B) uu_B hm_B Gm_B hh_B := by
  obtain ⟨n0, hn, -, he, hk, ha, ht⟩ := (H.2.2.2.2.2.2.2.2.2.2.2.2.2.2.2.2.2.2.2.2.2.2.2.2.2.2.2.2.2.2.2.2.2.2.2.2.2.2.2.2.2.2.2.2.1)
  --> n0 : 0 < n_B;  hn : n_B ≤ L_B;  he : 0 < ek_B;  hk : 0 ≤ kap_B;  ha : 0 < al_B;  ht : th_B < 1
  refine ob (J := J_B) (cs := cs_B) (xi := xi_B) (κ := ka_B) (G := fun x y => G3_B y x) (T := Tg_B) (Sg := Sg_B) (O := O_B) (hp := hp_B) (La := La_B) (SL := SL_B) (d := df_B) (c := cf_B) (RW := RW_B) (RJ := RJ_B) (B := Bm_B) (Rh := Rh_B)
    n0 hn he hk ha ht (H.2.2.2.2.2.2.2.2.2.2.2.2.2.2.2.2.2.2.2.2.2.2.2.2.2.2.2.2.2.2.2.2.2.2.2.2.2.2.2.2.2.2.2.2.2.1) rfl hm f1 f2 (fun _ _ => rfl) ?_ ?_ (fun a b => (rg_B a).kin (rg_B b)) ?_ (fun _ _ => rfl) (fun _ _ => rfl) (fun _ _ => rfl) ?_ (fun _ => rfl) (fun _ _ => rfl) ?_ ?_
  --> ⊢ ∀ (x y : ℕ), G3_B y x = 1 / (2 * π) * AP (L_B + F_B) n_B S_B cs_B ka_B x fun a => AP (L_B + F_B) n_B S_B cs_B ka_B y fun b => XS (L_B + F_B + S_B * n_B) n_B J_B a fun i => XS (L_B + F_B + S_B * n_B) n_B J_B b fun j => cou (chg (L_B + F_B) n_B g_B vl_B i) (chg (L_B + F_B) n_B g_B vl_B j)
  · intro x y
    --> x y : ℕ
    simp only [G1_e_B H]; /-> ⊢ G3_B y x = 1 / (2 * π) * AP (L_B + F_B) n_B S_B cs_B ka_B x fun a => AP (L_B + F_B) n_B S_B cs_B ka_B y fun b => G1_B a b -/ rfl
  --> ⊢ ∀ (x j : ℕ), Sg_B x j = AP (L_B + F_B) n_B S_B cs_B ka_B x fun a => XS (L_B + F_B + S_B * n_B) n_B J_B a fun i => ov (chg (L_B + F_B) n_B g_B vl_B i) (g_B j)
  · intro x j
    --> x j : ℕ
    simp only [← (rc_B _).ov (rg_B _)]; /-> ⊢ Sg_B x j = AP (L_B + F_B) n_B S_B cs_B ka_B x fun a => XS (L_B + F_B + S_B * n_B) n_B J_B a fun i => vPK NNf (CH_B i) (G_B j) -/ rfl
  --> ⊢ ∀ (x i : ℕ), SL_B x i = ∑ p ∈ range M_B, La_B x p * (ip (orb n_B g_B (C_B p))) (g_B i).F
  · intro x i
    --> x i : ℕ
    simp only [orb, map_sum, map_smul, LinearMap.sum_apply, LinearMap.smul_apply, ip_ga, Ov_e_B]; /-> ⊢ SL_B x i = ∑ x_1 ∈ range M_B, La_B x x_1 * ∑ x ∈ range n_B, C_B x_1 x • Ov_B x i -/ rfl
  --> ⊢ PSD (L_B + F_B + n_B + M_B) (MM L_B F_B n_B M_B ek_B kap_B al_B th_B (fun k => (g_B k).m) Tg_B Sg_B O_B Gm_B hp_B La_B SL_B fun x y => RW_B x y + ∑ i ∈ range n_B, (df_B y i * RW_B x i - cf_B y i * RJ_B x i))
  · exact (H.2.2.2.2.2.2.2.2.2.2.2.2.2.2.2.2.2.2.2.2.2.2.2.2.2.2.2.2.2.2.2.2.2.2.2.2.2.2.2.2.2.2.2.2.2.2.2.2.2.2.2.2.1)
  --> ⊢ ∀ a < L_B, ∀ b < L_B, Rh_B a b = ∑ m ∈ range nm_B, tr2 L_B (fun x => xi_B m x a) (fun x => xi_B m x b) Gm_B
  · exact rh hn sp_B (fun _ _ _ => rfl)
  --> ⊢ PSD (L_B + M_B) (MR L_B M_B th_B Bm_B Gm_B O_B Rh_B hp_B hh_B)
  · exact (H.2.2.2.2.2.2.2.2.2.2.2.2.2.2.2.2.2.2.2.2.2.2.2.2.2.2.2.2.2.2.2.2.2.2.2.2.2.2.2.2.2.2.2.2.2.2.2.2.1)
end Q
end

-- ===== part JmB =====
noncomputable section
open MeasureTheory Real Finset Numerics
namespace Q
theorem qd_e_B (i k j l) : qd_B i k j l = qint qff ((g_B i).mul (g_B k)) ((g_B j).mul (g_B l)) :=
  ((rg_B i).mul (rg_B k)).pk ((rg_B j).mul (rg_B l)) qff
theorem qd_1_B (i k j l) : qd_B i k j l = qd_B k i j l := by rw [qd_e_B, qd_e_B, mul_sy]
theorem qd_2_B (i k j l) : qd_B i k j l = qd_B j l i k := by rw [qd_e_B, qd_e_B, qint_sy]
theorem qd_3_B (i k j l) : qd_B i k j l = qd_B i k l j := by rw [qd_2_B, qd_1_B, qd_2_B]
theorem qd_m_B (i k j l) : qd_B (max i k) (min i k) j l = qd_B i k j l := by
  rcases le_total i k with h | h
  --> h : i ≤ k
  · rw [max_eq_right h, min_eq_left h, qd_1_B]
  --> h : k ≤ i
  · rw [max_eq_left h, min_eq_right h]
theorem Q2_e_B (i k j l) : Q2_B i k j l = qd_B i k j l := by
  unfold Q2_B Q1_B Q0_B
  --> ⊢ (if max j l ≤ max i k then if min i k ≤ max i k ∧ min j l ≤ max j l ∧ max j l ≤ max i k then qd_B (max i k) (min i k) (max j l) (min j l) else 0 else if min j l ≤ max j l ∧ min i k ≤ max i k ∧ max i k ≤ max j l then qd_B (max j l) (min j l) (max i k) (min i k) else 0) = qd_B i k j l
  by_cases h : max j l ≤ max i k
  --> h : max j l ≤ max i k
  · rw [if_pos h, if_pos ⟨min_le_max, min_le_max, h⟩, qd_m_B, qd_2_B, qd_m_B, qd_2_B]
  --> h : ¬max j l ≤ max i k
  · rw [if_neg h, if_pos ⟨min_le_max, min_le_max, le_of_not_ge h⟩, qd_m_B, qd_2_B, qd_m_B]
theorem Q4_e_B (k i j) : Q4_B k i j = qd_B i k j k := by
  unfold Q4_B Q3_B
  --> ⊢ (if min i j ≤ max i j then qd_B (min i j) k (max i j) k else 0) = qd_B i k j k
  rw [if_pos min_le_max]
  --> ⊢ qd_B (min i j) k (max i j) k = qd_B i k j k
  rcases le_total i j with h | h
  --> h : i ≤ j
  · rw [max_eq_right h, min_eq_left h]
  --> h : j ≤ i
  · rw [max_eq_left h, min_eq_right h, qd_2_B]
theorem qi_e_B (i k j l) : qi_B i k j l = qd_B i k j l := by
  unfold qi_B
  --> ⊢ (if i = j then if k = l then Q5_B i k else Q4_B i k l else if k = l then Q4_B k i j else Q2_B i k j l) = qd_B i k j l
  split_ifs with a b c
  --> a : i = j;  b : k = l  ⊢ Q5_B i k = qd_B i k j l
  · subst a b; /-> ⊢ Q5_B i k = qd_B i k i k -/ rfl
  --> a : i = j;  b : ¬k = l  ⊢ Q4_B i k l = qd_B i k j l
  · subst a; /-> ⊢ Q4_B i k l = qd_B i k i l -/ rw [Q4_e_B, qd_1_B, qd_3_B]
  --> a : ¬i = j;  c : k = l  ⊢ Q4_B k i j = qd_B i k j l
  · subst c; /-> ⊢ Q4_B k i j = qd_B i k j k -/ rw [Q4_e_B]
  --> a : ¬i = j;  c : ¬k = l  ⊢ Q2_B i k j l = qd_B i k j l
  · rw [Q2_e_B]
theorem U2_e_B (i k b d) : U2_B (min i k) (max i k) b d = tr2 n_B (C_B b) (C_B d) (qi_B i k) := by
  unfold U2_B U1_B tr2
  --> ⊢ (if min i k ≤ max i k then ∑ j ∈ range n_B, C_B b j * if min i k ≤ max i k then ∑ l ∈ range n_B, C_B d l * qi_B (min i k) (max i k) j l else 0 else 0) = ∑ a ∈ range n_B, C_B b a * ∑ b ∈ range n_B, C_B d b * qi_B i k a b
  simp only [if_pos (min_le_max (a := i) (b := k)), qi_e_B, qd_1_B (min i k), qd_m_B]
theorem sg_e_B (m) : sg_B m * sg_B m = 1 := by unfold sg_B; /-> ⊢ ((if sgd_B m = 0 then 1 else -1) * if sgd_B m = 0 then 1 else -1) = 1 -/ split_ifs <;> norm_num
theorem sx_B (m k l) : xi_B m k l * sg_B m = xi_B m l k := by
  unfold xi_B x1_B x2_B
  --> ⊢ (if k < n_B ∧ l < n_B then xd_B m k l + sg_B m * xd_B m l k else if k = l then xe_B m k + sg_B m * xe_B m k else 0) * sg_B m = if l < n_B ∧ k < n_B then xd_B m l k + sg_B m * xd_B m k l else if l = k then xe_B m l + sg_B m * xe_B m l else 0
  by_cases a : k < n_B ∧ l < n_B
  --> a : k < n_B ∧ l < n_B
  · rw [if_pos a, if_pos a.symm]; /-> ⊢ (xd_B m k l + sg_B m * xd_B m l k) * sg_B m = xd_B m l k + sg_B m * xd_B m k l -/ linear_combination xd_B m l k * sg_e_B m
  --> a : ¬(k < n_B ∧ l < n_B)
  · rw [if_neg a, if_neg (mt And.symm a)]
    --> ⊢ (if k = l then xe_B m k + sg_B m * xe_B m k else 0) * sg_B m = …
    by_cases b : k = l
    --> b : k = l
    · subst b; rw [if_pos rfl]; /-> a : ¬(k < n_B ∧ k < n_B)  ⊢ (xe_B m k + sg_B m * xe_B m k) * sg_B m = xe_B m k + sg_B m * xe_B m k -/ linear_combination xe_B m k * sg_e_B m
    --> b : ¬k = l
    · rw [if_neg b, if_neg (Ne.symm b), zero_mul]
theorem sy_B (m p q) : Ph_B m p q * sg_B m = Ph_B m q p := by
  unfold Ph_B; /-> ⊢ (Pd_B m p q + sg_B m * Pd_B m q p) * sg_B m = Pd_B m q p + sg_B m * Pd_B m p q -/ linear_combination Pd_B m q p * sg_e_B m
theorem SS_e_B (p q) : ip (orb n_B g_B (C_B p)) (orb n_B g_B (C_B q)) = SS_B p q := by
  simp only [ip_orb, Ov_e_B]; /-> ⊢ (tr2 n_B (C_B p) (C_B q) fun a b => Ov_B a b) = SS_B p q -/ rfl
theorem IP_e_B (p k) : ip (orb n_B g_B (C_B p)) (g_B k).F = IP_B p k := by
  simp only [orb, map_sum, map_smul, LinearMap.sum_apply, LinearMap.smul_apply, smul_eq_mul, ip_ga, Ov_e_B]; /-> ⊢ ∑ x ∈ range n_B, C_B p x * Ov_B x k = IP_B p k -/ rfl
theorem cert_B (H : Facts) {qq : BT} (hq : ∀ x y, qq.f (x,y) = q0d + GS nq qc qs (d2 x y)) :
    Cert M_B (fun p q => ip (orb n_B g_B (C_B p)) (orb n_B g_B (C_B q))) hh_B (fun p q r s => Y_B p q r s -
      Q2 qq (ZZ (fun p => orb n_B g_B (C_B p)) M_B nm_B Ph_B L_B Y_B sg_B uu_B hm_B p q) (ZZ (fun p => orb n_B g_B (C_B p)) M_B nm_B Ph_B L_B Y_B sg_B uu_B hm_B r s) / 2 -
      tr2 nm_B (Ph_B · p q) (Ph_B · r s) fun a b => R2 L_B fun k l => Gm_B k l * ip (hm_B a k) (hm_B b l))
      (fun p q r s => tr2 S_B (A_B · p q) (A_B · r s) W_B) z0_B zz_B ZX_B Z0_B Z1_B Zt_B ZP_B := by
  obtain ⟨n0, hn, M0, -⟩ := (H.2.2.2.2.2.2.2.2.2.2.2.2.2.2.2.2.2.2.2.2.2.2.2.2.2.2.2.2.2.2.2.2.2.2.2.2.2.2.2.2.2.2.2.2.1)
  --> n0 : 0 < n_B;  hn : n_B ≤ L_B;  M0 : 0 < M_B
  refine ⟨(H.2.2.2.2.2.2.2.2.2.2.2.2.2.2.2.2.2.2.2.2.2.2.2.2.2.2.2.2.2.2.2.2.2.2.2.2.2.2.2.2.2.2.2.2.2.2.2.2.2.2.2.2.2.1), (H.2.2.2.2.2.2.2.2.2.2.2.2.2.2.2.2.2.2.2.2.2.2.2.2.2.2.2.2.2.2.2.2.2.2.2.2.2.2.2.2.2.2.2.2.2.2.2.2.2.2.2.2.2.2.1), (H.2.2.2.2.2.2.2.2.2.2.2.2.2.2.2.2.2.2.2.2.2.2.2.2.2.2.2.2.2.2.2.2.2.2.2.2.2.2.2.2.2.2.2.2.2.2.2.2.2.2.2.2.2.2.2.1), fun _ _ _ _ => rfl, fun a b c d => ?_, (H.2.2.2.2.2.2.2.2.2.2.2.2.2.2.2.2.2.2.2.2.2.2.2.2.2.2.2.2.2.2.2.2.2.2.2.2.2.2.2.2.2.2.2.2.2.2.2.2.2.2.2.2.2.2.2.2.1), ?_⟩
  --> a b c d : ℕ
  --> ⊢ ZP_B a b c d = (Y_B a b c d - ((Q2 qq) (ZZ (fun p => orb n_B g_B (C_B p)) M_B nm_B Ph_B L_B Y_B sg_B uu_B hm_B a b)) (ZZ (fun p => orb n_B g_B (C_B p)) M_B nm_B Ph_B L_B Y_B sg_B uu_B hm_B c d) / 2 - tr2 nm_B (fun x => Ph_B x a b) (fun x => Ph_B x c d) …) - Zt_B c a b d + Z1_B c a b d / 2 + Z1_B d a b c + ZX_B a c * dl b d
  · have k := kk (qq := qq) (g := g_B) (u := uu_B) (h := hm_B) (nm := nm_B) (ny := ny_B) (Φ := Ph_B) (Yv := Yv_B) (TM := TM_B) (Y := Y_B)
      (qi := qi_B) (QO := QO_B) (O := O_B) (C := C_B) (Yi := Yi_B) M0 hn sp_B sx_B (fun _ => rfl) (fun _ _ => rfl) (fun _ _ _ _ => rfl)
      (fun i k j l => by rw [qi_e_B, qd_e_B]; /-> i k j l : ℕ  ⊢ ((Q2 qq) ((tp (g_B i).F) (g_B j).F)) ((tp (g_B k).F) (g_B l).F) = qint qff ((g_B i).mul (g_B k)) ((g_B j).mul (g_B l)) -/ exact Q2_ga hq (fun j => pos_p _) _ _ _ _)
      (fun m i j => by
        --> m i j : ℕ  ⊢ TM_B m i j = XR n_B L_B (xi_B m) fun k l => qi_B i k j l
        unfold TM_B; split_ifs with h
        --> h : i = j  ⊢ T2_B i m = XR n_B L_B (xi_B m) fun k l => qi_B i k j l
        · subst h; /-> ⊢ T2_B i m = XR n_B L_B (xi_B m) fun k l => qi_B i k i l -/ rfl
        --> h : ¬i = j  ⊢ T1_B i j m = XR n_B L_B (xi_B m) fun k l => qi_B i k j l
        · rfl)
      (fun a c b d => by simp only [← U2_e_B]; rfl) a b c d
    --> k : ((Q2 qq) (ZZ (fun p => orb n_B g_B (C_B p)) M_B nm_B Ph_B L_B Y_B sg_B uu_B hm_B a b)) (ZZ (fun p => orb n_B g_B (C_B p)) M_B nm_B Ph_B L_B Y_B sg_B uu_B hm_B c d) = ZO M_B nm_B (ny_B a b) (Yi_B a b) (Yv_B a b) (fun x => Ph_B x a b) fun x => ZO M_B nm_B (ny_B c d) (Yi_B c d) (Yv_B c d) (fun x => Ph_B x c d) (QB n_B L_B M_B C_B xi_B TM_B QO_B x)
    have e := dir (g := g_B) (u := uu_B) (φ := fun p => orb n_B g_B (C_B p)) (h := hm_B) (M := M_B) (GX := GX_B) (Γ := Gm_B) (O := O_B) (Sw := Sw_B)
      hn sp_B (fun _ _ _ => rfl) (fun _ => rfl) (fun _ _ => rfl) (fun k l => by simp only [SS_e_B, IP_e_B, Ov_e_B]; /-> k l : ℕ  ⊢ Sw_B k l = (Ov_B k l + ∑ x ∈ range M_B, O_B l x * IP_B x k + ∑ x ∈ range M_B, O_B k x * (IP_B x l + ∑ x_1 ∈ range M_B, O_B l x_1 * SS_B x x_1)) / 4 -/ rfl)
    --> e : ∀ (a b : ℕ), (R2 L_B fun k l => Gm_B k l * (ip (hm_B a k)) (hm_B b l)) = R2 L_B fun k l => (RS n_B k fun j => xi_B a k j * Sw_B j l) * GX_B b k l
    simp only [k, e]; rfl
  --> ⊢ PSD M_B fun q s => hh_B q s - 2 * z0_B * zz_B q s - 10 * ZX_B q s - R2 M_B fun p r => (ip (orb n_B g_B (C_B p))) (orb n_B g_B (C_B r)) * (Zt_B p q r s + 3 / 2 * Z1_B p q r s)
  · simp only [SS_e_B]; /-> ⊢ PSD M_B fun q s => … - R2 M_B fun p r => SS_B p r * … -/ exact (H.2.2.2.2.2.2.2.2.2.2.2.2.2.2.2.2.2.2.2.2.2.2.2.2.2.2.2.2.2.2.2.2.2.2.2.2.2.2.2.2.2.2.2.2.2.2.2.2.2.2.2.2.2.2.2.2.2.1)
theorem be1_B (H : Facts) : Bes (fun p => orb n_B g_B (C_B p)) M_B := by
  unfold Bes; simp only [SS_e_B]; /-> ⊢ PSD M_B fun p q => dl p q - SS_B p q -/ exact (H.2.2.2.2.2.2.2.2.2.2.2.2.2.2.2.2.2.2.2.2.2.2.2.2.2.2.2.2.2.2.2.2.2.2.2.2.2.2.2.2.2.2.2.2.2.2.1)
theorem be2_B (H : Facts) : Bes2 M_B nm_B Ph_B := (H.2.2.2.2.2.2.2.2.2.2.2.2.2.2.2.2.2.2.2.2.2.2.2.2.2.2.2.2.2.2.2.2.2.2.2.2.2.2.2.2.2.2.2.2.2.2.2.1)
end Q
end

-- ===== part JzB =====
noncomputable section
open MeasureTheory Real Finset Numerics
namespace Q
theorem vlf_B (i x) : (vl_B i).f x = vlc_B i * exp (-d2 x (vl_B i).z / Numerics.pos (vls_B i)) := by
  show vlc_B i / NN (Numerics.pos (vls_B i)) 0 * NN (Numerics.pos (vls_B i)) _ = _
  --> ⊢ vlc_B i / NN (pos (vls_B i)) 0 * NN (pos (vls_B i)) (d2 x (vl_B i).z) = …
  rw [NN_eq _ (d2 _ _), ← mul_assoc, div_mul_cancel₀ _ (NN_pos (pos_p _) _).ne']
def bg_B (e j : ℕ) : Ga := if e = 1 ∨ j < F0_B then g_B (L_B + j) else vl_B (j - F0_B)
theorem box_B (H : Facts) (e) (he : e < 2) (y) : ∑ j ∈ range (bxQ_B e + bxP_B e), bxc_B e j * (bg_B e j).f y ≤ bxK_B e := by
  refine box3 (G := bxG_B e) (x := bxx_B e) (w := bxw_B e) (tb := bxT_B e) (N := bxN_B e) (Kn := bxI_B e) (fun j k => ?_) ((H.2.2.2.2.2.2.2.2.2.2.2.2.2.2.2.2.2.2.2.2.2.2.2.2.2.2.2.2.2.2.2.2.2.2.2.2.2.2.2.2.2.2.2.2.2.2.2.2.2.2.2.2.2.2.2.2.2.2.2.1) e he) (fun _ _ => rfl) ((H.2.2.2.2.2.2.2.2.2.2.2.2.2.2.2.2.2.2.2.2.2.2.2.2.2.2.2.2.2.2.2.2.2.2.2.2.2.2.2.2.2.2.2.2.2.2.2.2.2.2.2.2.2.2.2.2.2.2.2.2.1) e he) (box_sym (tb := bxT_B e) (N := bxN_B e) (σ := bxS_B e) (τ := bxR_B e) ((H.2.2.2.2.2.2.2.2.2.2.2.2.2.2.2.2.2.2.2.2.2.2.2.2.2.2.2.2.2.2.2.2.2.2.2.2.2.2.2.2.2.2.2.2.2.2.2.2.2.2.2.2.2.2.2.2.2.2.2.2.2.1) e he) ((H.2.2.2.2.2.2.2.2.2.2.2.2.2.2.2.2.2.2.2.2.2.2.2.2.2.2.2.2.2.2.2.2.2.2.2.2.2.2.2.2.2.2.2.2.2.2.2.2.2.2.2.2.2.2.2.2.2.2.2.2.2.2.1) e he) (box_fast (bxT_B e) bxX_B bxZ_B (bxU_B e) (bxV_B e) (bxN_B e 0 / 2 + 1) (bxN_B e 1 / 2 + 1) (bxN_B e 2 + 1) (bxQ_B e) (bxP_B e) (bxI_B e) ((H.2.2.2.2.2.2.2.2.2.2.2.2.2.2.2.2.2.2.2.2.2.2.2.2.2.2.2.2.2.2.2.2.2.2.2.2.2.2.2.2.2.2.2.2.2.2.2.2.2.2.2.2.2.2.2.2.2.2.2.2.2.2.2.1) e he) ((H.2.2.2.2.2.2.2.2.2.2.2.2.2.2.2.2.2.2.2.2.2.2.2.2.2.2.2.2.2.2.2.2.2.2.2.2.2.2.2.2.2.2.2.2.2.2.2.2.2.2.2.2.2.2.2.2.2.2.2.2.2.2.2.2.1) e he) ((H.2.2.2.2.2.2.2.2.2.2.2.2.2.2.2.2.2.2.2.2.2.2.2.2.2.2.2.2.2.2.2.2.2.2.2.2.2.2.2.2.2.2.2.2.2.2.2.2.2.2.2.2.2.2.2.2.2.2.2.2.2.2.2.2.2.1) e he))) y
  --> j k : ℕ  ⊢ bxG_B e j k = (bg_B e j).v k
  unfold bxG_B bg_B
  --> ⊢ (if e = 1 ∨ j < F0_B then G_B (L_B + j) (if k < 4 then k else 4) else VL_B (j - F0_B) (if k < 4 then k else 4)) = (if e = 1 ∨ j < F0_B then g_B (L_B + j) else vl_B (j - F0_B)).v k
  by_cases h : e = 1 ∨ j < F0_B
  --> h : e = 1 ∨ j < F0_B
  · rw [if_pos h, if_pos h]; /-> ⊢ G_B (L_B + j) (if k < 4 then k else 4) = (g_B (L_B + j)).v k -/ exact (rg_B _).v4 k
  --> h : ¬(e = 1 ∨ j < F0_B)
  · rw [if_neg h, if_neg h]; /-> ⊢ VL_B (j - F0_B) (if k < 4 then k else 4) = (vl_B (j - F0_B)).v k -/ exact (rv_B _).v4 k
theorem ff1_B (H : Facts) (x) : (V_B).f x ≤ kap_B + ∑ k ∈ range F_B, (g_B (L_B+k)).f x := by
  have h := box_B H 0 (by omega) x
  --> h : ∑ j ∈ range (bxQ_B 0 + bxP_B 0), bxc_B 0 j * (bg_B 0 j).f x ≤ bxK_B 0
  have s := (H.2.2.2.2.2.2.2.2.2.2.2.2.2.2.2.2.2.2.2.2.2.2.2.2.2.2.2.2.2.2.2.2.2.2.2.2.2.2.2.2.2.2.2.2.2.2.2.2.2.2.2.2.2.2.2.2.2.2.1)
  --> s : J0_B ≤ JN ∧ sz_B 8 ≤ F0_B + (S_B + J0_B)
  have e1 : bxQ_B 0 + bxP_B 0 = F0_B + (S_B + J0_B) := Nat.add_sub_cancel' s.2
  have e2 : J_B = J0_B + JT_B := (Nat.add_sub_cancel' s.1).symm
  have e3 (k) : g_B (L_B + (F0_B + k)) = vl_B (S_B + (J0_B + k)) := by
    refine congrArg mkG (funext fun c => ?_)
    --> c : ℕ  ⊢ gd_B (L_B + (F0_B + k)) c = vd_B (S_B + (J0_B + k)) c
    rw [gd_B, if_neg (by omega), ← Nat.add_assoc L_B, Nat.add_sub_cancel_left]
  have a1 : ∑ j ∈ range F0_B, bxc_B 0 j * (bg_B 0 j).f x = ∑ j ∈ range F0_B, -(g_B (L_B+j)).f x := sum_cg fun j h => by simp [bxc_B, bg_B, h]
  have a2 : ∑ j ∈ range S_B, bxc_B 0 (F0_B + j) * (bg_B 0 (F0_B + j)).f x = ∑ j ∈ range S_B, -(cs_B j * (vl_B j).f x) := sum_cg fun j h => by simp [bxc_B, bg_B, h]
  have a3 (j) : bxc_B 0 (F0_B + (S_B + j)) * (bg_B 0 (F0_B + (S_B + j))).f x = (vl_B (S_B + j)).f x := by simp [bxc_B, bg_B]
  have a4 : (V_B).f x = ∑ j ∈ range J_B, (vl_B (S_B+j)).f x + (-1) * ∑ s ∈ range S_B, cs_B s * (vl_B s).f x := by
    rw [V_B, sub_eq_add_neg, ← neg_one_smul ℝ]
    --> ⊢ (∑ j ∈ range J_B, (vl_B (S_B + j)).F + -1 • ∑ s ∈ range S_B, cs_B s • (vl_B s).F).f x = …
    simp only [F1.add_f, F1.smul_f, F1.sum_f]; /-> ⊢ ∑ i ∈ range J_B, (vl_B (S_B + i)).F.f x + -1 * ∑ i ∈ range S_B, cs_B i * (vl_B i).F.f x = … -/ rfl
  rw [e1, sum_range_add, sum_range_add, a1, a2, show bxK_B 0 = kap_B from rfl] at h
  --> h : ∑ j ∈ range F0_B, -(g_B (L_B + j)).f x + (∑ j ∈ range S_B, -(cs_B j * (vl_B j).f x) + ∑ x_1 ∈ range J0_B, bxc_B 0 (F0_B + (S_B + x_1)) * (bg_B 0 (F0_B + (S_B + x_1))).f x) ≤ kap_B
  rw [a4, e2, F_B, sum_range_add, sum_range_add]
  --> ⊢ ∑ x_1 ∈ range J0_B, (vl_B (S_B + x_1)).f x + ∑ x_1 ∈ range JT_B, (vl_B (S_B + (J0_B + x_1))).f x + -1 * ∑ s ∈ range S_B, cs_B s * (vl_B s).f x ≤ kap_B + (∑ x_1 ∈ range F0_B, (g_B (L_B + x_1)).f x + ∑ x_1 ∈ range JT_B, (g_B (L_B + (F0_B + x_1))).f x)
  simp only [a3, e3, sum_neg_distrib] at h ⊢
  --> h : -∑ x_1 ∈ range F0_B, (g_B (L_B + x_1)).f x + (-∑ x_1 ∈ range S_B, cs_B x_1 * (vl_B x_1).f x + ∑ x_1 ∈ range J0_B, (vl_B (S_B + x_1)).f x) ≤ kap_B
  --> ⊢ … ≤ kap_B + (… + ∑ x_1 ∈ range JT_B, (vl_B (S_B + (J0_B + x_1))).f x)
  linear_combination h
theorem ff2_B (H : Facts) (x) : ∑ k ∈ range F_B, (g_B (L_B+k)).s * (g_B (L_B+k)).f x ≤ ek_B - al_B := by
  have h := box_B H 1 (by omega) x
  --> h : ∑ j ∈ range (bxQ_B 1 + bxP_B 1), bxc_B 1 j * (bg_B 1 j).f x ≤ bxK_B 1
  rw [show bxQ_B 1 + bxP_B 1 = F_B from Nat.zero_add _] at h
  --> h : ∑ j ∈ range F_B, bxc_B 1 j * (bg_B 1 j).f x ≤ bxK_B 1
  simp only [bxc_B, bg_B, true_or, if_true] at h
  --> h : ∑ x_1 ∈ range F_B, G_B (L_B + x_1) 3 * (g_B (L_B + x_1)).f x ≤ bxK_B 1
  exact h
theorem lb_B (H : Facts) : LB tt_B EL_B := by
  obtain ⟨w, hw⟩ := ex_KB 0 nw wc (s := ws) fun _ => pos_p _
  --> w : BT;  hw : ∀ (x y : Space), BC.f w (x, y) = 0 + GS nw wc ws (d2 x y)
  obtain ⟨q, hq⟩ := ex_KB q0d nq qc (s := qs) fun _ => pos_p _
  --> q : BT;  hq : ∀ (x y : Space), BC.f q (x, y) = q0d + GS nq qc qs (d2 x y)
  obtain ⟨Vn, hV, nu⟩ := nuc (t := tt_B) (g := fun j => vl_B (S_B + j)) (nucF H) (fun a _ => Zf_eq a) (fun _ => pos_p _) (fun _ => exp_pos _) (fun j _ x => by
    --> j : ℕ;  x✝ : j < JN;  x : Space
    --> ⊢ (vl_B (S_B + j)).f x = ncc j * rexp (-d2 x (tt_B • Rn (lab j)) / ns j)
    have : (vl_B (S_B + j)).z = tt_B • Rn (lab j) := by
      ext k
      --> k : Fin 3  ⊢ (vl_B (S_B + j)).z.ofLp k = (tt_B • Rn (lab j)).ofLp k
      have h3 : (k : ℕ) ≠ 3 := by omega
      have h4 : (k : ℕ) ≠ 4 := by omega
      simp [vl_B, mkG, vd_B, vlz_B, Rf_eq, h3, h4]
    rw [vlf_B, this]; /-> ⊢ vlc_B (S_B + j) * rexp (-d2 x (tt_B • Rn (lab j)) / pos (vls_B (S_B + j))) = … -/ simp [vlc_B, vls_B, ns])
  --> Vn : ℕ → F1;  hV : ∑ a ∈ range 5, Vn a = ∑ j ∈ range JN, (vl_B (S_B + j)).F
  --> nu : ∀ a < 5, 0 ≤ epn a ∧ ∀ (x : Space), Zn a * (1 / ‖x - tt_B • Rn a‖) ≤ C0n a + (Vn a).f x + epn a * (1 / ‖x - tt_B • Rn a‖ ^ 2)
  have on := onsg (S := S_B) (g := vl_B) (cm := cm_B) (W := W_B) hw (fun _ => pos_p _) (H.2.1) (H.2.2.2.2.2.2.2.2.2.2.2.2.2.2.2.2.2.2.2.2.2.2.2.2.2.2.2.2.2.2.2.2.2.2.2.2.2.2.2.2.2.2.2.2.2.2.2.2.2.2.2.2.2.2.2.2.2.2.2.2.2.2.2.2.2.2.1) (fun a h x => by
    --> a : ℕ;  h : a < S_B;  x : Space  ⊢ (vl_B a).f x = 1 * rexp (-d2 x (vl_B a).z / ws (cm_B a))
    rw [vlf_B, vlc_B, vls_B, if_pos h, if_pos h]; rfl) (fun a b => by rw [← (rv_B a).d2 (rv_B b)]; /-> a b : ℕ  ⊢ W_B a b = if cm_B a = cm_B b then rexp (-vD2 (VL_B a) (VL_B b) / ws (cm_B a)) / wc (cm_B a) else 0 -/ rfl)
  --> on : Ons S_B (fun s => (vl_B s).F) W_B w (∑ j ∈ range nw, wc j)
  have o := ob_B H (H.2.2.2.2.2.2.2.2.2.2.2.2.2.2.2.2.2.2.2.2.2.2.2.2.2.2.2.2.2.2.2.2.2.2.2.2.2.2.2.2.2.2.2.2.2.2.2.2.2.2.2.2.2.2.2.2.2.2.2.2.2.2.2.2.2.2.2.1) (ff1_B H) (ff2_B H)
  --> o : OB (fun p => orb n_B g_B (C_B p)) M_B nm_B L_B ek_B kap_B V_B (rho (fun p => orb n_B g_B (C_B p)) M_B S_B (fun s => (vl_B s).F) A_B) uu_B hm_B Gm_B hh_B
  rw [V_B, J_B, ← hV] at o
  --> o : OB (fun p => orb n_B g_B (C_B p)) M_B nm_B L_B ek_B kap_B (∑ a ∈ range 5, Vn a - ∑ s ∈ range S_B, cs_B s • (vl_B s).F) … uu_B hm_B Gm_B hh_B
  exact mb (nu := nu) (he := rfl) (b1 := be1_B H) (b2 := be2_B H) (gp := (H.2.2.2.2.2.2.2.2.2.2.2.2.2.2.2.2.2.2.2.2.2.2.2.2.2.2.2.2.2.2.2.2.2.2.2.2.2.2.2.2.2.2.2.2.2.1)) (ons0 := on) (ke := kerF H hw hq) (aA := fun s p q => (neg_sub _ _).symm) (sy := sy_B) (ob := o) (ce := cert_B H hq)
    (hE := by rw [vnf_eq]; /-> ⊢ EL_B ≤ vnf tt_B - 11 * (∑ a ∈ range 5, C0n a + kap_B + (∑ j ∈ range nw, wc j) / 2) - 55 * E1n - tr2 S_B cs_B cs_B W_B / 2 - z0_B ^ 2 -/ exact le_rfl)
end Q
end

-- ===== part Jf =====
noncomputable section
open MeasureTheory Real Finset Numerics
namespace Q
theorem low (H : Facts) : Claim tq := by
  obtain ⟨h0, h1, h2, h3, h5⟩ := (H.2.2.2.2.2.2.2.2.2.2.2.2.2.2.2.2.2.2.2.2.2.2.2.2.2.2.2.2.2.2.2.2.2.2.2.2.2.2.2.2.2.2.2.2.2.2.2.2.2.2.2.2.2.2.2.2.2.2.2.2.2.2.2.2.2.2.2.2.1)
  --> h0 : sz_A 7 = 40000;  h1 : UU < EL_A;  h2 : tt_A < tq;  h3 : UU < 0
  --> h5 : -UU * (tq - tt_A) ^ 2 < (EL_A - UU) * tt_A ^ 2
  have e : tt_A = 0.4 := by rw [tt_A, h0]; /-> ⊢ ↑40000 / 100000 = 0.4 -/ norm_num
  refine final scal stab (ubb H) (fun t a b => ?_) (lb_A H) e.ge h2 (by rw [tq]; norm_num) h3.le h5
  --> t : ℝ;  a : 0.4 ≤ t;  b : t ≤ tt_A  ⊢ LB t UU
  have k : t = tt_A := le_antisymm b (e.le.trans a)
  rw [k]
  --> ⊢ LB tt_A UU
  exact fun x hx => h1.le.trans (lb_A H x hx)
end Q
end

theorem main : Facts → Claim (0.463535) ∧ ¬Claim (2.2000000000000000000000000000000000000000000000000000000000001) :=
  fun H => ⟨by have h := Q.low H; rwa [show Numerics.tq = (0.463535 : ℝ) by unfold Numerics.tq; norm_num] at h, Q.upper (by norm_num)⟩
```
